# Calogero's gas in a double well: bounds proved in Lean

## Problem

I want a rigorous lower bound on the ground-state energy of twelve bosons on a line that repel by Calogero's inverse-square force and are held in a double well. With ħ and the mass equal to 1, the Hamiltonian is H = Σᵢ (pᵢ²/2 + 0.1 xᵢ⁴ − xᵢ²) + Σ 2/(xᵢ − xⱼ)², summed over the pairs. This gas is the standard example of fractional exclusion statistics. It is exactly solvable in a harmonic trap, but I know of no exact solution in this one. The known value, from my own diffusion Monte Carlo calculation, is 139.44.

Please prove it by an explicit sum of squares: write H less your bound as a sum of operators of the form A†A and of functions that are nonnegative. Give me the tightest bound that you can get in this way.

## Result

The exact value is between 139.439293843047331895235938632824583459 and 139.439293843047331895235938632824648017. The bounds differ by 4.6e-34 of the upper one. The known value quoted above is only approximate. The proof may go beyond the method asked for, which alone could give a much weaker bound.

## The claim in Lean 4

```lean
import Mathlib

open MeasureTheory

/-- The number of bosons. -/
abbrev bosons : ℕ := 12

/-- Two bosons that are `r` apart have the energy `repulsion / r ^ 2`. -/
noncomputable def repulsion : ℝ := 2

/-- The coefficient of `x ^ 2` in the trap. -/
noncomputable def quadratic : ℝ := -1

/-- The coefficient of `x ^ 4` in the trap. -/
noncomputable def quartic : ℝ := 0.1

/-- The energy of bosons at `x`, from the trap and their repulsion. -/
noncomputable def potential {N : ℕ} (x : Fin N → ℝ) : ℝ :=
  ∑ i, (quartic * x i ^ 4 + quadratic * x i ^ 2 + ∑ j ∈ Finset.Iio i, repulsion / (x i - x j) ^ 2)

/-- `ψ` is a normalised state of `N` bosons, with a finite potential energy. -/
def IsState (N : ℕ) (ψ : (Fin N → ℝ) → ℝ) : Prop :=
  ContDiff ℝ (⊤ : ℕ∞) ψ ∧ HasCompactSupport ψ ∧
    (∀ i j : Fin N, ∀ x, ψ (x ∘ Equiv.swap i j) = ψ x) ∧ (∫ x, ψ x ^ 2) = 1 ∧
    Integrable fun x => potential x * ψ x ^ 2

noncomputable def kinetic {N : ℕ} (ψ : (Fin N → ℝ) → ℝ) : ℝ :=
  1 / 2 * ∫ x, ∑ i, fderiv ℝ ψ x (Pi.single i 1) ^ 2

/-- Every state has energy at least `bound`. -/
def Claim (bound : ℝ) : Prop :=
  ∀ ψ, IsState bosons ψ → bound ≤ kinetic ψ + ∫ x, potential x * ψ x ^ 2
```

## Numerical facts

These assertions were checked in ball arithmetic. The proof assumes them, as the proposition `Facts` about exact real numbers, with their definitions in the namespace `Numerics`. A body of `...` stands for an array in the certificate.

```python
bits = 128
N = 12
coupling = real(2)
second = real(-1)
fourth = real(0.1)
lower = real(139.439293843047331895235938632824583459)
upper = real(139.439293843047331895235938632824648017)

# ---- The local sum of squares. With theta = 2 arctan(x / width), wave(p, x) is 1, sin(theta), cos(theta), sin(2 theta), ...
lam = (1 + sqrt(1 + 4 * coupling)) / 2
def degree() -> Nat: ...
def width() -> Real: ...
def spring() -> Real: ...
def floor() -> Real: ...
def slack() -> Real: ...
def jastrow(p: Nat, q: Nat) -> Real: ...
def minorant(p: Nat) -> Real: ...
def squareOne(r: Nat, p: Nat) -> Real: ...
def squareTwo(kind: Nat, r: Nat, p: Nat, q: Nat) -> Real: ...
def rank(kind: Nat) -> Nat: ...
waves = 2 * degree() + 1
order = 2 * degree() + 2
nodes = 2 * order + 1

def mode(p: Nat) -> Real:
    return (p + 1) // 2
def angle(p: Nat, x: Real) -> Real:
    return mode(p) * (2 * arctan(x / width())) - (p % 2) * pi / 2
def turn(x: Real) -> Real:
    return 2 * width() / (width() ** 2 + x ** 2)
def wave(p: Nat, x: Real) -> Real:
    return cos(angle(p, x))
def wave1(p: Nat, x: Real) -> Real:
    return -mode(p) * turn(x) * sin(angle(p, x))
def wave2(p: Nat, x: Real) -> Real:
    return mode(p) * turn(x) * (x * turn(x) / width() * sin(angle(p, x)) - mode(p) * turn(x) * cos(angle(p, x)))

# A trigonometric polynomial is small everywhere if it is small at the nodes.
@table(2 * order + 1, 4 * order + 1)
def node(n: Nat, i: Nat) -> Real:
    return width() * sin(pi * i / (2 * n + 1)) / cos(pi * i / (2 * n + 1))
def cardinal(n: Nat, i: Nat, x: Real) -> Real:
    return (width() ** 2 + node(n, i) ** 2) ** n * prod(1 if j == i else (x - node(n, j)) / (node(n, i) - node(n, j)) for j in range(2 * n + 1)) / (width() ** 2 + x ** 2) ** n
def crude(n: Nat, i: Nat) -> Real:
    return ((width() ** 2 + node(n, i) ** 2) ** n) ** 2 * prod(1 if j == i else (1 + (node(n, j) / width()) ** 2) / (node(n, i) - node(n, j)) ** 2 for j in range(2 * n + 1))
assert 0 < width() and 0 < slack() and all(node(n, i) != node(n, j) for n in range(2 * order + 1) for i in range(2 * n + 1) for j in range(i)) and sum(crude(2 * order, i) for i in range(2 * (2 * order) + 1)) * sum((sum(cardinal(order, j, node(2 * order, i)) ** 2 for j in range(nodes)) - 1) ** 2 for i in range(2 * (2 * order) + 1)) <= 1

@table(waves, nodes)
def waveAt(p: Nat, i: Nat) -> Real:
    return wave(p, node(order, i))
@table(nodes, nodes)
def force(i: Nat, j: Nat) -> Real:
    return sum(wave1(p, node(order, i)) * sum((jastrow(p, q) + jastrow(q, p)) * waveAt(q, j) for q in range(waves)) for p in range(waves))
@table(nodes, nodes)
def force1(i: Nat, j: Nat) -> Real:
    return sum(wave2(p, node(order, i)) * sum((jastrow(p, q) + jastrow(q, p)) * waveAt(q, j) for q in range(waves)) for p in range(waves))
@table(waves, nodes)
def wave1At(p: Nat, i: Nat) -> Real:
    return wave1(p, node(order, i))
@table(nodes, nodes)
def force2(i: Nat, j: Nat) -> Real:
    return sum(wave1At(p, i) * sum((jastrow(p, q) + jastrow(q, p)) * wave1At(q, j) for q in range(waves)) for p in range(waves))
@table(3, max(rank(0), max(rank(1), rank(2))), waves, nodes)
def halfRoot(kind: Nat, r: Nat, p: Nat, j: Nat) -> Real:
    return sum(squareTwo(kind, r, p, q) * waveAt(q, j) for q in range(waves))
@table(3, max(rank(0), max(rank(1), rank(2))), nodes, nodes)
def root(kind: Nat, r: Nat, i: Nat, j: Nat) -> Real:
    return sum(waveAt(p, i) * halfRoot(kind, r, p, j) for p in range(waves))
def below(x: Real) -> Real:
    return sum(minorant(p) * wave(p, x) for p in range(2 * (2 * degree()) + 1))
@table(nodes)
def belowAt(i: Nat) -> Real:
    return below(node(order, i))

# The trap, less the square of the linear force, is above a trigonometric polynomial.
def restOne(x: Real) -> Real:
    return (fourth * x ** 4 + (second - spring() ** 2 / 2) * x ** 2 - below(x)) * (width() * turn(x) / 2) ** 2 - sum(sum(squareOne(r, p) * wave(p, x) for p in range(2 * (degree() + 1) + 1)) ** 2 for r in range(rank(3)))
assert 2 * sum((restOne(node(order, i)) - slack()) ** 2 for i in range(nodes)) <= slack() ** 2

# The local energy, less floor(), is a sum of squares.
@table(nodes, nodes, nodes)
def rest(i: Nat, j: Nat, k: Nat) -> Real:
    return belowAt(i) + (spring() * (1 - lam + lam * N) / 2 - floor() / N) - spring() * (node(order, i) * force(i, j)) - 1 / 2 * (force(i, j) * force(i, k)) + (1 - lam) / 2 * force1(i, j) + 1 / (2 * real(N)) * force2(i, i) + lam * N / 2 * (force1(i, k) if i == j else (force(i, k) - force(j, k)) / (node(order, i) - node(order, j))) - sum(root(0, r, i, j) * root(0, r, i, k) for r in range(rank(0)))
assert 8 * sum((rest(i, j, k) + rest(i, k, j) + rest(j, i, k) + rest(j, k, i) + rest(k, i, j) + rest(k, j, i) - slack()) ** 2 for i in range(nodes) for j in range(nodes) for k in range(nodes)) <= slack() ** 2

# ---- Minus the logarithm of the Jastrow function has a Hessian of at least convexity(). Less that and a positive kernel,
# the part of the Hessian that belongs to one pair is a two by two matrix, and spread() times it is a sum of squares.
def convexity() -> Real: ...
def kernelRoot(r: Nat, p: Nat) -> Real: ...
def spread(x: Real, y: Real) -> Real:
    return turn(x) * turn(y) * (x - y) ** 2 + 1 / 200
@table(rank(4), nodes)
def kernelAt(r: Nat, i: Nat) -> Real:
    return sum(kernelRoot(r, p) * waveAt(p, i) for p in range(waves))
def restTwo(a: Nat, b: Nat, first: Real, last: Real, both: Real) -> Real:
    return 4 * sum((spread(node(order, i), node(order, j)) * (first * (spring() - convexity() + force1(i, j)) + last * (spring() - convexity() + force1(j, i)) + both * (force2(i, j) - sum(kernelAt(r, i) * kernelAt(r, j) for r in range(rank(4))))) + (first + last - both) * lam * N * (turn(node(order, i)) * turn(node(order, j))) - sum(root(a, r, i, j) * root(b, r, i, j) for r in range(rank(1))) - 2 * (first + last) * slack()) ** 2 for i in range(nodes) for j in range(nodes))
assert 0 < convexity() and 0 < degree() and restTwo(1, 1, 1, 0, 0) <= slack() ** 2 and restTwo(2, 2, 0, 1, 0) <= slack() ** 2 and restTwo(1, 2, 0, 0, 1) <= slack() ** 2

# ---- Decoding the graph. Its vertices are the partitions whose rows have a total cost of at most 2050.
def cost(i: Nat, j: Nat) -> Nat: ...
def wordOf(i: Nat) -> Nat: ...
def unit(i: Nat) -> Nat: ...
def radix(i: Nat) -> Nat: ...
def firstPlace(i: Nat) -> Nat: ...
def rowOf(i: Nat) -> Nat: ...
def lengthOf(i: Nat) -> Nat: ...
def cellStep(i: Nat, j: Nat) -> Nat: ...
def whereStep(i: Nat, j: Nat) -> Nat: ...
def count(i: Nat) -> Nat: ...
def edges(i: Nat) -> Nat: ...
def alpha() -> Real: ...
def box() -> Real: ...
WORDS = 1
LONGEST = 147
PLACES = 328
LOOSE = 268435455
CHUNK = 128
CHUNKS = 144229
@table(64)
def two(n: Nat) -> Nat:
    return 2 ** n
@table(4, N)
def digit(w: Nat, i: Nat) -> Nat:
    return unit(i) if wordOf(i) == w else 0
@table(N + 1, 2051, 150)
def ways(r: Nat, c: Nat, m: Nat) -> Nat:
    return (1 if c == 0 else 0) if r == 0 else 0 if m == 0 else min(17592186044416, ways(r, c, m - 1) + (ways(r - 1, c - cost(N - r, m - 1), m) if cost(N - r, m - 1) <= c else 0))
@table(2, 42783)
def cell(p: Nat, j: Nat) -> Nat:
    return (0 if j == 0 else cell(p, j - 1)) + cellStep(p, j) - 305599
@table(149, 2051)
def cellIndex(m: Nat, c: Nat) -> Nat:
    return (0 if c < 2 else cellIndex(m, c - 2)) + whereStep(m, c) - 305599
def cellSize(x: Nat) -> Nat:
    return ways(N - 1, x % 2051 - cost(0, x // 2051), x // 2051 + 1)
@table(2, 42784)
def cellFirst(p: Nat, j: Nat) -> Nat:
    return 0 if j == 0 else cellFirst(p, j - 1) + cellSize(cell(p, j - 1))
def cellOf(p: Nat, v: Nat, j: Nat, n: Nat) -> Nat:
    return j if n == 0 else cellOf(p, v, j + two(n - 1) if cellFirst(p, min(42783, j + two(n - 1))) <= v else j, n - 1)
def scan(r: Nat, c: Nat, x: Nat, m: Nat, n: Nat) -> Nat:
    return m if n == 0 else m if x < ways(r, c, m + 1) else scan(r, c, x, m + 1, n - 1)
def unrank(w: Nat, c: Nat, x: Nat, r: Nat) -> Nat:
    m = scan(r, c, x, 0, 149)
    return 0 if r == 0 else 0 if m == 0 else m * digit(w, N - r) + unrank(w, c - cost(N - r, m), x - ways(r, c, m), r - 1)
def keyOf(p: Nat, v: Nat, w: Nat) -> Nat:
    j = cellOf(p, min(v, count(p) - 1), 0, 16)
    m = cell(p, j) // 2051
    return m * digit(w, 0) + unrank(w, cell(p, j) % 2051 - cost(0, m), min(v, count(p) - 1) - cellFirst(p, j), N - 1)
@table(36922492)
def keys(j: Nat) -> Nat:
    return keyOf(j // 18461246, j // 1 % 18461246, j % 1)
def key(p: Nat, v: Nat, w: Nat) -> Nat:
    return keys((p * 18461246 + v) * 1 + w)
def field(x: Nat, i: Nat, first: Nat) -> Nat:
    return (((x // 1 % 149 + first * 0 if i < 1 else (x // 149 % 44 + first * 148 if i < 2 else x // 6556 % 30 + first * 191)) if i < 3 else (x // 196680 % 24 + first * 220 if i < 4 else (x // 4720320 % 19 + first * 243 if i < 5 else x // 89686080 % 16 + first * 261))) if i < 6 else ((x // 1434977280 % 13 + first * 276 if i < 7 else (x // 18654704640 % 11 + first * 288 if i < 8 else x // 205201751040 % 10 + first * 298)) if i < 9 else (x // 2052017510400 % 9 + first * 307 if i < 10 else (x // 18468157593600 % 8 + first * 315 if i < 11 else x // 147745260748800 % 7 + first * 322))))
def length(p: Nat, v: Nat, i: Nat) -> Nat:
    return field(key(p, v, 0), i, 0) if i < 12 else 0
def place(p: Nat, v: Nat, i: Nat) -> Nat:
    return field(key(p, v, 0), i, 1)
def find(k0: Nat, k1: Nat, k2: Nat, k3: Nat) -> Nat:
    m11 = k0 // 147745260748800 % 7
    s11 = cost(11, m11)
    m10 = k0 // 18468157593600 % 8
    s10 = cost(10, m10) + s11
    m9 = k0 // 2052017510400 % 9
    s9 = cost(9, m9) + s10
    m8 = k0 // 205201751040 % 10
    s8 = cost(8, m8) + s9
    m7 = k0 // 18654704640 % 11
    s7 = cost(7, m7) + s8
    m6 = k0 // 1434977280 % 13
    … (12 more lines like those above)
    s0 = cost(0, m0) + s1
    return LOOSE if s0 > 2050 else cellFirst(s0 % 2, cellIndex(m0, s0)) + ways(11, s1, m1) + ways(10, s2, m2) + ways(9, s3, m3) + ways(8, s4, m4) + ways(7, s5, m5) + ways(6, s6, m6) + ways(5, s7, m7) + ways(4, s8, m8) + ways(3, s9, m9) + ways(2, s10, m10) + ways(1, s11, m11)
# The edges of a vertex in the directions below d, and the direction of edge s.
def edgesBelow(p: Nat, v: Nat, i: Nat, here: Nat, d: Nat) -> Nat:
    after = length(p, v, i + 1)
    return 0 if d == 0 else (0 if here == after else 1 if d < 4 else 2) + (0 if after == 0 else edgesBelow(p, v, i + 1, after, d - 2))
def before(p: Nat, v: Nat, d: Nat) -> Nat:
    return edgesBelow(p, v, 0, length(p, v, 0), d) + (1 if d > 1 else 0)
def direction(p: Nat, v: Nat, s: Nat, grows: Nat, here: Nat, r: Nat) -> Nat:
    after = length(p, v, N - r + 1)
    shrinks = 0 if here == after else 1
    return 0 if r == 0 else 2 * (N - r) + (0 if s < shrinks else 1) if s < shrinks + grows else direction(p, v, s - shrinks - grows, shrinks, after, r - 1)
@table(2, 2307656)
def valences(p: Nat, j: Nat) -> Nat:
    return sum(before(p, 8 * j + i, 2 * N) * two(8 * i) for i in range(min(8, count(p) - 8 * j)))
@table(2, 18461247)
def start(p: Nat, v: Nat) -> Nat:
    return 0 if v == 0 else start(p, v - 1) + valences(p, (v - 1) // 8) // two((v - 1) % 8 * 8) % 256
def search(p: Nat, e: Nat, v: Nat, n: Nat) -> Nat:
    return v if n == 0 else search(p, e, v + two(n - 1) if start(p, min(18461246, v + two(n - 1))) <= e else v, n - 1)
@table(2, 15470571)
def nearby(p: Nat, j: Nat) -> Nat:
    return search(p, 16 * j, 0, 25)
def forward(p: Nat, e: Nat, v: Nat, n: Nat) -> Nat:
    return v if n == 0 else v if e < start(p, v + 1) else forward(p, e, v + 1, n - 1)
def owner(p: Nat, e: Nat) -> Nat:
    return forward(p, e, nearby(p, e // 16), 16)

# Fixed point, with 56 bits after the point.
def bisect(x: Real, low: Nat, n: Nat) -> Nat:
    return low if n == 0 else bisect(x, low + two(n - 1) if low + two(n - 1) <= x else low, n - 1)
def whole(x: Real, n: Nat) -> Nat:
    return bisect(x + 0.4999173, 0, n)
def fixed(x: Real) -> Nat:
    return whole(x * 72057594037927936, 62)
def product(a: Nat, w: Nat) -> Nat:
    return (a // 268435456) * (w // 268435456) + ((a // 268435456) * (w % 268435456) + (a % 268435456) * (w // 268435456) + 134217728) // 268435456
def signed(k: Nat) -> Real:
    return (lengthOf(k // 2) + lam * (N - 1 - rowOf(k // 2)) + alpha() + 0.5) * (1 - 2 * real(k % 2))
def fits(b: Nat, c: Nat) -> Nat:
    return 1 if (lengthOf(b) >= lengthOf(c) or rowOf(b) > rowOf(c)) and (lengthOf(b) <= lengthOf(c) or rowOf(b) < rowOf(c)) else 0
@table(2 * PLACES, PLACES)
def fixedFactor(k: Nat, c: Nat) -> Nat:
    return 0 if fits(k // 2, c) == 0 else fixed(sqrt(abs((signed(k) - alpha() - 0.5) / (2 * signed(k)) if c == k // 2 else ((signed(k) - lam) ** 2 - signed(2 * c) ** 2) / (signed(k) ** 2 - signed(2 * c) ** 2))))
def fixedWeight(p: Nat, v: Nat, k: Nat) -> Nat:
    k0 = key(p, v, 0)
    w12 = 72057594037927936
    w11 = product(w12, fixedFactor(k, k0 // 147745260748800 % 7 + 322))
    w10 = product(w11, fixedFactor(k, k0 // 18468157593600 % 8 + 315))
    w9 = product(w10, fixedFactor(k, k0 // 2052017510400 % 9 + 307))
    w8 = product(w9, fixedFactor(k, k0 // 205201751040 % 10 + 298))
    w7 = product(w8, fixedFactor(k, k0 // 18654704640 % 11 + 288))
    w6 = product(w7, fixedFactor(k, k0 // 1434977280 % 13 + 276))
    w5 = product(w6, fixedFactor(k, k0 // 89686080 % 16 + 261))
    w4 = product(w5, fixedFactor(k, k0 // 4720320 % 19 + 243))
    w3 = product(w4, fixedFactor(k, k0 // 196680 % 24 + 220))
    w2 = product(w3, fixedFactor(k, k0 // 6556 % 30 + 191))
    w1 = product(w2, fixedFactor(k, k0 // 149 % 44 + 148))
    w0 = product(w1, fixedFactor(k, k0 // 1 % 149 + 0))
    return w0
def pack(p: Nat, e: Nat) -> Nat:
    v = owner(p, e)
    d = direction(p, v, e - start(p, v), 1, length(p, v, 0), N)
    u = find(key(p, v, 0) + 2 * (d % 2) * digit(0, d // 2) - digit(0, d // 2), 0, 0, 0)
    k = 2 * place(p, v, d // 2) + d % 2
    return (LOOSE if u == LOOSE else start(1 - p, u) + before(1 - p, u, d + 1 - 2 * (d % 2))) + 268435456 * (k + 1024 * ((fixedWeight(p, v, k) + 2147483648) // 4294967296))
@table(edges(0))
def link0(e: Nat) -> Nat:
    return pack(0, e)
@table(edges(1))
def link1(e: Nat) -> Nat:
    return pack(1, e)
def link(p: Nat, e: Nat) -> Nat:
    return link0(e) if p == 0 else link1(e)
def valence(p: Nat, v: Nat) -> Nat:
    return start(p, v + 1) - start(p, v)
def widest(p: Nat, v: Nat, n: Nat) -> Nat:
    return 0 if n == 0 else max(valence(p, v), widest(p, v + 1, n - 1))
def edge(p: Nat, v: Nat, s: Nat) -> Nat:
    return start(p, v) + s
def mate(p: Nat, v: Nat, s: Nat) -> Nat:
    return link(p, start(p, v) + s) % 268435456
def way(p: Nat, v: Nat, s: Nat) -> Nat:
    k = link(p, start(p, v) + s) // 268435456 % 1024
    return 2 * rowOf(k // 2) + k % 2
def slot(p: Nat, v: Nat, d: Nat) -> Nat:
    return before(p, v, d)
def near(p: Nat, v: Nat, s: Nat) -> Nat:
    return owner(1 - p, mate(p, v, s))
def back(p: Nat, v: Nat, s: Nat) -> Nat:
    return mate(p, v, s) - start(1 - p, near(p, v, s))

# ---- The trial state. The proof uses only what is asserted from here on about the decoded functions above.
half = alpha() + 1 / 2
shift = lam * N - lam + 1 / 2
tilt = 1.7 * alpha()
c2 = second * box() ** 2
c4 = fourth * box() ** 4
ck = 1 / (2 * box() ** 2)
assert 0 < box() and 0 < CHUNK and lam + 3 < alpha() and 1 - lam + lam * N < alpha()

# The vertices are distinct partitions. Each lists all its edges, and knows its neighbour on each, if it has one.
def row(p: Nat, v: Nat, i: Nat) -> Nat:
    return lengthOf(place(p, v, i))
def word(p: Nat, v: Nat, w: Nat) -> Nat:
    return sum(row(p, v, i) * digit(w, i) for i in range(N)) if w < WORDS else 0
def room(p: Nat, v: Nat, d: Nat) -> Nat:
    return (1 if d // 2 == 0 else row(p, v, d // 2 - 1) - row(p, v, d // 2)) if d % 2 == 1 else row(p, v, d // 2) - (row(p, v, d // 2 + 1) if d // 2 + 1 < N else 0)
def joined(p: Nat, v: Nat, s: Nat, d: Nat, u: Nat, t: Nat) -> Nat:
    return 1 if u < count(1 - p) and t < valence(1 - p, u) and mate(p, v, s) == edge(1 - p, u, t) and mate(1 - p, u, t) == edge(p, v, s) and edge(p, v, s) != LOOSE and near(1 - p, u, t) == v and back(1 - p, u, t) == s and way(1 - p, u, t) + d % 2 == d + 1 - d % 2 and (p == 1 or sum(0 if row(1 - p, u, i) + (1 if i == d // 2 else 0) == row(p, v, i) + (2 * (d % 2) if i == d // 2 else 0) else 1 for i in range(N)) == 0) else 0
assert all(find(word(p, v, 0), word(p, v, 1), word(p, v, 2), word(p, v, 3)) == v and all(rowOf(place(p, v, i)) == i and row(p, v, i) <= (LONGEST if i == 0 else row(p, v, i - 1)) for i in range(N)) and all(room(p, v, d) == 0 or slot(p, v, d) < valence(p, v) and way(p, v, slot(p, v, d)) == d for d in range(2 * N)) and all(way(p, v, s) < 2 * N and room(p, v, way(p, v, s)) != 0 and slot(p, v, way(p, v, s)) == s and (mate(p, v, s) == LOOSE or joined(p, v, s, way(p, v, s), near(p, v, s), back(p, v, s)) == 1) for s in range(valence(p, v))) for p in range(2) for v in range(count(p)))

# A "place" is a row and its length, and has a quantum number. A "code" is twice a place, plus 1 for adding a box.
@table(PLACES)
def quantum(c: Nat) -> Real:
    return lengthOf(c) + lam * (real(N) - 1 - rowOf(c)) + half
@table(2 * PLACES)
def zeta(k: Nat) -> Real:
    return -quantum(k // 2) if k % 2 == 1 else quantum(k // 2)
@table(2 * PLACES, PLACES)
def factor(k: Nat, c: Nat) -> Real:
    return sqrt(abs((zeta(k) - half) / (2 * zeta(k)) if rowOf(c) == rowOf(k // 2) else ((zeta(k) - lam) ** 2 - quantum(c) ** 2) / (zeta(k) ** 2 - quantum(c) ** 2)))
def origin(d: Nat) -> Real:
    return -(LONGEST + lam * (real(N) - 1 - d // 2) + half) if d % 2 == 1 else lam * (real(N) - 1 - d // 2) + half
@table(2 * N, 2 * N, 2 * LONGEST + 1)
def cauchy(d: Nat, e: Nat, n: Nat) -> Real:
    return lam / (origin(d) + origin(e) + n - lam)
@table(2 * PLACES)
def diagonal(k: Nat) -> Real:
    return (zeta(k) - half) / (zeta(k) + zeta(k) - lam)
@table(2 * PLACES)
def bessel(k: Nat) -> Real:
    return (1 - zeta(k) - half) / (1 - zeta(k) - half + tilt)
@table(2 * PLACES)
def hardy(k: Nat) -> Real:
    return bessel(k) * (4 / (alpha() - (1 - lam + lam * N)) ** 2 * (alpha() ** 2 + (1 - zeta(k) - half) ** 2 * (5 / 4 * (1 - zeta(k) + half - lam) ** 2 + 5 * (lam * N) ** 2) / (alpha() - lam) ** 2))
@table(2 * PLACES)
def steep(k: Nat) -> Real:
    return bessel(k) * (1 - zeta(k) + shift) ** 2
@table(2 * PLACES)
def gain(k: Nat) -> Real:
    return zeta(k) + shift
@table(2 * PLACES)
def push(k: Nat) -> Real:
    return ck * gain(k)
def codeOf(p: Nat, v: Nat, s: Nat) -> Nat:
    return 2 * place(p, v, way(p, v, s) // 2) + way(p, v, s) % 2
def offset(k: Nat) -> Nat:
    return LONGEST - lengthOf(k // 2) if k % 2 == 1 else lengthOf(k // 2)

# ---- Decoding the coefficients, and computing the edge functions from them by Clenshaw's recurrence.
def plane0(v: Nat) -> Nat: ...
def plane1(v: Nat) -> Nat: ...
def plane2(v: Nat) -> Nat: ...
def plane3(v: Nat) -> Nat: ...
def plane4(v: Nat) -> Nat: ...
def plane5(v: Nat) -> Nat: ...
def plane6(v: Nat) -> Nat: ...
def plane7(v: Nat) -> Nat: ...
def plane8(v: Nat) -> Nat: ...
def lowBytes(v: Nat) -> Nat:
    return ((plane0(v) if v < 15993985 else 0) + 256 * ((plane1(v) if v < 8514928 else 0) + 256 * ((plane2(v) if v < 3201550 else 0) + 256 * ((plane3(v) if v < 1222535 else 0) + 256 * ((plane4(v) if v < 338074 else 0) + 256 * ((plane5(v) if v < 66587 else 0) + 256 * ((plane6(v) if v < 12020 else 0) + 256 * ((plane7(v) if v < 1477 else 0) + 256 * 0))))))))
def coefficient(v: Nat) -> Real:
    x = lowBytes(v)
    return (real(((plane8(v) if v < 83 else 0) + 256 * 0)) * 9223372036854775808 + (x // 2 + x % 2)) * (-real(2048) if x % 2 == 1 else 2048)
def times(a: Nat, w: Nat) -> Nat:
    y = max(a, 288230376151711744) - min(a, 288230376151711744)
    x = (y // 268435456) * (w // 268435456) + ((y // 268435456) * (w % 268435456) + (y % 268435456) * (w // 268435456) + 134217728) // 268435456
    return 288230376151711744 + a // 288230376151711744 * 2 * x - x
@table(2, 1382182)
def realWeight(p: Nat, e: Nat) -> Real:
    return prod(factor(link(p, e) // 268435456 % 1024, place(p, owner(p, e), i)) for i in range(N)) if e < edges(p) else 0
@table(2, 39185347)
def longWeight(p: Nat, e: Nat) -> Nat:
    return fixedWeight(p, owner(p, e), link(p, e) // 268435456 % 1024) if e < edges(p) else 0
def bestWeight(p: Nat, e: Nat) -> Nat:
    return longWeight(p, e) if e < 39185347 else link(p, e) // 274877906944 * 4294967296
def realCauchy(k: Nat, h: Nat) -> Real:
    return cauchy(2 * rowOf(k // 2) + k % 2, 2 * rowOf(h // 2) + h % 2, offset(k) + offset(h))
@table(2 * PLACES, 2 * PLACES)
def longCauchy(k: Nat, h: Nat) -> Nat:
    return 0 if fits(k // 2, h // 2) == 0 or lengthOf(k // 2) == lengthOf(h // 2) and k // 2 != h // 2 and min(k, h) % 2 < max(k, h) % 2 else 2 * fixed(abs(realCauchy(k, h))) + (1 if realCauchy(k, h) < 0 else 0)
@table(430336)
def shortCauchy(j: Nat) -> Nat:
    c = longCauchy(j // 656, j % 656)
    x = (c + 17179869184) // 34359738368
    return 16777216 + x - c % 2 * 2 * x
@table(2 * PLACES)
def fixedDiagonal(k: Nat) -> Nat:
    return fixed(diagonal(k))
@table(2 * PLACES)
def fixedGain(k: Nat) -> Nat:
    return fixed(abs(gain(k)) / 310.0)
def project(p: Nat, e: Nat, k: Nat, x: Nat, total: Nat) -> Nat:
    return times(4 * x, fixedDiagonal(k)) + 288230376151711744 - times(total, bestWeight(p, e))
def upperHalf(x: Real) -> Nat:
    n = 6 if abs(x) < 1080863910568919040 else 14 if abs(x) < 288302433745749671936 else 63
    return whole(x / 72057594037927936 + two(n - 1), n) + (4611686018427387904 - two(n - 1))
def lowerHalf(x: Real, high: Nat) -> Nat:
    return whole(x - (real(high) - 4611686018427387904) * 72057594037927936 + 72057594037927936, 57)
def join(high: Nat, low: Nat) -> Real:
    return (real(high) - 4611686018427387905) * 72057594037927936 + low
def small(x: Nat) -> Real:
    return real(x - 72057594037927936) if x >= 72057594037927936 else -real(72057594037927936 - x)
def x1Long(e: Nat) -> Nat:
    h = link0(e)
    k = h // 268435456 % 1024
    v = owner(0, e)
    f = start(0, v)
    m = start(0, v + 1) - f
    return (times(288230376151711744 + (lowBytes(v) + 1) // 2 * 8192 if lowBytes(v) % 2 == 0 else 288230376151711744 - (lowBytes(v) + 1) // 2 * 8192, bestWeight(0, e)) + 2 - e % 2) // 4
def x1Exact(e: Nat) -> Real:
    h = link0(e)
    k = h // 268435456 % 1024
    v = owner(0, e)
    f = start(0, v)
    m = start(0, v + 1) - f
    return coefficient(v) * realWeight(0, e)
def x1Huge(e: Nat) -> Nat:
    h = link0(e)
    k = h // 268435456 % 1024
    v = owner(0, e)
    f = start(0, v)
    m = start(0, v + 1) - f
    return 1
@table(736161)
def x1High(e: Nat) -> Nat:
    return 4611686018427387904 if x1Huge(e) == 0 else upperHalf(x1Exact(e))
@table(29639292)
def x1Low(e: Nat) -> Nat:
    return (bisect(x1Exact(e) + 72057594037927936 + 0.4999173, x1Long(e) - 512, 10) if x1Huge(e) == 0 else lowerHalf(x1Exact(e), x1High(e))) if e < 736161 else x1Long(e)
def x1Short(e: Nat) -> Nat:
    h = link0(e)
    k = h // 268435456 % 1024
    v = owner(0, e)
    f = start(0, v)
    m = start(0, v + 1) - f
    return (times(288230376151711744 + (lowBytes(v) + 1) // 2 * 8192 if lowBytes(v) % 2 == 0 else 288230376151711744 - (lowBytes(v) + 1) // 2 * 8192, bestWeight(0, e)) + 2 - e % 2) // 4
@table(39845252)
def x1Bits32(j: Nat) -> Nat:
    return min(4294967295, x1Short(max(29639292, min(109329795, 2 * j + 29639292))) - 72057591890444288) * 1 + min(4294967295, x1Short(max(29639292, min(109329795, 2 * j + 29639293))) - 72057591890444288) * 4294967296
@table(27713244)
def x1Bits21(j: Nat) -> Nat:
    return min(2097151, x1Short(max(109329796, min(192469526, 3 * j + 109329795))) - 72057594036879360) * 1 + min(2097151, x1Short(max(109329796, min(192469526, 3 * j + 109329796))) - 72057594036879360) * 2097152 + min(2097151, x1Short(max(109329796, min(192469526, 3 * j + 109329797))) - 72057594036879360) * 4398046511104
@table(13764902)
def x1Bits16(j: Nat) -> Nat:
    return min(65535, x1Short(max(192469527, min(247529131, 4 * j + 192469524))) - 72057594037895168) * 1 + min(65535, x1Short(max(192469527, min(247529131, 4 * j + 192469525))) - 72057594037895168) * 65536 + min(65535, x1Short(max(192469527, min(247529131, 4 * j + 192469526))) - 72057594037895168) * 4294967296 + min(65535, x1Short(max(192469527, min(247529131, 4 * j + 192469527))) - 72057594037895168) * 281474976710656
def x1(e: Nat) -> Nat:
    x = x1Low(e) if e < 29639292 else x1Bits32(e // 2 - 14819646) if e < 109329796 else x1Bits21(e // 3 - 36443265) if e < 192469527 else x1Bits16(e // 4 - 48117381) if e < 247529132 else 0
    z = x if e < 29639292 else (x // 4294967296 if e % 2 == 1 else x) % 4294967296 + 72057591890444288 if e < 109329796 else (x % 2097152 * (1 - e % 3) + x // 2097152 * (e % 3 % 2) + x // 4398046511104 * (e % 3 // 2)) % 2097152 + 72057594036879360 if e < 192469527 else (x // 4294967296 if e % 4 > 1 else x) % 4294967296 * (65536 - e % 2 * 65535) // 65536 % 65536 + 72057594037895168 if e < 247529132 else 72057594037927936
    return z
def x1Above(e: Nat, x: Nat) -> Nat:
    z = x1(e)
    return 1 if e < 736161 and x1High(e) != 4611686018427387904 or z > 72057594037927936 + x or z + x < 72057594037927936 else 0
def x1Real(e: Nat) -> Real:
    return join(x1High(e), x1Low(e)) if e < 736161 else small(x1(e))
def x2LongTerm(k: Nat, h: Nat, w: Nat) -> Nat:
    e = h % 268435456
    x = x1Low(e) if e < 29639292 else x1Bits32(e // 2 - 14819646) if e < 109329796 else x1Bits21(e // 3 - 36443265) if e < 192469527 else x1Bits16(e // 4 - 48117381) if e < 247529132 else 0
    z = x if e < 29639292 else (x // 4294967296 if e % 2 == 1 else x) % 4294967296 + 72057591890444288 if e < 109329796 else (x % 2097152 * (1 - e % 3) + x // 2097152 * (e % 3 % 2) + x // 4398046511104 * (e % 3 // 2)) % 2097152 + 72057594036879360 if e < 192469527 else (x // 4294967296 if e % 4 > 1 else x) % 4294967296 * (65536 - e % 2 * 65535) // 65536 % 65536 + 72057594037895168 if e < 247529132 else 72057594037927936
    a = max(4 * z, 288230376151711744) - min(4 * z, 288230376151711744)
    b = (a // 268435456) * (w // 268435456) + ((a // 268435456) * (w % 268435456) + (a % 268435456) * (w // 268435456) + 134217728) // 268435456
    c = longCauchy(k, h // 268435456 % 1024)
    y = (b // 268435456) * (c // 2 // 268435456) + ((b // 268435456) * (c // 2 % 268435456) + (b % 268435456) * (c // 2 // 268435456) + 134217728) // 268435456
    return 288230376151711744 + (z // 72057594037927936 + c) % 2 * 2 * y - y
def x2Long(e: Nat) -> Nat:
    h = link1(e)
    k = h // 268435456 % 1024
    v = owner(1, e)
    f = start(1, v)
    m = start(1, v + 1) - f
    return (project(1, e, k, x1(h % 268435456), sum(x2LongTerm(k, link1(f + s), longWeight(1, f + s)) for s in range(m)) - (m - 1) * 288230376151711744) + 2 - 0 - e % 2) // 4
def x2Exact(e: Nat) -> Real:
    h = link1(e)
    k = h // 268435456 % 1024
    v = owner(1, e)
    f = start(1, v)
    m = start(1, v + 1) - f
    return (1.0) * (diagonal(k) * x1Real(h % 268435456) - realWeight(1, e) * sum(realCauchy(k, link1(f + s) // 268435456 % 1024) * realWeight(1, f + s) * x1Real(link1(f + s) % 268435456) for s in range(m)))
def x2Huge(e: Nat) -> Nat:
    h = link1(e)
    k = h // 268435456 % 1024
    v = owner(1, e)
    f = start(1, v)
    m = start(1, v + 1) - f
    return sum(x1Above(link1(f + s) % 268435456, 1125899906842624) for s in range(m))
@table(899462)
def x2High(e: Nat) -> Nat:
    return 4611686018427387904 if x2Huge(e) == 0 else upperHalf(x2Exact(e))
@table(34039693)
def x2Low(e: Nat) -> Nat:
    return (bisect(x2Exact(e) + 72057594037927936 + 0.4999173, x2Long(e) - 512, 10) if x2Huge(e) == 0 else lowerHalf(x2Exact(e), x2High(e))) if e < 899462 else x2Long(e)
def x2Term(k: Nat, h: Nat) -> Nat:
    e = h % 268435456
    c = shortCauchy(k * 656 + h // 268435456 % 1024)
    x = x1Low(e) if e < 29639292 else x1Bits32(e // 2 - 14819646) if e < 109329796 else x1Bits21(e // 3 - 36443265) if e < 192469527 else x1Bits16(e // 4 - 48117381) if e < 247529132 else 0
    z = x if e < 29639292 else (x // 4294967296 if e % 2 == 1 else x) % 4294967296 + 72057591890444288 if e < 109329796 else (x % 2097152 * (1 - e % 3) + x // 2097152 * (e % 3 % 2) + x // 4398046511104 * (e % 3 // 2)) % 2097152 + 72057594036879360 if e < 192469527 else (x // 4294967296 if e % 4 > 1 else x) % 4294967296 * (65536 - e % 2 * 65535) // 65536 % 65536 + 72057594037895168 if e < 247529132 else 72057594037927936
    y = (h // 274877906944 * (z - 72057592964186112) + 72057594040025088 - h // 274877906944 * 1073741824) // 4194304
    return c * y + 576460752303423488 - (c * 17179869184 + y * 16777216)
def x2Short(e: Nat) -> Nat:
    h = link1(e)
    k = h // 268435456 % 1024
    v = owner(1, e)
    f = start(1, v)
    m = start(1, v + 1) - f
    return (project(1, e, k, x1(h % 268435456), (sum(x2Term(k, link1(f + s)) for s in range(m)) + 2097152) // 4194304 + 288230376151711744 - m * 68719476736) + 2 - 0 - e % 2) // 4
# Left out here: 154 repetitive lines, which define x2Bits32, x2Bits21, x2Bits16, x2, x2Above, x2Real, x3LongTerm, x3Long, x3Exact, x3Huge, x3High, x3Low and more.

def q104Long(e: Nat) -> Nat:
    h = link0(e)
    k = h // 268435456 % 1024
    v = owner(0, e)
    f = start(0, v)
    m = start(0, v + 1) - f
    return (times(times(4 * x1(e) if k % 2 == 0 else 576460752303423488 - 4 * x1(e), fixedGain(k)), 0) + 2 - 0 - e % 2) // 4
def q104Exact(e: Nat) -> Real:
    h = link0(e)
    k = h // 268435456 % 1024
    v = owner(0, e)
    f = start(0, v)
    m = start(0, v + 1) - f
    return (0.000000000000000000000943942365316786234951657608274411160095994249) * gain(k) * x1Real(e)
def q104Huge(e: Nat) -> Nat:
    h = link0(e)
    k = h // 268435456 % 1024
    v = owner(0, e)
    f = start(0, v)
    m = start(0, v + 1) - f
    return x1Above(e, 2251799813685248)
@table(1)
def q104High(e: Nat) -> Nat:
    return 4611686018427387904 if q104Huge(e) == 0 else upperHalf(q104Exact(e))
@table(1)
def q104Low(e: Nat) -> Nat:
    return (bisect(q104Exact(e) + 72057594037927936 + 0.4999173, q104Long(e) - 512, 10) if q104Huge(e) == 0 else lowerHalf(q104Exact(e), q104High(e))) if e < 1 else q104Long(e)
def q104(e: Nat) -> Nat:
    x = q104Low(e) if e < 1 else 0
    z = x if e < 1 else 72057594037927936
    return z
def q104Above(e: Nat, x: Nat) -> Nat:
    z = q104(e)
    return 1 if e < 1 and q104High(e) != 4611686018427387904 or z > 72057594037927936 + x or z + x < 72057594037927936 else 0
def q104Real(e: Nat) -> Real:
    return join(q104High(e), q104Low(e)) if e < 1 else small(q104(e))
def q103Term(k: Nat, h: Nat) -> Nat:
    e = h % 268435456
    c = shortCauchy(k * 656 + h // 268435456 % 1024)
    x = q104Low(e) if e < 1 else 0
    z = x if e < 1 else 72057594037927936
    y = (h // 274877906944 * (z - 72057592964186112) + 72057594040025088 - h // 274877906944 * 1073741824) // 4194304
    return c * y + 576460752303423488 - (c * 17179869184 + y * 16777216)
def q103Short(e: Nat) -> Nat:
    h = link1(e)
    k = h // 268435456 % 1024
    v = owner(1, e)
    f = start(1, v)
    m = start(1, v + 1) - f
    return (times(project(1, e, k, q104(h % 268435456), (sum(q103Term(k, link1(f + s)) for s in range(m)) + 2097152) // 4194304 + 288230376151711744 - m * 68719476736), 189192874583347811) + 2 - 0 - e % 2) // 4
@table(2)
def q103Bits32(j: Nat) -> Nat:
    return min(4294967295, q103Short(max(0, min(2, 2 * j + 0))) - 72057591890444288) * 1 + min(4294967295, q103Short(max(0, min(2, 2 * j + 1))) - 72057591890444288) * 4294967296
def q103(e: Nat) -> Nat:
    x = q103Bits32(e // 2 - 0) if e < 3 else 0
    z = (x // 4294967296 if e % 2 == 1 else x) % 4294967296 + 72057591890444288 if e < 3 else 72057594037927936
    return z
def q103Above(e: Nat, x: Nat) -> Nat:
    z = q103(e)
    return 1 if z > 72057594037927936 + x or z + x < 72057594037927936 else 0
def q103Real(e: Nat) -> Real:
    return small(q103(e))
def q102LongTerm(k: Nat, h: Nat, w: Nat) -> Nat:
    e = h % 268435456
    x = q103Bits32(e // 2 - 0) if e < 3 else 0
    z = (x // 4294967296 if e % 2 == 1 else x) % 4294967296 + 72057591890444288 if e < 3 else 72057594037927936
    a = max(4 * z, 288230376151711744) - min(4 * z, 288230376151711744)
    b = (a // 268435456) * (w // 268435456) + ((a // 268435456) * (w % 268435456) + (a % 268435456) * (w // 268435456) + 134217728) // 268435456
    c = longCauchy(k, h // 268435456 % 1024)
    y = (b // 268435456) * (c // 2 // 268435456) + ((b // 268435456) * (c // 2 % 268435456) + (b % 268435456) * (c // 2 // 268435456) + 134217728) // 268435456
    return 288230376151711744 + (z // 72057594037927936 + c) % 2 * 2 * y - y
def q102Long(e: Nat) -> Nat:
    h = link0(e)
    k = h // 268435456 % 1024
    v = owner(0, e)
    f = start(0, v)
    m = start(0, v + 1) - f
    return (times(project(0, e, k, q103(h % 268435456), sum(q102LongTerm(k, link0(f + s), longWeight(0, f + s)) for s in range(m)) - (m - 1) * 288230376151711744), 189192874583347811) + times(times(4 * x1(e) if k % 2 == 0 else 576460752303423488 - 4 * x1(e), fixedGain(k)), 0) + 2 - 4 * q104(e) - 0 - e % 2) // 4
def q102Exact(e: Nat) -> Real:
    h = link0(e)
    k = h // 268435456 % 1024
    v = owner(0, e)
    f = start(0, v)
    m = start(0, v + 1) - f
    return (2.62557856821815386502975314840016576128121952) * (diagonal(k) * q103Real(h % 268435456) - realWeight(0, e) * sum(realCauchy(k, link0(f + s) // 268435456 % 1024) * realWeight(0, f + s) * q103Real(link0(f + s) % 268435456) for s in range(m))) + (-1.0) * q104Real(e) + (0.00000000000000000000433443655586382436445033327880425725048645378) * gain(k) * x1Real(e)
def q102Huge(e: Nat) -> Nat:
    h = link0(e)
    k = h // 268435456 % 1024
    v = owner(0, e)
    f = start(0, v)
    m = start(0, v + 1) - f
    return sum(q103Above(link0(f + s) % 268435456, 1125899906842624) for s in range(m)) + q104Above(e, 1125899906842624) + x1Above(e, 2251799813685248)
# Left out here: 315 repetitive lines, which define q102High, q102Low, q102, q102Above, q102Real, q101Term, q101Short, q101Bits32, q101, q101Above, q101Real, q100LongTerm and more.

@table(30)
def q93Low(e: Nat) -> Nat:
    return q93Long(e)
def q93Term(k: Nat, h: Nat) -> Nat:
    e = h % 268435456
    c = shortCauchy(k * 656 + h // 268435456 % 1024)
    x = q94Low(e) if e < 1228 else 0
    z = x if e < 1228 else 72057594037927936
    y = (h // 274877906944 * (z - 72057592964186112) + 72057594040025088 - h // 274877906944 * 1073741824) // 4194304
    return c * y + 576460752303423488 - (c * 17179869184 + y * 16777216)
def q93Short(e: Nat) -> Nat:
    h = link1(e)
    k = h // 268435456 % 1024
    v = owner(1, e)
    f = start(1, v)
    m = start(1, v + 1) - f
    return (times(project(1, e, k, q94(h % 268435456), (sum(q93Term(k, link1(f + s)) for s in range(m)) + 2097152) // 4194304 + 288230376151711744 - m * 68719476736), 189192874583347811) + 288230376151711746 - 4 * q95(e) - 0 - e % 2) // 4
@table(944)
def q93Bits32(j: Nat) -> Nat:
    return min(4294967295, q93Short(max(30, min(1917, 2 * j + 30))) - 72057591890444288) * 1 + min(4294967295, q93Short(max(30, min(1917, 2 * j + 31))) - 72057591890444288) * 4294967296
def q93(e: Nat) -> Nat:
    x = q93Low(e) if e < 30 else q93Bits32(e // 2 - 15) if e < 1918 else 0
    z = x if e < 30 else (x // 4294967296 if e % 2 == 1 else x) % 4294967296 + 72057591890444288 if e < 1918 else 72057594037927936
    return z
# Left out here: 4917 repetitive lines, which define q93Above, q93Real, q92LongTerm, q92Long, q92Exact, q92Huge, q92High, q92Low, q92, q92Above, q92Real, q91LongTerm and more.

def xqLong(e: Nat) -> Nat:
    h = link1(e)
    k = h // 268435456 % 1024
    v = owner(1, e)
    f = start(1, v)
    m = start(1, v + 1) - f
    return (project(1, e, k, q0(h % 268435456), sum(xqLongTerm(k, link1(f + s), longWeight(1, f + s)) for s in range(m)) - (m - 1) * 288230376151711744) + 2 - 0 - e % 2) // 4
def xqExact(e: Nat) -> Real:
    h = link1(e)
    k = h // 268435456 % 1024
    v = owner(1, e)
    f = start(1, v)
    m = start(1, v + 1) - f
    return (1.0) * (diagonal(k) * q0Real(h % 268435456) - realWeight(1, e) * sum(realCauchy(k, link1(f + s) // 268435456 % 1024) * realWeight(1, f + s) * q0Real(link1(f + s) % 268435456) for s in range(m)))
def xqHuge(e: Nat) -> Nat:
    h = link1(e)
    k = h // 268435456 % 1024
    v = owner(1, e)
    f = start(1, v)
    m = start(1, v + 1) - f
    return sum(q0Above(link1(f + s) % 268435456, 1125899906842624) for s in range(m))
@table(1031324)
def xqHigh(e: Nat) -> Nat:
    return 4611686018427387904 if xqHuge(e) == 0 else upperHalf(xqExact(e))
@table(34787373)
def xqLow(e: Nat) -> Nat:
    return (bisect(xqExact(e) + 72057594037927936 + 0.4999173, xqLong(e) - 512, 10) if xqHuge(e) == 0 else lowerHalf(xqExact(e), xqHigh(e))) if e < 1031324 else xqLong(e)
def xqTerm(k: Nat, h: Nat) -> Nat:
    e = h % 268435456
    c = shortCauchy(k * 656 + h // 268435456 % 1024)
    x = q0Low(e) if e < 38998263 else q0Bits32(e // 2 - 19499131) if e < 122395678 else q0Bits21(e // 3 - 40798559) if e < 212530448 else q0Bits16(e // 4 - 53132612) if e < 247529132 else 0
    z = x if e < 38998263 else (x // 4294967296 if e % 2 == 1 else x) % 4294967296 + 72057591890444288 if e < 122395678 else (x % 2097152 * (1 - e % 3) + x // 2097152 * (e % 3 % 2) + x // 4398046511104 * (e % 3 // 2)) % 2097152 + 72057594036879360 if e < 212530448 else (x // 4294967296 if e % 4 > 1 else x) % 4294967296 * (65536 - e % 2 * 65535) // 65536 % 65536 + 72057594037895168 if e < 247529132 else 72057594037927936
    y = (h // 274877906944 * (z - 72057592964186112) + 72057594040025088 - h // 274877906944 * 1073741824) // 4194304
    return c * y + 576460752303423488 - (c * 17179869184 + y * 16777216)
def xqShort(e: Nat) -> Nat:
    h = link1(e)
    k = h // 268435456 % 1024
    v = owner(1, e)
    f = start(1, v)
    m = start(1, v + 1) - f
    return (project(1, e, k, q0(h % 268435456), (sum(xqTerm(k, link1(f + s)) for s in range(m)) + 2097152) // 4194304 + 288230376151711744 - m * 68719476736) + 2 - 0 - e % 2) // 4
@table(44286387)
def xqBits32(j: Nat) -> Nat:
    return min(4294967295, xqShort(max(34787373, min(123360145, 2 * j + 34787372))) - 72057591890444288) * 1 + min(4294967295, xqShort(max(34787373, min(123360145, 2 * j + 34787373))) - 72057591890444288) * 4294967296
@table(30098291)
def xqBits21(j: Nat) -> Nat:
    return min(2097151, xqShort(max(123360146, min(213655014, 3 * j + 123360144))) - 72057594036879360) * 1 + min(2097151, xqShort(max(123360146, min(213655014, 3 * j + 123360145))) - 72057594036879360) * 2097152 + min(2097151, xqShort(max(123360146, min(213655014, 3 * j + 123360146))) - 72057594036879360) * 4398046511104
@table(8147197)
def xqBits16(j: Nat) -> Nat:
    return min(65535, xqShort(max(213655015, min(246243798, 4 * j + 213655012))) - 72057594037895168) * 1 + min(65535, xqShort(max(213655015, min(246243798, 4 * j + 213655013))) - 72057594037895168) * 65536 + min(65535, xqShort(max(213655015, min(246243798, 4 * j + 213655014))) - 72057594037895168) * 4294967296 + min(65535, xqShort(max(213655015, min(246243798, 4 * j + 213655015))) - 72057594037895168) * 281474976710656
def xq(e: Nat) -> Nat:
    x = xqLow(e) if e < 34787373 else xqBits32(e // 2 - 17393686) if e < 123360146 else xqBits21(e // 3 - 41120048) if e < 213655015 else xqBits16(e // 4 - 53413753) if e < 246243799 else 0
    z = x if e < 34787373 else (x // 4294967296 if e % 2 == 1 else x) % 4294967296 + 72057591890444288 if e < 123360146 else (x % 2097152 * (1 - e % 3) + x // 2097152 * (e % 3 % 2) + x // 4398046511104 * (e % 3 // 2)) % 2097152 + 72057594036879360 if e < 213655015 else (x // 4294967296 if e % 4 > 1 else x) % 4294967296 * (65536 - e % 2 * 65535) // 65536 % 65536 + 72057594037895168 if e < 246243799 else 72057594037927936
    return z
def xqAbove(e: Nat, x: Nat) -> Nat:
    z = xq(e)
    return 1 if e < 1031324 and xqHigh(e) != 4611686018427387904 or z > 72057594037927936 + x or z + x < 72057594037927936 else 0
def xqReal(e: Nat) -> Real:
    return join(xqHigh(e), xqLow(e)) if e < 1031324 else small(xq(e))
def y0LongTerm(k: Nat, h: Nat, w: Nat) -> Nat:
    e = h % 268435456
    x = xqLow(e) if e < 34787373 else xqBits32(e // 2 - 17393686) if e < 123360146 else xqBits21(e // 3 - 41120048) if e < 213655015 else xqBits16(e // 4 - 53413753) if e < 246243799 else 0
    z = x if e < 34787373 else (x // 4294967296 if e % 2 == 1 else x) % 4294967296 + 72057591890444288 if e < 123360146 else (x % 2097152 * (1 - e % 3) + x // 2097152 * (e % 3 % 2) + x // 4398046511104 * (e % 3 // 2)) % 2097152 + 72057594036879360 if e < 213655015 else (x // 4294967296 if e % 4 > 1 else x) % 4294967296 * (65536 - e % 2 * 65535) // 65536 % 65536 + 72057594037895168 if e < 246243799 else 72057594037927936
    a = max(4 * z, 288230376151711744) - min(4 * z, 288230376151711744)
    b = (a // 268435456) * (w // 268435456) + ((a // 268435456) * (w % 268435456) + (a % 268435456) * (w // 268435456) + 134217728) // 268435456
    c = longCauchy(k, h // 268435456 % 1024)
    y = (b // 268435456) * (c // 2 // 268435456) + ((b // 268435456) * (c // 2 % 268435456) + (b % 268435456) * (c // 2 // 268435456) + 134217728) // 268435456
    return 288230376151711744 + (z // 72057594037927936 + c) % 2 * 2 * y - y
def y0Long(e: Nat) -> Nat:
    h = link0(e)
    k = h // 268435456 % 1024
    v = owner(0, e)
    f = start(0, v)
    m = start(0, v + 1) - f
    return (4 * q0(e) + 288230376151711746 - project(0, e, k, xq(h % 268435456), sum(y0LongTerm(k, link0(f + s), longWeight(0, f + s)) for s in range(m)) - (m - 1) * 288230376151711744) - 0 - e % 2) // 4
def y0Exact(e: Nat) -> Real:
    h = link0(e)
    k = h // 268435456 % 1024
    v = owner(0, e)
    f = start(0, v)
    m = start(0, v + 1) - f
    return (-1.0) * (diagonal(k) * xqReal(h % 268435456) - realWeight(0, e) * sum(realCauchy(k, link0(f + s) // 268435456 % 1024) * realWeight(0, f + s) * xqReal(link0(f + s) % 268435456) for s in range(m))) + (1.0) * q0Real(e)
def y0Huge(e: Nat) -> Nat:
    h = link0(e)
    k = h // 268435456 % 1024
    v = owner(0, e)
    f = start(0, v)
    m = start(0, v + 1) - f
    return sum(xqAbove(link0(f + s) % 268435456, 1125899906842624) for s in range(m)) + q0Above(e, 1125899906842624)
@table(827606)
def y0High(e: Nat) -> Nat:
    return 4611686018427387904 if y0Huge(e) == 0 else upperHalf(y0Exact(e))
@table(33991399)
def y0Low(e: Nat) -> Nat:
    return (bisect(y0Exact(e) + 72057594037927936 + 0.4999173, y0Long(e) - 512, 10) if y0Huge(e) == 0 else lowerHalf(y0Exact(e), y0High(e))) if e < 827606 else y0Long(e)
def y0Term(k: Nat, h: Nat) -> Nat:
    e = h % 268435456
    c = shortCauchy(k * 656 + h // 268435456 % 1024)
    x = xqLow(e) if e < 34787373 else xqBits32(e // 2 - 17393686) if e < 123360146 else xqBits21(e // 3 - 41120048) if e < 213655015 else xqBits16(e // 4 - 53413753) if e < 246243799 else 0
    z = x if e < 34787373 else (x // 4294967296 if e % 2 == 1 else x) % 4294967296 + 72057591890444288 if e < 123360146 else (x % 2097152 * (1 - e % 3) + x // 2097152 * (e % 3 % 2) + x // 4398046511104 * (e % 3 // 2)) % 2097152 + 72057594036879360 if e < 213655015 else (x // 4294967296 if e % 4 > 1 else x) % 4294967296 * (65536 - e % 2 * 65535) // 65536 % 65536 + 72057594037895168 if e < 246243799 else 72057594037927936
    y = (h // 274877906944 * (z - 72057592964186112) + 72057594040025088 - h // 274877906944 * 1073741824) // 4194304
    return c * y + 576460752303423488 - (c * 17179869184 + y * 16777216)
def y0Short(e: Nat) -> Nat:
    h = link0(e)
    k = h // 268435456 % 1024
    v = owner(0, e)
    f = start(0, v)
    m = start(0, v + 1) - f
    return (4 * q0(e) + 288230376151711746 - project(0, e, k, xq(h % 268435456), (sum(y0Term(k, link0(f + s)) for s in range(m)) + 2097152) // 4194304 + 288230376151711744 - m * 68719476736) - 0 - e % 2) // 4
@table(37659878)
def y0Bits32(j: Nat) -> Nat:
    return min(4294967295, y0Short(max(33991399, min(109311153, 2 * j + 33991398))) - 72057591890444288) * 1 + min(4294967295, y0Short(max(33991399, min(109311153, 2 * j + 33991399))) - 72057591890444288) * 4294967296
@table(27725998)
def y0Bits21(j: Nat) -> Nat:
    return min(2097151, y0Short(max(109311154, min(192489145, 3 * j + 109311153))) - 72057594036879360) * 1 + min(2097151, y0Short(max(109311154, min(192489145, 3 * j + 109311154))) - 72057594036879360) * 2097152 + min(2097151, y0Short(max(109311154, min(192489145, 3 * j + 109311155))) - 72057594036879360) * 4398046511104
@table(13759997)
def y0Bits16(j: Nat) -> Nat:
    return min(65535, y0Short(max(192489146, min(247529131, 4 * j + 192489144))) - 72057594037895168) * 1 + min(65535, y0Short(max(192489146, min(247529131, 4 * j + 192489145))) - 72057594037895168) * 65536 + min(65535, y0Short(max(192489146, min(247529131, 4 * j + 192489146))) - 72057594037895168) * 4294967296 + min(65535, y0Short(max(192489146, min(247529131, 4 * j + 192489147))) - 72057594037895168) * 281474976710656
def y0(e: Nat) -> Nat:
    x = y0Low(e) if e < 33991399 else y0Bits32(e // 2 - 16995699) if e < 109311154 else y0Bits21(e // 3 - 36437051) if e < 192489146 else y0Bits16(e // 4 - 48122286) if e < 247529132 else 0
    z = x if e < 33991399 else (x // 4294967296 if e % 2 == 1 else x) % 4294967296 + 72057591890444288 if e < 109311154 else (x % 2097152 * (1 - e % 3) + x // 2097152 * (e % 3 % 2) + x // 4398046511104 * (e % 3 // 2)) % 2097152 + 72057594036879360 if e < 192489146 else (x // 4294967296 if e % 4 > 1 else x) % 4294967296 * (65536 - e % 2 * 65535) // 65536 % 65536 + 72057594037895168 if e < 247529132 else 72057594037927936
    return z
def y0Above(e: Nat, x: Nat) -> Nat:
    z = y0(e)
    return 1 if e < 827606 and y0High(e) != 4611686018427387904 or z > 72057594037927936 + x or z + x < 72057594037927936 else 0
def y0Real(e: Nat) -> Real:
    return join(y0High(e), y0Low(e)) if e < 827606 else small(y0(e))
def xyLongTerm(k: Nat, h: Nat, w: Nat) -> Nat:
    e = h % 268435456
    x = y0Low(e) if e < 33991399 else y0Bits32(e // 2 - 16995699) if e < 109311154 else y0Bits21(e // 3 - 36437051) if e < 192489146 else y0Bits16(e // 4 - 48122286) if e < 247529132 else 0
    z = x if e < 33991399 else (x // 4294967296 if e % 2 == 1 else x) % 4294967296 + 72057591890444288 if e < 109311154 else (x % 2097152 * (1 - e % 3) + x // 2097152 * (e % 3 % 2) + x // 4398046511104 * (e % 3 // 2)) % 2097152 + 72057594036879360 if e < 192489146 else (x // 4294967296 if e % 4 > 1 else x) % 4294967296 * (65536 - e % 2 * 65535) // 65536 % 65536 + 72057594037895168 if e < 247529132 else 72057594037927936
    a = max(4 * z, 288230376151711744) - min(4 * z, 288230376151711744)
    b = (a // 268435456) * (w // 268435456) + ((a // 268435456) * (w % 268435456) + (a % 268435456) * (w // 268435456) + 134217728) // 268435456
    c = longCauchy(k, h // 268435456 % 1024)
    y = (b // 268435456) * (c // 2 // 268435456) + ((b // 268435456) * (c // 2 % 268435456) + (b % 268435456) * (c // 2 // 268435456) + 134217728) // 268435456
    return 288230376151711744 + (z // 72057594037927936 + c) % 2 * 2 * y - y
def xyLong(e: Nat) -> Nat:
    h = link1(e)
    k = h // 268435456 % 1024
    v = owner(1, e)
    f = start(1, v)
    m = start(1, v + 1) - f
    return (project(1, e, k, y0(h % 268435456), sum(xyLongTerm(k, link1(f + s), longWeight(1, f + s)) for s in range(m)) - (m - 1) * 288230376151711744) + 2 - 0 - e % 2) // 4
def xyExact(e: Nat) -> Real:
    h = link1(e)
    k = h // 268435456 % 1024
    v = owner(1, e)
    f = start(1, v)
    m = start(1, v + 1) - f
    return (1.0) * (diagonal(k) * y0Real(h % 268435456) - realWeight(1, e) * sum(realCauchy(k, link1(f + s) // 268435456 % 1024) * realWeight(1, f + s) * y0Real(link1(f + s) % 268435456) for s in range(m)))
def xyHuge(e: Nat) -> Nat:
    h = link1(e)
    k = h // 268435456 % 1024
    v = owner(1, e)
    f = start(1, v)
    m = start(1, v + 1) - f
    return sum(y0Above(link1(f + s) % 268435456, 1125899906842624) for s in range(m))
@table(920728)
def xyHigh(e: Nat) -> Nat:
    return 4611686018427387904 if xyHuge(e) == 0 else upperHalf(xyExact(e))
@table(34039693)
def xyLow(e: Nat) -> Nat:
    return (bisect(xyExact(e) + 72057594037927936 + 0.4999173, xyLong(e) - 512, 10) if xyHuge(e) == 0 else lowerHalf(xyExact(e), xyHigh(e))) if e < 920728 else xyLong(e)
def xyTerm(k: Nat, h: Nat) -> Nat:
    e = h % 268435456
    c = shortCauchy(k * 656 + h // 268435456 % 1024)
    x = y0Low(e) if e < 33991399 else y0Bits32(e // 2 - 16995699) if e < 109311154 else y0Bits21(e // 3 - 36437051) if e < 192489146 else y0Bits16(e // 4 - 48122286) if e < 247529132 else 0
    z = x if e < 33991399 else (x // 4294967296 if e % 2 == 1 else x) % 4294967296 + 72057591890444288 if e < 109311154 else (x % 2097152 * (1 - e % 3) + x // 2097152 * (e % 3 % 2) + x // 4398046511104 * (e % 3 // 2)) % 2097152 + 72057594036879360 if e < 192489146 else (x // 4294967296 if e % 4 > 1 else x) % 4294967296 * (65536 - e % 2 * 65535) // 65536 % 65536 + 72057594037895168 if e < 247529132 else 72057594037927936
    y = (h // 274877906944 * (z - 72057592964186112) + 72057594040025088 - h // 274877906944 * 1073741824) // 4194304
    return c * y + 576460752303423488 - (c * 17179869184 + y * 16777216)
def xyShort(e: Nat) -> Nat:
    h = link1(e)
    k = h // 268435456 % 1024
    v = owner(1, e)
    f = start(1, v)
    m = start(1, v + 1) - f
    return (project(1, e, k, y0(h % 268435456), (sum(xyTerm(k, link1(f + s)) for s in range(m)) + 2097152) // 4194304 + 288230376151711744 - m * 68719476736) + 2 - 0 - e % 2) // 4
@table(31610223)
def xyBits32(j: Nat) -> Nat:
    return min(4294967295, xyShort(max(34039693, min(97260137, 2 * j + 34039692))) - 72057591890444288) * 1 + min(4294967295, xyShort(max(34039693, min(97260137, 2 * j + 34039693))) - 72057591890444288) * 4294967296
@table(26561523)
def xyBits21(j: Nat) -> Nat:
    return min(2097151, xyShort(max(97260138, min(176944704, 3 * j + 97260138))) - 72057594036879360) * 1 + min(2097151, xyShort(max(97260138, min(176944704, 3 * j + 97260139))) - 72057594036879360) * 2097152 + min(2097151, xyShort(max(97260138, min(176944704, 3 * j + 97260140))) - 72057594036879360) * 4398046511104
@table(17324774)
def xyBits16(j: Nat) -> Nat:
    return min(65535, xyShort(max(176944705, min(246243798, 4 * j + 176944704))) - 72057594037895168) * 1 + min(65535, xyShort(max(176944705, min(246243798, 4 * j + 176944705))) - 72057594037895168) * 65536 + min(65535, xyShort(max(176944705, min(246243798, 4 * j + 176944706))) - 72057594037895168) * 4294967296 + min(65535, xyShort(max(176944705, min(246243798, 4 * j + 176944707))) - 72057594037895168) * 281474976710656
def xy(e: Nat) -> Nat:
    x = xyLow(e) if e < 34039693 else xyBits32(e // 2 - 17019846) if e < 97260138 else xyBits21(e // 3 - 32420046) if e < 176944705 else xyBits16(e // 4 - 44236176) if e < 246243799 else 0
    z = x if e < 34039693 else (x // 4294967296 if e % 2 == 1 else x) % 4294967296 + 72057591890444288 if e < 97260138 else (x % 2097152 * (1 - e % 3) + x // 2097152 * (e % 3 % 2) + x // 4398046511104 * (e % 3 // 2)) % 2097152 + 72057594036879360 if e < 176944705 else (x // 4294967296 if e % 4 > 1 else x) % 4294967296 * (65536 - e % 2 * 65535) // 65536 % 65536 + 72057594037895168 if e < 246243799 else 72057594037927936
    return z
def xyAbove(e: Nat, x: Nat) -> Nat:
    z = xy(e)
    return 1 if e < 920728 and xyHigh(e) != 4611686018427387904 or z > 72057594037927936 + x or z + x < 72057594037927936 else 0
def xyReal(e: Nat) -> Real:
    return join(xyHigh(e), xyLow(e)) if e < 920728 else small(xy(e))
def slow(p: Nat) -> Nat: ...
RATIO = real(128)
def large(j: Nat, e0: Nat, e1: Nat) -> Real:
    return x1Real(e0) if j == 0 else x2Real(e1) if j == 1 else x3Real(e0) if j == 2 else x4Real(e1) if j == 3 else q0Real(e0) if j == 4 else xqReal(e1) if j == 5 else y0Real(e0) if j == 6 else xyReal(e1)
def short(j: Nat, e0: Nat, e1: Nat) -> Nat:
    x = (x1(e0) if j == 0 else x2(e1) if j == 1 else x3(e0) if j == 2 else x4(e1) if j == 3 else q0(e0) if j == 4 else xq(e1) if j == 5 else y0(e0) if j == 6 else xy(e1)) - 72057593970819072
    return x if x < 134217728 and (min(e0, e1) >= 1382182 or abs(large(j, e0, e1)) < 67108864) else 0
def shortCoefficient(v: Nat) -> Nat:
    x = lowBytes(v)
    return 67108864 + x // 2 * 2048 if x % 2 == 0 else 67108864 - (x + 1) // 2 * 2048
@table(2 * PLACES)
def quickGain(k: Nat) -> Nat:
    return fixed(abs(gain(k)) / RATIO) if abs(gain(k)) / RATIO < 3.99173 else 0
def penalty(i: Nat, k: Nat) -> Real:
    return bessel(k) if i == 0 else hardy(k) if i == 1 else steep(k)
@table(3)
def ceilingUnit(i: Nat) -> Real:
    return sum(penalty(i, k) for k in range(2 * PLACES)) / (PLACES * 524288)
@table(3, 2 * PLACES)
def ceiling(i: Nat, k: Nat) -> Nat:
    return whole(penalty(i, k) / ceilingUnit(i), 40) + 1
def capLevel(p: Nat, j: Nat, c: Nat) -> Nat: ...
def capValue(n: Nat) -> Real: ...
def capUnit(p: Nat, j: Nat) -> Real: ...
def cap(p: Nat, j: Nat, c: Nat) -> Real:
    return capUnit(p, j) * capValue(capLevel(p, j, c))

def scale(j: Nat) -> Real:
    return 1 if j < 4 else RATIO
def amplitude(j: Nat, e0: Nat, e1: Nat) -> Real:
    x = short(j, e0, e1)
    return scale(j) * (large(j, e0, e1) if x == 0 else real(x) - 67108864)
def value(j: Nat, p: Nat, v: Nat, s: Nat) -> Real:
    return 0 if mate(p, v, s) == LOOSE else amplitude(j, edge(p, v, s), mate(p, v, s)) if p == 0 else amplitude(j, mate(p, v, s), edge(p, v, s))

# ---- A block of vertices gives its part of <H>, if its squared errors are below their caps, and otherwise FAIL.
FAIL = real(10) ** 200
def within(p: Nat, j: Nat, c: Nat, x: Real) -> Nat:
    return 1 if x <= cap(p, j, c) else 0
def source(p: Nat, j: Nat) -> Nat:
    return 2 * j if p == 1 else 1 if j == 0 else 2 * j + 3
def block(p: Nat, c: Nat) -> Real:
    n = min(CHUNK, count(p) - c * CHUNK)
    w = widest(p, c * CHUNK, n)
    @table(n)
    def m(u: Nat) -> Nat:
        return valence(p, c * CHUNK + u)
    @table(n, N)
    def at(u: Nat, i: Nat) -> Nat:
        return place(p, c * CHUNK + u, i)
    @table(n, w)
    def d(u: Nat, s: Nat) -> Nat:
        return way(p, c * CHUNK + u, s) if s < m(u) else 0
    @table(n, w)
    def k(u: Nat, s: Nat) -> Nat:
        return codeOf(p, c * CHUNK + u, s) if s < m(u) else 0
    @table(n, w)
    def o(u: Nat, s: Nat) -> Nat:
        return offset(k(u, s))
    @table(n, w)
    def weight(u: Nat, s: Nat) -> Real:
        return prod(factor(k(u, s), at(u, i)) for i in range(N)) if s < m(u) else 0
    @table(n, 8, w)
    def a(u: Nat, j: Nat, s: Nat) -> Real:
        return value(j, p, c * CHUNK + u, s) if s < m(u) else 0
    @table(n, 3 + p, w)
    def y(u: Nat, j: Nat, s: Nat) -> Real:
        return weight(u, s) * a(u, source(p, j), s) if s < m(u) else 0
    @table(n, 3 + p, w)
    def M(u: Nat, j: Nat, s: Nat) -> Real:
        return diagonal(k(u, s)) * a(u, source(p, j), s) - weight(u, s) * sum(cauchy(d(u, s), d(u, t), o(u, s) + o(u, t)) * y(u, j, t) for t in range(m(u))) if s < m(u) else 0
    @table(n * (1 - p))
    def phi(u: Nat) -> Real:
        return coefficient(c * CHUNK + u)
    @table(n, 4, w)
    def error(u: Nat, j: Nat, s: Nat) -> Real:
        return (M(u, j, s) - a(u, 2 * j + 1, s) if p == 1 else weight(u, s) * phi(u) - a(u, 0, s) if j == 0 else M(u, 0, s) - a(u, 2, s) if j == 1 else M(u, 1, s) - (a(u, 4, s) - a(u, 6, s)) if j == 2 else gain(k(u, s)) * (weight(u, s) * phi(u)) + M(u, 2, s) - a(u, 6, s)) if s < m(u) else 0
    @table(n, 4, w)
    def square(u: Nat, j: Nat, s: Nat) -> Real:
        return error(u, j, s) * error(u, j, s) if s < m(u) else 0
    @table(n * (1 - p), w)
    def pull(u: Nat, s: Nat) -> Real:
        return c4 * a(u, 3, s) + c2 * a(u, 1, s) if s < m(u) else 0
    def loss(j: Nat) -> Real:
        return sum(sum(bessel(k(u, s)) * square(u, j, s) for s in range(m(u))) if j < 4 else sum(hardy(k(u, s)) * square(u, 3, s) for s in range(m(u))) if j == 4 else sum(steep(k(u, s)) * square(u, 2, s) for s in range(m(u))) if p == 1 else (sum(weight(u, s) * (pull(u, s) + push(k(u, s)) * a(u, 5, s)) for s in range(m(u))) - lower * phi(u)) ** 2 for u in range(n))
    return sum(c2 * (a(u, 0, s) * M(u, 0, s)) + ck * (a(u, 6, s) * M(u, 3, s)) + 2 * (c4 * (error(u, 0, s) * a(u, 2, s)) + ck * (error(u, 3, s) * (a(u, 4, s) - a(u, 6, s)))) if p == 1 else c4 * (a(u, 1, s) * M(u, 0, s)) + 2 * (error(u, 0, s) * pull(u, s) + ck * (error(u, 3, s) * a(u, 5, s))) for u in range(n) for s in range(m(u))) if prod(within(p, j, c, loss(j)) for j in range(6)) != 0 else FAIL

# ---- The same for a block whose entries are small, in integer arithmetic. Its rounding errors are bounded in the proof.
# A signed integer is stored with an offset, and 0 means that it didn't fit.
assert all(all(penalty(i, k) <= ceiling(i, k) * ceilingUnit(i) and 0 < ceilingUnit(i) for i in range(3)) and abs(fixedDiagonal(k) - 72057594037927936 * diagonal(k)) <= 1 and (quickGain(k) == 0 or quickGain(k) <= 288230376151711744 and abs(quickGain(k) - 72057594037927936 * ((1 - 2 * real(k % 2)) * gain(k) / RATIO)) <= 1) and all(fixedFactor(k, c) == 0 or fixedFactor(k, c) < 144115188075855872 and abs(fixedFactor(k, c) - 72057594037927936 * factor(k, c)) <= 1 for c in range(PLACES)) and all(longCauchy(k, h) == 0 or abs(longCauchy(k, h) // 2 - 72057594037927936 * ((1 - 2 * real(longCauchy(k, h) % 2)) * (lam / (zeta(k) + zeta(h) - lam)))) <= 1 for h in range(2 * PLACES)) for k in range(2 * PLACES)) and 0 < RATIO
def quickWeight(p: Nat, v: Nat, k: Nat, r: Nat) -> Nat:
    return 72057594037927936 if r == 0 else product(quickWeight(p, v, k, r - 1), fixedFactor(k, place(p, v, r - 1)))
def entry(c: Nat, extra: Nat, x: Nat, y: Nat) -> Nat:
    z = product(product(x, y), c // 2)
    return (72057594037927936 + extra + c % 2 * 2 * z - z) // 67108864 if 0 < c and c <= 576460752303423488 else 0
def lever(j: Nat, k: Nat, x: Nat) -> Nat:
    z = product(x, quickGain(k))
    return (288230376151711744 + x) // 67108864 if j == 0 else 0 if quickGain(k) == 0 else (288230376151711744 + z - k % 2 * 2 * z) // 67108864
def apart(x: Nat, y: Nat) -> Nat:
    return max(x, y) - min(x, y)
def stored(j: Nat, p: Nat, here: Nat, there: Nat) -> Nat:
    return 67108864 if j == 8 or there == LOOSE else short(j, here, there) if p == 0 else short(j, there, here)
def given(p: Nat, j: Nat) -> Nat:
    return 2 * j if p == 1 else 8 if j == 0 else 1 if j == 1 else 2 * j + 1
def quick(p: Nat, c: Nat) -> Real:
    n = min(CHUNK, count(p) - c * CHUNK)
    w = widest(p, c * CHUNK, n)
    @table(n)
    def m(u: Nat) -> Nat:
        return valence(p, c * CHUNK + u)
    @table(n, w)
    def k(u: Nat, s: Nat) -> Nat:
        return codeOf(p, c * CHUNK + u, s) if s < m(u) else 0
    @table(n, w)
    def x(u: Nat, s: Nat) -> Nat:
        return quickWeight(p, c * CHUNK + u, k(u, s), N) if s < m(u) else 0
    @table(9, n, w)
    def a(j: Nat, u: Nat, s: Nat) -> Nat:
        return stored(j, p, edge(p, c * CHUNK + u, s), mate(p, c * CHUNK + u, s)) if s < m(u) else 0
    @table(n, w, w)
    def M(u: Nat, s: Nat, t: Nat) -> Nat:
        return entry(longCauchy(k(u, s), k(u, t)), fixedDiagonal(k(u, s)) if s == t else 0, x(u, s), x(u, t)) if max(s, t) < m(u) else 0
    @table(2 - 2 * p, n, w)
    def C(j: Nat, u: Nat, s: Nat) -> Nat:
        return lever(j, k(u, s), x(u, s)) if s < m(u) else 0
    @table(n)
    def phi(u: Nat) -> Nat:
        return shortCoefficient(c * CHUNK + u) if p == 0 else 67108864
    @table(9, n)
    def mass(j: Nat, u: Nat) -> Nat:
        return sum(apart(a(j, u, s), 67108864) for s in range(m(u)))
    @table(4, n)
    def total(j: Nat, u: Nat) -> Nat:
        return sum(a(given(p, j), u, t) for t in range(m(u)))
    @table(n, w)
    def rowSum(u: Nat, s: Nat) -> Nat:
        return sum(M(u, s, t) for t in range(m(u)))
    def arm(j: Nat, u: Nat, s: Nat) -> Nat:
        return C(j // 3, u, s) if p == 0 and j % 3 == 0 else 4294967296
    @table(4, n, w)
    def error(j: Nat, u: Nat, s: Nat) -> Nat:
        return (sum(M(u, s, t) * a(given(p, j), u, t) for t in range(m(u))) + m(u) * 72057594037927936 + arm(j, u, s) * phi(u) + 288230376151711744 + 1073741824 * a(6 if p == 0 and j == 2 else 8, u, s) + 562949953421312 - (67108864 * (rowSum(u, s) + arm(j, u, s)) + 1073741824 * (total(j, u) + a(2 * j + p, u, s)) + 4294967296 * phi(u))) // 1048576 if s < m(u) else 0
    @table(4, n)
    def slop(j: Nat, u: Nat) -> Nat:
        return (mass(given(p, j), u) + apart(phi(u), 67108864)) // 524288 + 2
    def squares(i: Nat, j: Nat) -> Real:
        return sum(real(sum(ceiling(i, k(u, s)) * ((apart(error(j, u, s), 536870912) + slop(j, u)) // 32 + 1) ** 2 for s in range(m(u)))) for u in range(n)) * (ceilingUnit(i) * (scale(2 * j) / 32) ** 2)
    def trace(j: Nat, i: Nat, u: Nat) -> Real:
        return real(sum(C(j, u, s) * a(i, u, s) + 288230376151711744 for s in range(m(u)))) - sum(C(j, u, s) * 67108864 + 4294967296 * a(i, u, s) for s in range(m(u)))
    def mixed(j: Nat, i: Nat) -> Real:
        return sum(real(sum(error(j, u, s) * a(i, u, s) + 36028797018963968 for s in range(m(u)))) - sum(error(j, u, s) * 67108864 + 536870912 * a(i, u, s) for s in range(m(u))) for u in range(n)) * (scale(2 * j) * scale(i) / 1024)
    def blur(j: Nat, i: Nat) -> Real:
        return sum(real(slop(j, u) * mass(i, u)) for u in range(n)) * (scale(2 * j) * scale(i) / 1024)
    def plain(j: Nat, i: Nat) -> Real:
        return sum(real(sum(a(j, u, s) * a(i, u, s) + 4503599627370496 for s in range(m(u)))) - sum(a(j, u, s) * 67108864 + 67108864 * a(i, u, s) for s in range(m(u))) for u in range(n)) * (scale(j) * scale(i))
    heavy = ck * RATIO ** 2
    def loss(j: Nat) -> Real:
        return squares(0, j) if j < 4 else squares(1, 3) if j == 4 else squares(2, 2) if p == 1 else sum((abs(c4 * trace(0, 3, u) + c2 * trace(0, 1, u) + heavy * trace(1, 5, u) - 1073741824 * lower * (real(phi(u)) - 67108864)) + (abs(c4) * (2 * mass(3, u)) + abs(c2) * (2 * mass(1, u)) + abs(heavy) * (2 * mass(5, u)))) ** 2 for u in range(n)) / 1152921504606846976
    fitted = prod((1 if p == 1 or coefficient(c * CHUNK + u) == real(phi(u)) - 67108864 else 0) * prod(1 if place(p, c * CHUNK + u, i) < PLACES else 0 for i in range(N)) * prod((1 if k(u, s) < 2 * PLACES and x(u, s) != 0 and x(u, s) <= 288230376151711744 else 0) * prod(min(1, a(j, u, s)) for j in range(9)) * prod(min(1, C(j, u, s)) for j in range(2 - 2 * p)) * prod(min(1, M(u, s, t)) for t in range(m(u))) * prod(min(1, error(j, u, s)) for j in range(4)) for s in range(m(u))) for u in range(n))
    return (c2 * mixed(0, 0) + 2 * c4 * mixed(0, 2) + 2 * ck * mixed(3, 4) + -ck * mixed(3, 6) + (c2 * plain(0, 1) + ck * plain(6, 7)) if p == 1 else c4 * mixed(1, 1) + 2 * c4 * mixed(0, 3) + 2 * c2 * mixed(0, 1) + 2 * ck * mixed(3, 5) + c4 * plain(1, 2)) if N <= 15 and fitted != 0 and prod(within(p, j, c, loss(j)) for j in range(6)) != 0 and within(p, 6, c, abs(c2) * blur(0, 0) + abs(2 * c4) * blur(0, 2) + abs(2 * ck) * blur(3, 4) + abs(-ck) * blur(3, 6) if p == 1 else abs(c4) * blur(1, 1) + abs(2 * c4) * blur(0, 3) + abs(2 * c2) * blur(0, 1) + abs(2 * ck) * blur(3, 5)) != 0 else FAIL

@table(CHUNKS, 2)
def part(c: Nat, p: Nat) -> Real:
    return block(p, c) if c < slow(p) else quick(p, c)
assert all(count(p) <= CHUNKS * CHUNK and all(part(c, p) < FAIL for c in range(CHUNKS)) for p in range(2))

# ---- The two bounds.
@table(2, 6)
def size(p: Nat, j: Nat) -> Real:
    return sqrt(sum(cap(p, j, c) for c in range(CHUNKS)))
norm = sum(coefficient(count(0) - 1 - v) ** 2 for v in range(count(0)))
excess = sum(part(CHUNKS - 1 - c, 0) for c in range(CHUNKS)) - lower * norm + sum(part(CHUNKS - 1 - c, 1) for c in range(CHUNKS))
doubt = abs(c2) * (2 * ((1 + tilt) * (size(0, 0) * size(1, 0))) + size(0, 0) ** 2) + abs(c4) * (2 * ((1 + tilt) * (size(1, 0) * size(0, 1)) + (1 + tilt) * (size(0, 0) * size(1, 1)) + size(0, 0) * size(0, 1)) + (size(1, 0) + size(0, 0)) ** 2) + ck * (2 * ((1 + tilt) * (size(0, 3) * size(1, 2)) + (1 + tilt) * (size(1, 3) * size(0, 2)) + size(1, 3) * size(1, 2) + (size(0, 2) + size(1, 2)) * (size(0, 4) + size(1, 4))) + (size(0, 4) + size(1, 4)) ** 2)
rounding = sum(abs(cap(0, 6, c)) for c in range(CHUNKS)) + sum(abs(cap(1, 6, c)) for c in range(CHUNKS))
residual = (size(0, 5) + sqrt(N) * (abs(c4) * (size(1, 1) + (size(0, 1) + (size(1, 0) + size(0, 0)))) + abs(c2) * (size(1, 0) + size(0, 0)) + ck * size(1, 5))) ** 2
mismatch = ck * (size(0, 4) + size(1, 4) + (size(0, 2) + size(1, 2))) ** 2
def share() -> Real: ...
margin = (1 - share()) * (floor() + convexity()) + share() * (N * -(min(second, 0) ** 2 / (4 * fourth))) - lower
assert 0 < share() and share() <= 1 and 0 < margin and upper <= floor() + convexity() and excess + doubt + rounding + (lower - upper) * norm < 0 and 0 < excess - doubt - rounding - mismatch / share() - residual / margin
```

The certificate's arrays, by value or by size: degree = 8; width = 7.9; spring = 5.1; floor = 139.3804118656007; slack = 2.4270053473502314e-06; jastrow: 17 × 17; minorant: 33; squareOne: 19 × 19; squareTwo: 3 × 170 × 17 × 17; rank = [145, 170, 170, 19, 11]; convexity = 1.5554180232725558; cost: 12 × 149; wordOf = [0, 0, 0, 0, 0, 0, 0, 0, 0, 0, 0, 0]; unit: 12; radix = [149, 44, 30, 24, 19, 16, 13, 11, 10, 9, 8, 7]; firstPlace = [0, 148, 191, 220, 243, 261, 276, 288, 298, 307, 315, 322, 328]; rowOf: 328; lengthOf: 328; cellStep: 2 × 42783; whereStep: 149 × 2051; count = [18461246, 18372988]; edges = [247529132, 246243799]; alpha = 115.0; box = 8.7021484375; plane0: 15993985; plane1: 8514928; plane2: 3201550; plane3: 1222535; plane4: 338074; plane5: 66587; plane6: 12020; plane7: 1477; plane8: 83; slow = [36751, 41502]; capLevel: 2 × 7 × 144229; capValue: 288; capUnit: 2 × 7; kernelRoot: 11 × 17; share = 0.0023576985860628546.

## Proof

Comments that start with `-->` or `/->` are Lean's own output: what is new in the first goal and its hypotheses before the next tactic, apart from very long entries. In them, … is a subterm that hasn't changed since that goal or hypothesis was last shown.

```lean
/-!
# A sum of squares for the Calogero gas in a quartic trap

Write `λ (λ - 1)` for the repulsion, and work with test functions in the chamber `x₁ < … < x_N`.

1. `squares_local`: `H - floor = ½ ∑ Aᵢ† Aᵢ + (localEnergy - floor)`, with `Aᵢ = ∂ᵢ - λ ∑ⱼ 1 / (xᵢ - xⱼ) + ∂ᵢ S`.
   The function `localEnergy - floor` is nonnegative by the explicit squares in `one_body` and `three_body`.
   This alone proves the cheaper bounds.
2. `squares_gap`: if `S` has a Hessian of at least `γ`, then on the orthogonal complement of `Δ ^ λ * exp (-S)` the operator
   `½ ∑ Aᵢ† Aᵢ - γ` is again a sum of squares, of first-order operators plus the integral operators of `knothe`.
3. `squares_trial`: splitting a state into such a function and a multiple of a trial state, and completing the squares,
   writes `H - lower` as a multiple of 1 and 2, plus further squares, plus a multiple of a rank-one square.
   The numerical facts show that this last multiple is positive. The same trial state gives the upper bound.

The trial state is a sum of multivariate Jacobi polynomials, whose recurrences are derived from Dunkl's operators.
-/

/-! ## Test functions in the ordered chamber, and the ground-state transformation -/
noncomputable section
namespace Cal
open Finset MeasureTheory Filter Topology
open scoped ContDiff
variable {N : ℕ}

abbrev Pt (N : ℕ) := Fin N → ℝ
def pd (i : Fin N) (f : Pt N → ℝ) (x : Pt N) : ℝ := fderiv ℝ f x (Pi.single i 1)
/-- `f` is differentiable at `x`, and its partial derivative is `d`. -/
def HP (i : Fin N) (x : Pt N) (f : Pt N → ℝ) (d : ℝ) : Prop := DifferentiableAt ℝ f x ∧ pd i f x = d

namespace HP
variable {i : Fin N} {x : Pt N} {f g : Pt N → ℝ} {a b : ℝ}
lemma of {f'} (h : HasFDerivAt f f' x) (e : (f' : Pt N →L[ℝ] ℝ) (Pi.single i 1) = a) : HP i x f a :=
  ⟨h.differentiableAt, by rw [pd, h.fderiv, e]⟩
lemma cd (h : ContDiff ℝ ∞ f) (i x) : HP i x f (pd i f x) := ⟨h.differentiable (by simp) x, rfl⟩
lemma const (i : Fin N) (x) (c : ℝ) : HP i x (fun _ => c) 0 := of (hasFDerivAt_const c x) rfl
lemma coord (i : Fin N) (x) (j) : HP i x (fun x => x j) (if j = i then 1 else 0) :=
  of (hasFDerivAt_apply j x) (by simp [Pi.single_apply])
lemma add (h : HP i x f a) (k : HP i x g b) : HP i x (fun x => f x + g x) (a + b) :=
  of (h.1.hasFDerivAt.add k.1.hasFDerivAt) (by simp [← h.2, ← k.2, pd])
lemma sub (h : HP i x f a) (k : HP i x g b) : HP i x (fun x => f x - g x) (a - b) :=
  of (h.1.hasFDerivAt.sub k.1.hasFDerivAt) (by simp [← h.2, ← k.2, pd])
lemma mul (h : HP i x f a) (k : HP i x g b) : HP i x (fun x => f x * g x) (a * g x + f x * b) :=
  of (h.1.hasFDerivAt.mul k.1.hasFDerivAt) (by simp [← h.2, ← k.2, pd]; /-> ⊢ f x * (fderiv ℝ g x) (Pi.single i 1) + g x * (fderiv ℝ f x) (Pi.single i 1) = (fderiv ℝ f x) (Pi.single i 1) * g x + f x * (fderiv ℝ g x) (Pi.single i 1) -/ ring)
lemma cmul (c : ℝ) (h : HP i x f a) : HP i x (fun x => c * f x) (c * a) := by simpa using (const i x c).mul h
lemma comp {φ : ℝ → ℝ} (h : HP i x f a) (k : HasDerivAt φ b (f x)) : HP i x (fun x => φ (f x)) (b * a) :=
  of (k.comp_hasFDerivAt x h.1.hasFDerivAt) (by simp [← h.2, pd])
lemma sum {ι : Type*} (s : Finset ι) {f : ι → Pt N → ℝ} {a : ι → ℝ} (h : ∀ m, HP i x (f m) (a m)) :
    HP i x (fun x => ∑ m ∈ s, f m x) (∑ m ∈ s, a m) :=
  of (HasFDerivAt.fun_sum fun m _ => (h m).1.hasFDerivAt) (by simp [← (h _).2, pd])
lemma eq (h : HP i x f a) (e : a = b) : HP i x f b := e ▸ h
end HP

@[fun_prop] lemma cd_pd {f : Pt N → ℝ} (h : ContDiff ℝ ∞ f) (i) : ContDiff ℝ ∞ (pd i f) :=
  (h.fderiv_right (by simp)).clm_apply contDiff_const
lemma pd_zero {f : Pt N → ℝ} {x} (h : x ∉ tsupport f) (i) : pd i f x = 0 := by simp [pd, fderiv_of_notMem_tsupport ℝ h]
lemma pd_congr {f g : Pt N → ℝ} {U} (hU : IsOpen U) (h : ∀ x ∈ U, f x = g x) {x} (hx : x ∈ U) (i) : pd i f x = pd i g x := by
  rw [pd, pd, EventuallyEq.fderiv_eq (eventually_of_mem (hU.mem_nhds hx) h)]

def Ch (N : ℕ) : Set (Pt N) := {x | StrictMono x}
def wall (m : Fin N × Fin N) (x : Pt N) : ℝ := if m.1 < m.2 then x m.2 - x m.1 else 1
lemma wall_cd (m : Fin N × Fin N) : ContDiff ℝ ∞ (wall m) := by unfold wall; /-> ⊢ ContDiff ℝ ∞ fun x => if m.1 < m.2 then x m.2 - x m.1 else 1 -/ split_ifs <;> fun_prop
def wall' (m : Fin N × Fin N) (i : Fin N) : ℝ := if m.1 < m.2 then (if m.2 = i then 1 else 0) - if m.1 = i then 1 else 0 else 0
lemma wall_hp (m : Fin N × Fin N) (i x) : HP i x (wall m) (wall' m i) := by
  unfold wall wall'; by_cases h : m.1 < m.2 <;> simp only [h, if_true, if_false]
  --> h : m.1 < m.2
  --> ⊢ HP i x (fun x => x m.2 - x m.1) ((if m.2 = i then 1 else 0) - if m.1 = i then 1 else 0)
  exacts [(HP.coord i x _).sub (.coord i x _), .const i x 1]
lemma mem_Ch {x : Pt N} : x ∈ Ch N ↔ ∀ m, 0 < wall m x :=
  ⟨fun h m => by unfold wall; split_ifs with k; exacts [sub_pos.2 (h k), one_pos], fun h a b k => by simpa [wall, k] using h (a, b)⟩
lemma open_pos {ι : Type*} [Fintype ι] {ℓ : ι → Pt N → ℝ} (h : ∀ m, ContDiff ℝ ∞ (ℓ m)) : IsOpen {x | ∀ m, 0 < ℓ m x} := by
  rw [Set.setOf_forall]; /-> ⊢ IsOpen (⋂ i, {x | 0 < ℓ i x}) -/ exact isOpen_iInter_of_finite fun m => isOpen_lt continuous_const (h m).continuous
lemma Ch_eq : Ch N = {x | ∀ m, 0 < wall m x} := Set.ext fun _ => mem_Ch
lemma Ch_open : IsOpen (Ch N) := Ch_eq (N := N) ▸ open_pos wall_cd

def om (i : Fin N) (x : Pt N) : ℝ := ∑ j, (x i - x j)⁻¹
def pair (x : Pt N) : ℝ := ∑ i, ∑ j, (x i - x j)⁻¹ ^ 2
def trap (x : Pt N) : ℝ := ∑ i, (quartic * x i ^ 4 + quadratic * x i ^ 2)
@[fun_prop] lemma trap_cd : ContDiff ℝ ∞ (trap (N := N)) := by unfold trap; /-> ⊢ ContDiff ℝ ∞ fun x => ∑ i, (quartic * x i ^ 4 + quadratic * x i ^ 2) -/ fun_prop

lemma sum_symm {ι : Type*} [Fintype ι] {F G : ι → ι → ℝ} (h : ∀ i j, F i j + F j i = G i j + G j i) :
    ∑ i, ∑ j, F i j = ∑ i, ∑ j, G i j := by
  have := sum_congr (s₁ := univ) rfl fun i _ => sum_congr (s₁ := univ) rfl fun j _ => h i j
  simp only [sum_add_distrib] at this
  rw [sum_comm (f := fun i j => F j i), sum_comm (f := fun i j => G j i)] at this; linarith

lemma om_eq (i : Fin N) (x : Pt N) : ∑ m, (wall m x)⁻¹ * wall' m i = om i x := by
  rw [Fintype.sum_prod_type, sum_symm (G := fun a b => if b = i then (x b - x a)⁻¹ else 0)]
  --> ⊢ (∑ i_1, ∑ j, if j = i then (x j - x i_1)⁻¹ else 0) = om i x
  · simp [om]
  --> ⊢ ∀ (i_1 j : Fin N), (wall (i_1, j) x)⁻¹ * wall' (i_1, j) i + (wall (j, i_1) x)⁻¹ * wall' (j, i_1) i = (if j = i then (x j - x i_1)⁻¹ else 0) + if i_1 = i then (x i_1 - x j)⁻¹ else 0
  · intro a b
    --> a b : Fin N
    --> ⊢ (wall (a, b) x)⁻¹ * wall' (a, b) i + (wall (b, a) x)⁻¹ * wall' (b, a) i = (if b = i then (x b - x a)⁻¹ else 0) + if a = i then (x a - x b)⁻¹ else 0
    rw [← neg_sub (x b) (x a), inv_neg]
    --> ⊢ … = … + if a = i then -(x b - x a)⁻¹ else 0
    rcases lt_trichotomy a b with h | h | h
    --> h : a < b
    · simp only [wall, wall', h, h.not_gt, if_true, if_false]; /-> ⊢ (x b - x a)⁻¹ * ((if b = i then 1 else 0) - if a = i then 1 else 0) + 1⁻¹ * 0 = … -/ split_ifs <;> ring
    --> h : a = b
    · simp [wall', h]
    --> h : b < a
    · simp only [wall, wall', h, h.not_gt, if_true, if_false, ← neg_sub (x b) (x a), inv_neg]; /-> ⊢ 1⁻¹ * 0 + -(x b - x a)⁻¹ * ((if a = i then 1 else 0) - if b = i then 1 else 0) = … -/ split_ifs <;> ring

lemma potential_eq (x : Pt N) : potential x = trap x + repulsion / 2 * pair x := by
  rw [potential, sum_add_distrib, trap, pair]; congr 1
  --> ⊢ ∑ x_1, ∑ j < x_1, repulsion / (x x_1 - x j) ^ 2 = repulsion / 2 * ∑ i, ∑ j, (x i - x j)⁻¹ ^ 2
  simp only [mul_sum, ← filter_gt_eq_Iio, sum_filter]
  --> ⊢ (∑ x_1, ∑ a, if a < x_1 then repulsion / (x x_1 - x a) ^ 2 else 0) = ∑ x_1, ∑ i, repulsion / 2 * (x x_1 - x i)⁻¹ ^ 2
  refine sum_symm fun a b => ?_
  --> a b : Fin N
  --> ⊢ ((if b < a then repulsion / (x a - x b) ^ 2 else 0) + if a < b then repulsion / (x b - x a) ^ 2 else 0) = repulsion / 2 * (x a - x b)⁻¹ ^ 2 + repulsion / 2 * (x b - x a)⁻¹ ^ 2
  simp only [inv_pow, ← neg_sub (x b) (x a), neg_sq]
  --> ⊢ ((if b < a then repulsion / (x b - x a) ^ 2 else 0) + …) = repulsion / 2 * ((x b - x a) ^ 2)⁻¹ + repulsion / 2 * ((x b - x a) ^ 2)⁻¹
  rcases lt_trichotomy a b with h | h | h
  --> h : a < b
  · simp [h, h.not_gt]; /-> ⊢ repulsion / (x b - x a) ^ 2 = repulsion / 2 * ((x b - x a) ^ 2)⁻¹ + repulsion / 2 * ((x b - x a) ^ 2)⁻¹ -/ ring
  --> h : a = b
  · simp [h]
  --> h : b < a
  · simp [h, h.not_gt]; ring

lemma inv_cd {x : Pt N} (hx : x ∈ Ch N) (i j) : ContDiffAt ℝ ∞ (fun x : Pt N => (x i - x j)⁻¹) x := by
  by_cases h : i = j
  --> h : i = j
  · simp only [h, sub_self]; /-> ⊢ ContDiffAt ℝ ∞ (fun x => 0⁻¹) x -/ fun_prop
  --> h : ¬i = j
  · exact ContDiffAt.inv (by fun_prop) (sub_ne_zero.2 (StrictMono.injective hx |>.ne h))
lemma om_cd (i) (x : Pt N) (hx : x ∈ Ch N) : ContDiffAt ℝ ∞ (om i) x := .sum fun j _ => inv_cd hx i j
lemma potential_cd (x : Pt N) (hx : x ∈ Ch N) : ContDiffAt ℝ ∞ potential x := by
  rw [funext potential_eq]
  --> ⊢ ContDiffAt ℝ ∞ (fun x => trap x + repulsion / 2 * pair x) x
  exact trap_cd.contDiffAt.add (contDiffAt_const.mul (.sum fun i _ => .sum fun j _ => (inv_cd hx i j).pow 2))

lemma om_hp {x : Pt N} (hx : x ∈ Ch N) (i) : HP i x (om i) (∑ j, -(x i - x j)⁻¹ ^ 2) := HP.sum _ fun j => by
  --> ⊢ HP i x (fun x => (x i - x j)⁻¹) (-(x i - x j)⁻¹ ^ 2)
  by_cases h : j = i
  --> h : j = i
  · simpa [h] using HP.const i x 0
  --> h : ¬j = i
  · simpa [h] using ((HP.coord i x i).sub (.coord i x j)).comp
      (hasDerivAt_inv (sub_ne_zero.2 (StrictMono.injective hx |>.ne (Ne.symm h))))

/-- Calogero's cancellation of the three-body terms. -/
lemma om_sq {x : Pt N} (hx : x ∈ Ch N) : ∑ i, om i x ^ 2 = pair x := by
  set F := fun i j k : Fin N => (x i - x j)⁻¹ * (x i - x k)⁻¹ - if j = k then (x i - x j)⁻¹ ^ 2 else 0 with hF
  have h (i j k) : F i j k + F j k i + F k i j = 0 := by
    have n {a b} (h : a ≠ b) := sub_ne_zero.2 (StrictMono.injective hx |>.ne h)
    --> n : ∀ {a b : Fin N}, a ≠ b → x a - x b ≠ 0
    by_cases a : i = j
    --> a : i = j
    · by_cases b : j = k <;> simp [hF, a, b, sq, eq_comm]
    --> a : ¬i = j
    by_cases b : j = k
    --> b : j = k
    · subst b; /-> ⊢ F i j j + F j j i + F j i j = 0 -/ simp [hF, a, Ne.symm a, sq]
    --> b : ¬j = k
    by_cases c : k = i
    --> c : k = i
    · subst c; /-> a : ¬k = j  ⊢ F k j k + F j k k + F k k j = 0 -/ simp [hF, a, Ne.symm a, sq]
    --> c : ¬k = i
    simp only [hF, a, b, c, if_false]
    --> ⊢ (x i - x j)⁻¹ * (x i - x k)⁻¹ - 0 + ((x j - x k)⁻¹ * (x j - x i)⁻¹ - 0) + ((x k - x i)⁻¹ * (x k - x j)⁻¹ - 0) = 0
    field_simp [n a, n b, n c, n (Ne.symm a), n (Ne.symm b), n (Ne.symm c)]; /-> ⊢ ((1 - (x i - x j) * (x i - x k) * 0) * (x j - x k) * (x j - x i) + (x i - x j) * (x i - x k) * (1 - 0 * (x j - x k) * (x j - x i))) * (x k - x i) * (x k - x j) + (x i - x j) * (x i - x k) * (x j - x k) * (x j - x i) * (1 - 0 * (x k - x i) * (x k - x j)) = (x i - x j) * (x i - x k) * 0 * (x j - x k) * (x j - x i) * (x k - x i) * (x k - x j) -/ ring
  have rot (F : Fin N → Fin N → Fin N → ℝ) : ∑ i, ∑ j, ∑ k, F j k i = ∑ i, ∑ j, ∑ k, F i j k := by
    rw [sum_comm]; /-> ⊢ ∑ y, ∑ x, ∑ k, F y k x = ∑ i, ∑ j, ∑ k, F i j k -/ exact sum_congr rfl fun _ _ => sum_comm
  have : ∑ i, ∑ j, ∑ k, (F i j k + F j k i + F k i j) = 0 := by simp [h]
  simp only [sum_add_distrib] at this
  --> this : ∑ x, ∑ x_1, ∑ x_2, F x x_1 x_2 + ∑ x, ∑ x_1, ∑ x_2, F x_1 x_2 x + ∑ x, ∑ x_1, ∑ x_2, F x_2 x x_1 = 0
  have z : ∑ i, ∑ j, ∑ k, F i j k = 0 := by linarith [rot F, rot fun i j k => F j k i]
  simpa only [hF, sum_sub_distrib, sum_ite_eq, mem_univ, if_true, ← sum_mul_sum, ← sq, sub_eq_zero, om, pair] using z

/-- A test function inside the chamber. -/
structure TF (f : Pt N → ℝ) : Prop where
  cd : ContDiff ℝ ∞ f
  cs : HasCompactSupport f
  ch : tsupport f ⊆ Ch N

lemma cd_mul {f g : Pt N → ℝ} (hf : ContDiff ℝ ∞ f) (hg : ∀ x ∈ tsupport f, ContDiffAt ℝ ∞ g x) : ContDiff ℝ ∞ fun x => f x * g x :=
  contDiff_iff_contDiffAt.2 fun x => by
    --> ⊢ ContDiffAt ℝ ∞ (fun x => f x * g x) x
    by_cases h : x ∈ tsupport f
    --> h : x ∈ tsupport f
    · exact hf.contDiffAt.mul (hg x h)
    --> h : x ∉ tsupport f
    · exact (contDiffAt_const (c := 0)).congr_of_eventuallyEq ((notMem_tsupport_iff_eventuallyEq.1 h).mono fun y hy => by simp_all)

namespace TF
variable {f g : Pt N → ℝ}
lemma mul (h : TF f) (k : ∀ x ∈ Ch N, ContDiffAt ℝ ∞ g x) : TF fun x => f x * g x :=
  ⟨cd_mul h.cd fun x hx => k x (h.ch hx), h.cs.mul_right, tsupport_mul_subset_left.trans h.ch⟩
lemma lmul (h : TF f) (k : ∀ x ∈ Ch N, ContDiffAt ℝ ∞ g x) : TF fun x => g x * f x := by simpa only [mul_comm] using h.mul k
lemma cmul (h : TF f) (c : ℝ) : TF fun x => c * f x := h.lmul fun _ _ => contDiffAt_const
lemma mul' (h : TF f) (k : TF g) : TF fun x => f x * g x := h.mul fun _ _ => k.cd.contDiffAt
lemma sq (h : TF f) : TF fun x => f x ^ 2 := by simpa only [pow_two] using h.mul' h
lemma add (h : TF f) (k : TF g) : TF fun x => f x + g x :=
  ⟨h.cd.add k.cd, h.cs.add k.cs, (tsupport_add f g).trans (Set.union_subset h.ch k.ch)⟩
lemma sub (h : TF f) (k : TF g) : TF fun x => f x - g x := by simpa [sub_eq_add_neg] using h.add (k.cmul (-1))
lemma sum {f : Fin N → Pt N → ℝ} (h : ∀ i, TF (f i)) : TF fun x => ∑ i, f i x := by
  induction (univ : Finset (Fin N)) using Finset.induction with
  --> ⊢ TF fun x => ∑ i ∈ ∅, f i x
  | empty => exact ⟨contDiff_const, HasCompactSupport.zero, by simp⟩
  --> a : Fin N;  s : Finset (Fin N);  ha : a ∉ s;  ih : TF fun x => ∑ i ∈ s, f i x
  --> ⊢ TF fun x => ∑ i ∈ insert a s, f i x
  | insert a s ha ih => simpa only [sum_insert ha] using (h a).add ih
lemma pd (h : TF f) (i) : TF (pd i f) :=
  ⟨cd_pd h.cd i, h.cs.fderiv_apply ℝ _, (tsupport_fderiv_apply_subset ℝ _).trans h.ch⟩
lemma int (h : TF f) : Integrable f := h.cd.continuous.integrable_of_hasCompactSupport h.cs
lemma off (h : TF f) {x} (hx : x ∉ Ch N) : f x = 0 := image_eq_zero_of_notMem_tsupport fun k => hx (h.ch k)
lemma int_pd (h : TF f) (i) : ∫ x, Cal.pd i f x = 0 := by
  simpa [Cal.pd] using integral_mul_fderiv_eq_neg_fderiv_mul_of_integrable (μ := volume) (f := fun _ => (1 : ℝ)) (g := f) (v := Pi.single i 1)
    (by simp) (by simp only [one_mul]; exact (h.pd i).int) (by simpa using h.int) (by simp) fun x _ => (HP.cd h.cd i x).1

/-- Functions that differ by a divergence have the same integral. -/
lemma int_eq (h : TF f) (k : TF g) {G : Fin N → Pt N → ℝ} (hG : ∀ i, TF (G i))
    (e : ∀ x ∈ Ch N, f x = g x + ∑ i, Cal.pd i (G i) x) : ∫ x, f x = ∫ x, g x := by
  have d := sum fun i => (hG i).pd i
  --> d : TF fun x => ∑ i, Cal.pd i (G i) x
  have this (x) : f x = g x + ∑ i, Cal.pd i (G i) x := by
    by_cases hx : x ∈ Ch N
    --> hx : x ∈ Ch N
    · exact e x hx
    --> hx : x ∉ Ch N
    · rw [h.off hx, k.off hx, d.off hx, add_zero]
  simp [this, integral_add k.int d.int, integral_finset_sum _ fun i _ => ((hG i).pd i).int, (hG _).int_pd]
end TF

/-- The integrand of the form of `H - E`. -/
def dens (E : ℝ) (f : Pt N → ℝ) (x : Pt N) : ℝ := 1 / 2 * ∑ i, pd i f x ^ 2 + (potential x - E) * f x ^ 2
lemma TF.dens {f : Pt N → ℝ} (h : TF f) (E) : TF (dens E f) :=
  ((TF.sum fun i => (h.pd i).sq).cmul _).add (h.sq.lmul fun x hx => (potential_cd x hx).sub contDiffAt_const)
lemma TF.dens_shift {f : Pt N → ℝ} (h : TF f) (E E') : ∫ x, Cal.dens E' f x = (∫ x, Cal.dens E f x) + (E - E') * ∫ x, f x ^ 2 := by
  rw [← integral_const_mul, ← integral_add (h.dens E).int (h.sq.cmul _).int]
  --> ⊢ ∫ (x : Pt N), Cal.dens E' f x = ∫ (a : Pt N), Cal.dens E f a + (E - E') * f a ^ 2
  congr 1; ext x; unfold Cal.dens; /-> x : Pt N  ⊢ 1 / 2 * ∑ i, Cal.pd i f x ^ 2 + (potential x - E') * f x ^ 2 = 1 / 2 * ∑ i, Cal.pd i f x ^ 2 + (potential x - E) * f x ^ 2 + (E - E') * f x ^ 2 -/ ring

/-- The local energy of `Δ ^ l * exp (-S)`, if `F` is the gradient of `S`. -/
def localEnergy (l : ℝ) (F : Fin N → Pt N → ℝ) (x : Pt N) : ℝ := trap x + ∑ i, (l * om i x * F i x - F i x ^ 2 / 2 + pd i (F i) x / 2)

/-- The first sum of squares: `H = ½ ∑ Aᵢ† Aᵢ + localEnergy`, with `Aᵢ = ∂ᵢ - l ∑ⱼ 1 / (xᵢ - xⱼ) + Fᵢ`. -/
theorem squares_local {l : ℝ} (hl : l * (l - 1) = repulsion) {F : Fin N → Pt N → ℝ} (hF : ∀ i, ContDiff ℝ ∞ (F i))
    {f : Pt N → ℝ} (h : TF f) (E : ℝ) : ∫ x, dens E f x =
      ∫ x, 1 / 2 * ∑ i, (pd i f x - (l * om i x - F i x) * f x) ^ 2 + (localEnergy l F x - E) * f x ^ 2 := by
  have W (i) (x) (hx : x ∈ Ch N) : ContDiffAt ℝ ∞ (fun x => l * om i x - F i x) x :=
    (contDiffAt_const.mul (om_cd i x hx)).sub (hF i).contDiffAt
  refine (h.dens E).int_eq (((TF.sum fun i => ((h.pd i).sub (h.lmul (W i))).sq).cmul _).add (h.sq.lmul fun x hx => ?_))
    (fun i => ((h.mul' h).mul (W i)).cmul (1 / 2)) fun x hx => ?_
  --> x : Pt N;  hx : x ∈ Ch N  ⊢ ContDiffAt ℝ ∞ (fun x => localEnergy l F x - E) x
  · exact (trap_cd.contDiffAt.add (.sum fun i _ => (((contDiffAt_const.mul (om_cd i x hx)).mul (hF i).contDiffAt).sub
      (((hF i).pow 2).div_const 2).contDiffAt).add ((cd_pd (hF i) i).div_const 2).contDiffAt)).sub contDiffAt_const
  --> x : Pt N;  hx : x ∈ Ch N
  --> ⊢ dens E f x = … + ∑ i, pd i (fun x => 1 / 2 * (f x * f x * (l * om i x - F i x))) x
  · have this (i) : pd i (fun x => f x * f x * (l * om i x - F i x)) x = pd i f x ^ 2 - (pd i f x - (l * om i x - F i x) * f x) ^ 2 +
        f x ^ 2 * (l ^ 2 * om i x ^ 2 - l * ∑ j, (x i - x j)⁻¹ ^ 2 - 2 * (l * om i x * F i x - F i x ^ 2 / 2 + pd i (F i) x / 2)) := by
      rw [(((HP.cd h.cd i x).mul (.cd h.cd i x)).mul (((om_hp hx i).cmul l).sub (.cd (hF i) i x))).2, sum_neg_distrib]; /-> ⊢ (pd i f x * f x + f x * pd i f x) * (l * om i x - F i x) + f x * f x * (l * -∑ x_1, (x i - x x_1)⁻¹ ^ 2 - pd i (F i) x) = … -/ ring
    have e := sum_congr (s₁ := univ) rfl fun i _ => this i
    --> e : ∑ i, pd i (fun x => f x * f x * (l * om i x - F i x)) x = ∑ i, (pd i f x ^ 2 - (pd i f x - (l * om i x - F i x) * f x) ^ 2 + f x ^ 2 * (l ^ 2 * om i x ^ 2 - l * ∑ j, (x i - x j)⁻¹ ^ 2 - 2 * (l * om i x * F i x - F i x ^ 2 / 2 + pd i (F i) x / 2)))
    rw [sum_add_distrib, sum_sub_distrib, ← mul_sum, sum_sub_distrib, sum_sub_distrib, ← mul_sum, ← mul_sum, ← mul_sum, om_sq hx] at e
    --> e : … = ∑ x_1, pd x_1 f x ^ 2 - ∑ x_1, (pd x_1 f x - (l * om x_1 x - F x_1 x) * f x) ^ 2 + f x ^ 2 * (l ^ 2 * pair x - l * ∑ i, ∑ j, (x i - x j)⁻¹ ^ 2 - 2 * ∑ i, …)
    simp only [fun i => ((HP.cd ((h.mul' h).mul (W i)).cd i x).cmul (1 / 2)).2]
    --> ⊢ dens E f x = … + ∑ x_1, 1 / 2 * pd x_1 (fun x => f x * f x * (l * om x_1 x - F x_1 x)) x
    rw [← mul_sum, e, dens, potential_eq, localEnergy, ← hl, pair]; ring

/-- `H ≥ μ` on the orthogonal complement of one function. -/
def Gap (N : ℕ) (μ : ℝ) : Prop := ∃ w : Pt N → ℝ, (∀ x ∈ Ch N, ContDiffAt ℝ ∞ w x) ∧
  ∀ f, TF f → ∫ x, f x * w x = 0 → 0 ≤ ∫ x, dens μ f x

def Ad (l : ℝ) (i : Fin N) (f : Pt N → ℝ) (x : Pt N) : ℝ := pd i f x - l * (om i x * f x)
def form (l E : ℝ) (f : Pt N → ℝ) (x : Pt N) : ℝ := 1 / 2 * ∑ i, Ad l i f x ^ 2 + (trap x - E) * f x ^ 2
def resid (l E : ℝ) (f : Pt N → ℝ) (y : Fin N → Pt N → ℝ) (x : Pt N) : ℝ :=
  (trap x - E) * f x - 1 / 2 * ∑ i, Ad (-l) i (y i) x
def miss (l : ℝ) (f : Pt N → ℝ) (y : Fin N → Pt N → ℝ) (x : Pt N) : ℝ := 1 / 2 * ∑ i, (Ad l i f x - y i x) ^ 2

namespace TF
variable {f : Pt N → ℝ} {y : Fin N → Pt N → ℝ} (h : TF f) (l E : ℝ)
include h
lemma Ad (i) : TF (Ad l i f) := (h.pd i).sub ((h.lmul (om_cd i)).cmul l)
lemma trap : TF fun x => (trap x - E) * f x := h.lmul fun _ _ => (trap_cd.sub contDiff_const).contDiffAt
lemma form : TF (form l E f) := ((TF.sum fun i => (h.Ad l i).sq).cmul _).add (h.sq.trap E)
lemma resid (k : ∀ i, TF (y i)) : TF (resid l E f y) := (h.trap E).sub ((TF.sum fun i => (k i).Ad _ i).cmul _)
lemma miss (k : ∀ i, TF (y i)) : TF (miss l f y) := (TF.sum fun i => ((h.Ad l i).sub (k i)).sq).cmul _
lemma dens_form (hl : l * (l - 1) = repulsion) : ∫ x, Cal.dens E f x = ∫ x, Cal.form l E f x := by
  simpa [localEnergy, Cal.form, Cal.Ad, mul_assoc, (HP.const _ _ 0).2] using
    squares_local hl (F := fun _ _ => 0) (fun _ => contDiff_const) h E
end TF

/-- The second sum of squares: for `ψ = χ + c φ`, where `φ` is the trial state and `y` approximates its gradient,
`H - E` is `1 - t` times `H - μ` acting on `χ`, plus squares, plus a multiple of `c ^ 2`. -/
theorem squares_trial {l : ℝ} {χ φ : Pt N → ℝ} {y : Fin N → Pt N → ℝ} (hχ : TF χ) (hφ : TF φ) (hy : ∀ i, TF (y i))
    {t m E μ low : ℝ} (ht : t ≠ 0) (h0 : m ≠ 0) (hm : m = (1 - t) * μ + t * low - E) (c : ℝ) :
    ∫ x, form l E (fun x => χ x + c * φ x) x = (1 - t) * (∫ x, form l μ χ x) +
      (∫ x, t⁻¹ / 2 * ∑ i, (t * Ad l i χ x + c * (Ad l i φ x - y i x)) ^ 2 + m⁻¹ * (m * χ x + c * resid l E φ y x) ^ 2 +
        t * ((trap x - low) * χ x ^ 2)) +
      c ^ 2 * ((∫ x, form l E φ x) - t⁻¹ * (∫ x, miss l φ y x) - m⁻¹ * ∫ x, resid l E φ y x ^ 2) := by
  have a := (hχ.form l μ).cmul (1 - t)
  --> a : TF fun x => (1 - t) * form l μ χ x
  have b := (((TF.sum fun i => (((hχ.Ad l i).cmul t).add (((hφ.Ad l i).sub (hy i)).cmul c)).sq).cmul (t⁻¹ / 2)).add
    (((hχ.cmul m).add ((hφ.resid l E hy).cmul c)).sq.cmul m⁻¹)).add ((hχ.sq.trap low).cmul t)
  --> b : TF fun x => t⁻¹ / 2 * ∑ i, (t * Ad l i χ x + c * (Ad l i φ x - y i x)) ^ 2 + m⁻¹ * (m * χ x + c * resid l E φ y x) ^ 2 + t * ((trap x - low) * χ x ^ 2)
  have d1 := hφ.form l E; have d2 := (hφ.miss l hy).cmul t⁻¹; have d3 := (hφ.resid l E hy).sq.cmul m⁻¹
  --> d1 : TF (form l E φ);  d2 : TF fun x => t⁻¹ * miss l φ y x
  --> d3 : TF fun x => m⁻¹ * resid l E φ y x ^ 2
  have d := ((d1.sub d2).sub d3).cmul (c ^ 2)
  --> d : TF fun x => c ^ 2 * (form l E φ x - t⁻¹ * miss l φ y x - m⁻¹ * resid l E φ y x ^ 2)
  simp only [← integral_const_mul]
  --> ⊢ … = ((∫ (a : Pt N), (1 - t) * form l μ χ a) + …) + c ^ 2 * (((∫ (x : Pt N), form l E φ x) - ∫ (a : Pt N), t⁻¹ * miss l φ y a) - ∫ (a : Pt N), m⁻¹ * resid l E φ y a ^ 2)
  rw [← integral_sub d1.int d2.int, ← integral_sub (d1.sub d2).int d3.int, ← integral_const_mul, ← integral_add a.int b.int,
    ← integral_add (a.add b).int d.int]
  --> ⊢ … = ∫ (a : Pt N), (1 - t) * form l μ χ a + (t⁻¹ / 2 * ∑ i, (t * Ad l i χ a + c * (Ad l i φ a - y i a)) ^ 2 + m⁻¹ * (m * χ a + c * resid l E φ y a) ^ 2 + t * ((trap a - low) * χ a ^ 2)) + c ^ 2 * (form l E φ a - t⁻¹ * miss l φ y a - m⁻¹ * resid l E φ y a ^ 2)
  refine ((hχ.add (hφ.cmul c)).form l E).int_eq ((a.add b).add d) (fun i => (hχ.mul' (hy i)).cmul c) fun x _ => ?_
  --> x : Pt N;  x✝ : x ∈ Ch N
  --> ⊢ form l E (fun x => χ x + c * φ x) x = (1 - t) * form l μ χ x + (t⁻¹ / 2 * ∑ i, (t * Ad l i χ x + c * (Ad l i φ x - y i x)) ^ 2 + m⁻¹ * (m * χ x + c * resid l E φ y x) ^ 2 + t * ((trap x - low) * χ x ^ 2)) + c ^ 2 * (form l E φ x - t⁻¹ * miss l φ y x - m⁻¹ * resid l E φ y x ^ 2) + ∑ i, pd i (fun x => c * (χ x * y i x)) x
  have this (i) : Ad l i (fun x => χ x + c * φ x) x ^ 2 = (1 - t) * Ad l i χ x ^ 2 + t⁻¹ * (t * Ad l i χ x + c * (Ad l i φ x - y i x)) ^ 2 +
      c ^ 2 * Ad l i φ x ^ 2 - c ^ 2 * t⁻¹ * (Ad l i φ x - y i x) ^ 2 - 2 * c * χ x * Ad (-l) i (y i) x +
      2 * pd i (fun x => c * (χ x * y i x)) x := by
    simp only [Ad, ((HP.cd hχ.cd i x).add ((HP.cd hφ.cd i x).cmul c)).2, (((HP.cd hχ.cd i x).mul (.cd (hy i).cd i x)).cmul c).2]
    --> ⊢ (pd i χ x + c * pd i φ x - l * (om i x * (χ x + c * φ x))) ^ 2 = (1 - t) * (pd i χ x - l * (om i x * χ x)) ^ 2 + t⁻¹ * (t * (pd i χ x - l * (om i x * χ x)) + c * (pd i φ x - l * (om i x * φ x) - y i x)) ^ 2 + c ^ 2 * (pd i φ x - l * (om i x * φ x)) ^ 2 - c ^ 2 * t⁻¹ * (pd i φ x - l * (om i x * φ x) - y i x) ^ 2 - 2 * c * χ x * (pd i (y i) x - -l * (om i x * y i x)) + 2 * (c * (pd i χ x * y i x + χ x * pd i (y i) x))
    field_simp; /-> ⊢ (pd i χ x + c * pd i φ x - l * om i x * (χ x + c * φ x)) ^ 2 * t = t * (1 - t) * (pd i χ x - l * om i x * χ x) ^ 2 + (t * (pd i χ x - l * om i x * χ x) + c * (pd i φ x - l * om i x * φ x - y i x)) ^ 2 + c ^ 2 * t * (pd i φ x - l * om i x * φ x) ^ 2 - c ^ 2 * (pd i φ x - l * om i x * φ x - y i x) ^ 2 - c * χ x * t * 2 * (pd i (y i) x - -(l * om i x * y i x)) + c * t * 2 * … -/ ring
  simp only [form, this, sum_add_distrib, sum_sub_distrib, ← mul_sum, miss, resid]
  obtain rfl : E = (1 - t) * μ + t * low - m := by linarith
  field_simp; ring

/-- A sequence of test functions with limiting norm `n`, value `q` of `H - E`, residual `r` and gradient error `e`. -/
def Trial (N : ℕ) (l E n q r e : ℝ) : Prop := ∃ (φ : ℕ → Pt N → ℝ) (y : ℕ → Fin N → Pt N → ℝ), (∀ k, TF (φ k) ∧ ∀ i, TF (y k i)) ∧
  Tendsto (fun k => ∫ x, φ k x ^ 2) atTop (𝓝 n) ∧ Tendsto (fun k => ∫ x, form l E (φ k) x) atTop (𝓝 q) ∧
  Tendsto (fun k => ∫ x, resid l E (φ k) (y k) x ^ 2) atTop (𝓝 r) ∧ Tendsto (fun k => ∫ x, miss l (φ k) (y k) x) atTop (𝓝 e)

lemma Trial.upper {l E n q r e U : ℝ} (h : Trial N l E n q r e) (hl : l * (l - 1) = repulsion) (hU : q + (E - U) * n < 0) :
    ∃ f : Pt N → ℝ, TF f ∧ ∫ x, dens U f x < 0 := by
  obtain ⟨φ, y, h0, h1, h2, -⟩ := h
  --> φ : ℕ → Pt N → ℝ;  y : ℕ → Fin N → Pt N → ℝ;  h0 : ∀ (k : ℕ), TF (φ k) ∧ ∀ (i : Fin N), TF (y k i)
  --> h1 : Tendsto (fun k => ∫ (x : Pt N), φ k x ^ 2) atTop (𝓝 n)
  --> h2 : Tendsto (fun k => ∫ (x : Pt N), form l E (φ k) x) atTop (𝓝 q)
  obtain ⟨k, hk⟩ := ((h2.add (h1.const_mul _)).eventually_lt_const hU).exists
  --> k : ℕ;  hk : (∫ (x : Pt N), form l E (φ k) x) + (E - U) * ∫ (x : Pt N), φ k x ^ 2 < 0
  exact ⟨φ k, (h0 k).1, by rwa [(h0 k).1.dens_shift E, (h0 k).1.dens_form l E hl]⟩

lemma Trial.lower {l E n q r e t m μ low : ℝ} (h : Trial N l E n q r e) (hl : l * (l - 1) = repulsion) (gap : Gap N μ)
    (hlow : ∀ x : Pt N, low ≤ trap x) (t0 : 0 < t) (t1 : t ≤ 1) (m0 : 0 < m) (hm : m = (1 - t) * μ + t * low - E)
    (hU : q + (E - μ) * n < 0) (hq : 0 < q - t⁻¹ * e - m⁻¹ * r) {f : Pt N → ℝ} (hf : TF f) : 0 ≤ ∫ x, dens E f x := by
  obtain ⟨φ, y, h0, h1, h2, h3, h4⟩ := h
  --> φ : ℕ → Pt N → ℝ;  y : ℕ → Fin N → Pt N → ℝ;  h0 : ∀ (k : ℕ), TF (φ k) ∧ ∀ (i : Fin N), TF (y k i)
  --> h1 : Tendsto (fun k => ∫ (x : Pt N), φ k x ^ 2) atTop (𝓝 n)
  --> h2 : Tendsto (fun k => ∫ (x : Pt N), form l E (φ k) x) atTop (𝓝 q)
  --> h3 : Tendsto (fun k => ∫ (x : Pt N), resid l E (φ k) (y k) x ^ 2) atTop (𝓝 r)
  --> h4 : Tendsto (fun k => ∫ (x : Pt N), miss l (φ k) (y k) x) atTop (𝓝 e)
  obtain ⟨w, hw, gap⟩ := gap
  --> w : Pt N → ℝ;  hw : ∀ x ∈ Ch N, ContDiffAt ℝ ∞ w x
  --> gap : ∀ (f : Pt N → ℝ), TF f → ∫ (x : Pt N), f x * w x = 0 → 0 ≤ ∫ (x : Pt N), dens μ f x
  obtain ⟨k, k1, k2⟩ := (((h2.add (h1.const_mul _)).eventually_lt_const hU).and
    (((h2.sub (h4.const_mul _)).sub (h3.const_mul _)).eventually_const_lt hq)).exists
  --> k : ℕ;  k1 : (∫ (x : Pt N), form l E (φ k) x) + (E - μ) * ∫ (x : Pt N), φ k x ^ 2 < 0
  --> k2 : 0 < ((∫ (x : Pt N), form l E (φ k) x) - t⁻¹ * ∫ (x : Pt N), miss l (φ k) (y k) x) - m⁻¹ * ∫ (x : Pt N), resid l E (φ k) (y k) x ^ 2
  obtain ⟨hφ, hy⟩ := h0 k
  --> hφ : TF (φ k);  hy : ∀ (i : Fin N), TF (y k i)
  have ne : ∫ x, φ k x * w x ≠ 0 := fun z => (gap _ hφ z).not_gt (by rwa [hφ.dens_shift E, hφ.dens_form l E hl])
  set c := (∫ x, f x * w x) / ∫ x, φ k x * w x with hc
  have hχ := hf.sub (hφ.cmul c)
  --> hχ : TF fun x => f x - c * φ k x
  have g := gap _ hχ (by
    --> ⊢ ∫ (x : Pt N), (f x - c * φ k x) * w x = 0
    simp only [sub_mul, mul_assoc]
    --> ⊢ ∫ (x : Pt N), f x * w x - c * (φ k x * w x) = 0
    rw [integral_sub (hf.mul hw).int ((hφ.mul hw).cmul c).int, integral_const_mul, hc, div_mul_cancel₀ _ ne, sub_self])
  --> g : 0 ≤ ∫ (x : Pt N), dens μ (fun x => f x - c * φ k x) x
  have := squares_trial (l := l) hχ hφ hy t0.ne' m0.ne' hm c
  simp only [sub_add_cancel] at this
  rw [hf.dens_form l E hl, this, ← hχ.dens_form l μ hl]
  refine add_nonneg (add_nonneg (mul_nonneg (by linarith) g) (integral_nonneg fun x => ?_)) (by positivity)
  --> x : Pt N
  --> ⊢ 0 x ≤ t⁻¹ / 2 * ∑ i, (t * Ad l i (fun x => f x - c * φ k x) x + c * (Ad l i (φ k) x - y k i x)) ^ 2 + m⁻¹ * (m * (f x - c * φ k x) + c * resid l E (φ k) (y k) x) ^ 2 + t * ((trap x - low) * (f x - c * φ k x) ^ 2)
  have := sub_nonneg.2 (hlow x)
  --> this : 0 ≤ trap x - low
  simp only [Pi.zero_apply]; /-> ⊢ 0 ≤ t⁻¹ / 2 * ∑ i, (t * Ad l i (fun x => f x - c * φ k x) x + c * (Ad l i (φ k) x - y k i x)) ^ 2 + m⁻¹ * (m * (f x - c * φ k x) + c * resid l E (φ k) (y k) x) ^ 2 + t * ((trap x - low) * (f x - c * φ k x) ^ 2) -/ positivity

end Cal
end

/-! ## Cutoffs, and the passage between the chamber and the whole space -/
noncomputable section
namespace Cal
open Finset MeasureTheory Filter Topology
open scoped ContDiff
variable {N : ℕ}

structure Cut (U : Set (Pt N)) (B : Pt N → ℝ) (η : ℕ → Pt N → ℝ) : Prop where
  cd : ∀ k, ContDiff ℝ ∞ (η k)
  sub : ∀ k, tsupport (η k) ⊆ U
  le : ∀ k x, η k x ^ 2 ≤ 1
  der : ∀ i, ∃ C, 0 ≤ C ∧ ∀ k, ∀ x ∈ U, pd i (η k) x ^ 2 ≤ C * B x
  one : ∀ x ∈ U, ∀ᶠ k in atTop, η k x = 1

lemma exists_step : ∃ (θ : ℝ → ℝ) (C : ℝ), ContDiff ℝ ∞ θ ∧ (∀ t ≤ 1, θ t = 0) ∧ (∀ t ≥ 2, θ t = 1) ∧ (∀ t, θ t ^ 2 ≤ 1) ∧
    ∀ t, (t * deriv θ t) ^ 2 ≤ C := by
  have c : ContDiff ℝ ∞ fun t : ℝ => Real.smoothTransition (t - 1) := Real.smoothTransition.contDiff.comp (by fun_prop)
  have h0 (t : ℝ) (h : t ≤ 1) := Real.smoothTransition.zero_of_nonpos (sub_nonpos.2 h)
  --> h0 : ∀ t ≤ 1, (t - 1).smoothTransition = 0
  have h1 (t : ℝ) (h : t ≥ 2) := Real.smoothTransition.one_of_one_le (x := t - 1) (by linarith)
  --> h1 : ∀ t ≥ 2, (t - 1).smoothTransition = 1
  obtain ⟨C, hC⟩ := ((continuous_id.mul (c.continuous_deriv (by simp))).pow 2).bddAbove_range_of_hasCompactSupport
    (.intro (isCompact_Icc (a := 1) (b := 2)) fun t ht => by
      --> t : ℝ;  ht : t ∉ Set.Icc 1 2  ⊢ ((id * deriv fun t => (t - 1).smoothTransition) ^ 2) t = 0
      suffices deriv (fun t : ℝ => Real.smoothTransition (t - 1)) t = 0 by simp [this]
      rcases not_and_or.1 ht with h | h
      --> h : ¬1 ≤ t
      · exact IsLocalMin.deriv_eq_zero (.of_forall fun y => (h0 t (by linarith)).trans_le (Real.smoothTransition.nonneg _))
      --> h : ¬t ≤ 2
      · exact IsLocalMax.deriv_eq_zero (.of_forall fun y => (Real.smoothTransition.le_one _).trans (h1 t (by linarith)).ge))
  --> C : ℝ;  hC : C ∈ upperBounds (Set.range ((id * deriv fun t => (t - 1).smoothTransition) ^ 2))
  exact ⟨_, C, c, h0, h1, fun t => pow_le_one₀ (Real.smoothTransition.nonneg _) (Real.smoothTransition.le_one _), fun t => hC ⟨t, rfl⟩⟩

lemma exists_cut {ι : Type*} [Fintype ι] {ℓ : ι → Pt N → ℝ} {ℓ' : ι → Fin N → ℝ} (h : ∀ m, ContDiff ℝ ∞ (ℓ m))
    (h' : ∀ m i x, HP i x (ℓ m) (ℓ' m i)) : ∃ η, Cut {x | ∀ m, 0 < ℓ m x} (fun x => ∑ m, (ℓ m x)⁻¹ ^ 2) η := by
  classical
  suffices ∀ s : Finset ι, ∃ η, Cut {x | ∀ m ∈ s, 0 < ℓ m x} (fun x => ∑ m ∈ s, (ℓ m x)⁻¹ ^ 2) η by simpa using this univ
  obtain ⟨θ, C, t1, t2, t3, t4, t5⟩ := exists_step
  --> θ : ℝ → ℝ;  C : ℝ;  t1 : ContDiff ℝ ∞ θ;  t2 : ∀ t ≤ 1, θ t = 0;  t3 : ∀ t ≥ 2, θ t = 1
  --> t4 : ∀ (t : ℝ), θ t ^ 2 ≤ 1;  t5 : ∀ (t : ℝ), (t * deriv θ t) ^ 2 ≤ C
  have C0 : 0 ≤ C := (sq_nonneg _).trans (t5 0)
  intro s
  --> s : Finset ι
  induction s using Finset.induction with
  --> ⊢ ∃ η, Cut {x | ∀ m ∈ ∅, 0 < ℓ m x} (fun x => ∑ m ∈ ∅, (ℓ m x)⁻¹ ^ 2) η
  | empty => exact ⟨fun _ _ => 1, fun _ => contDiff_const, by simp, by simp, fun i => ⟨0, by simp [(HP.const _ _ 1).2]⟩, by simp⟩
  | insert a s ha ih =>
    --> a : ι;  ha : a ∉ s;  ih : ∃ η, Cut {x | ∀ m ∈ s, 0 < ℓ m x} (fun x => ∑ m ∈ s, (ℓ m x)⁻¹ ^ 2) η
    --> ⊢ ∃ η, Cut {x | ∀ m ∈ insert a s, 0 < ℓ m x} (fun x => ∑ m ∈ insert a s, (ℓ m x)⁻¹ ^ 2) η
    obtain ⟨η, c⟩ := ih
    --> η : ℕ → Pt N → ℝ;  c : Cut {x | ∀ m ∈ s, 0 < ℓ m x} (fun x => ∑ m ∈ s, (ℓ m x)⁻¹ ^ 2) η
    refine ⟨fun k x => θ (k * ℓ a x) * η k x, fun k => (t1.comp (contDiff_const.mul (h a))).mul (c.cd k), fun k x hx => ?_,
      fun k x => by rw [mul_pow]; exact mul_le_one₀ (t4 _) (sq_nonneg _) (c.le k x), fun i => ?_, fun x hx => ?_⟩
    --> k : ℕ;  x : Pt N;  hx : x ∈ tsupport fun x => θ (↑k * ℓ a x) * η k x
    --> ⊢ x ∈ {x | ∀ m ∈ insert a s, 0 < ℓ m x}
    · have : 1 ≤ k * ℓ a x := closure_minimal (s := Function.support fun x => θ (k * ℓ a x)) (t := {x | 1 ≤ k * ℓ a x}) (fun y hy => le_of_not_ge fun e => hy (t2 _ e))
        (isClosed_le continuous_const (continuous_const.mul (h a).continuous)) (tsupport_mul_subset_left hx)
      exact (forall_mem_insert _ _ _).2 ⟨pos_of_mul_pos_right (one_pos.trans_le this) k.cast_nonneg, c.sub k (tsupport_mul_subset_right hx)⟩
    --> i : Fin N
    --> ⊢ ∃ C, 0 ≤ C ∧ ∀ (k : ℕ), ∀ x ∈ {x | ∀ m ∈ insert a s, 0 < ℓ m x}, pd i (fun x => θ (↑k * ℓ a x) * η k x) x ^ 2 ≤ C * ∑ m ∈ insert a s, (ℓ m x)⁻¹ ^ 2
    · obtain ⟨D, D0, hD⟩ := c.der i
      --> D : ℝ;  D0 : 0 ≤ D
      --> hD : ∀ (k : ℕ), ∀ x ∈ {x | ∀ m ∈ s, 0 < ℓ m x}, pd i (η k) x ^ 2 ≤ D * ∑ m ∈ s, (ℓ m x)⁻¹ ^ 2
      refine ⟨2 * (C * ℓ' a i ^ 2) + 2 * D, by positivity, fun k x hx => ?_⟩
      --> k : ℕ;  x : Pt N;  hx : x ∈ {x | ∀ m ∈ insert a s, 0 < ℓ m x}
      --> ⊢ … ≤ (2 * (C * ℓ' a i ^ 2) + 2 * D) * ∑ m ∈ insert a s, (ℓ m x)⁻¹ ^ 2
      obtain ⟨x1, x2⟩ := (forall_mem_insert _ _ _).1 hx
      --> x1 : 0 < ℓ a x;  x2 : ∀ x_1 ∈ s, 0 < ℓ x_1 x
      rw [((((h' a i x).cmul k).comp (t1.differentiable (by simp) _).hasDerivAt).mul (.cd (c.cd k) i x)).2, sum_insert ha]
      --> ⊢ (deriv θ (↑k * ℓ a x) * (↑k * ℓ' a i) * η k x + θ (↑k * ℓ a x) * pd i (η k) x) ^ 2 ≤ (2 * (C * ℓ' a i ^ 2) + 2 * D) * ((ℓ a x)⁻¹ ^ 2 + ∑ x_1 ∈ s, (ℓ x_1 x)⁻¹ ^ 2)
      have e1 : (deriv θ (k * ℓ a x) * (k * ℓ' a i) * η k x) ^ 2 ≤ C * 1 * (ℓ' a i ^ 2 * (ℓ a x)⁻¹ ^ 2) := by
        refine le_of_eq_of_le (by field_simp) (mul_le_mul_of_nonneg_right
          (mul_le_mul (t5 (k * ℓ a x)) (c.le k x) (sq_nonneg _) C0) (by positivity))
      have e2 := mul_le_mul (t4 (k * ℓ a x)) (hD k x x2) (sq_nonneg _) zero_le_one
      --> e2 : θ (↑k * ℓ a x) ^ 2 * pd i (η k) x ^ 2 ≤ 1 * (D * ∑ m ∈ s, (ℓ m x)⁻¹ ^ 2)
      have : 0 ≤ C * ℓ' a i ^ 2 * (∑ m ∈ s, (ℓ m x)⁻¹ ^ 2) + D * (ℓ a x)⁻¹ ^ 2 := by positivity
      refine add_sq_le.trans (by linarith)
    --> x : Pt N;  hx : x ∈ {x | ∀ m ∈ insert a s, 0 < ℓ m x}
    --> ⊢ ∀ᶠ (k : ℕ) in atTop, θ (↑k * ℓ a x) * η k x = 1
    · obtain ⟨x1, x2⟩ := (forall_mem_insert _ _ _).1 hx
      --> x1 : 0 < ℓ a x;  x2 : ∀ x_1 ∈ s, 0 < ℓ x_1 x
      filter_upwards [c.one x x2, (tendsto_natCast_atTop_atTop.atTop_mul_const x1).eventually_ge_atTop 2] with k k1 k2
      --> k : ℕ;  k1 : η k x = 1;  k2 : 2 ≤ ↑k * ℓ a x
      rw [k1, t3 _ k2, one_mul]

lemma Cut.flat {U B} {η : ℕ → Pt N → ℝ} (c : Cut U B η) {k x} (h : η k x = 1) (i) : pd i (η k) x = 0 := by
  have : IsLocalMax (η k) x := .of_forall fun y => by have := c.le k y; simp only [h]; /-> y : Pt N;  this : η k y ^ 2 ≤ 1  ⊢ η k y ≤ 1 -/ nlinarith
  simp [pd, this.fderiv_eq_zero]

lemma tendsto_of_eventually {U : Set (Pt N)} (hU : IsOpen U) {F : ℕ → Pt N → ℝ} {G b : Pt N → ℝ} (hF : ∀ k, TF (F k))
    (h0 : ∀ k, ∀ x ∉ U, F k x = 0) (hb : IntegrableOn b U) (h1 : ∀ k, ∀ x ∈ U, |F k x| ≤ b x)
    (h2 : ∀ x ∈ U, ∀ᶠ k in atTop, F k x = G x) : Tendsto (fun k => ∫ x, F k x) atTop (𝓝 (∫ x in U, G x)) := by
  refine .congr (fun k => setIntegral_eq_integral_of_forall_compl_eq_zero (h0 k)) ?_
  --> ⊢ Tendsto (fun k => ∫ (x : Pt N) in U, F k x ∂volume) atTop (𝓝 (∫ (x : Pt N) in U, G x))
  exact tendsto_integral_of_dominated_convergence b (fun k => (hF k).cd.continuous.aestronglyMeasurable) hb
    (fun k => ae_restrict_of_forall_mem hU.measurableSet (h1 k))
    (ae_restrict_of_forall_mem hU.measurableSet fun x hx => tendsto_nhds_of_eventually_eq (h2 x hx))

def pm (σ : Equiv.Perm (Fin N)) : Pt N ≃L[ℝ] Pt N := (LinearEquiv.funCongrLeft ℝ ℝ σ).toContinuousLinearEquiv
lemma pm_apply (σ : Equiv.Perm (Fin N)) (x : Pt N) : pm σ x = x ∘ σ := rfl

lemma perm_unique {x : Pt N} {σ τ : Equiv.Perm (Fin N)} (h : x ∘ σ ∈ Ch N) (k : x ∘ τ ∈ Ch N) : σ = τ :=
  Equiv.ext fun i => ((Equiv.injective_comp σ x).1 (StrictMono.injective h))
    (congrFun (Tuple.unique_monotone (StrictMono.monotone h) (StrictMono.monotone k)) i)

lemma integral_symm {F : Pt N → ℝ} (hF : Integrable F) (hs : ∀ (σ : Equiv.Perm (Fin N)) x, F (x ∘ σ) = F x) :
    ∫ x, F x = N.factorial * ∫ x in Ch N, F x := by
  have inj : ∀ᵐ x : Pt N, ∀ i j, x i = x j → i = j := ae_all_iff.2 fun i => ae_all_iff.2 fun j => by
    --> i j : Fin N  ⊢ ∀ᵐ (a : Pt N), a i = a j → i = j
    by_cases h : i = j
    --> h : i = j
    · simp [h]
    --> h : ¬i = j
    refine measure_mono_null (fun x hx => ?_) (Measure.addHaar_submodule volume
      (LinearMap.eqLocus (LinearMap.proj i : Pt N →ₗ[ℝ] ℝ) (LinearMap.proj j)) fun e => ?_)
    --> x : Pt N;  hx : x ∈ {x | (fun a => a i = a j → i = j) x}ᶜ
    --> ⊢ x ∈ ↑((LinearMap.proj i).eqLocus (LinearMap.proj j))
    · simpa [h] using hx
    --> e : (LinearMap.proj i).eqLocus (LinearMap.proj j) = ⊤  ⊢ False
    · simpa [Ne.symm h] using Submodule.eq_top_iff'.1 e (Pi.single i 1)
  have mp (σ : Equiv.Perm (Fin N)) : MeasurePreserving (fun x : Pt N => x ∘ σ) :=
    (volume_measurePreserving_piCongrLeft (fun _ => ℝ) σ).symm
  have : F =ᵐ[volume] fun x => ∑ σ : Equiv.Perm (Fin N), (Ch N).indicator F (x ∘ σ) := inj.mono fun x hx => by
    --> x : Pt N;  hx : ∀ (i j : Fin N), x i = x j → i = j
    --> ⊢ F x = (fun x => ∑ σ, (Ch N).indicator F (x ∘ ⇑σ)) x
    have m : x ∘ Tuple.sort x ∈ Ch N := (Tuple.monotone_sort x).strictMono_of_injective (Function.Injective.comp hx (Equiv.injective _))
    beta_reduce
    --> ⊢ F x = ∑ σ, (Ch N).indicator F (x ∘ ⇑σ)
    rw [Fintype.sum_eq_single (Tuple.sort x) fun σ h => Set.indicator_of_notMem (fun k => h (perm_unique k m)) _,
      Set.indicator_of_mem m, hs]
  rw [integral_congr_ae this, integral_finset_sum]
  --> ⊢ ∑ i, ∫ (a : Pt N), (Ch N).indicator F (a ∘ ⇑i) = ↑N.factorial * ∫ (x : Pt N) in Ch N, F x
  · simp [fun σ => (mp σ).integral_comp (pm σ).toHomeomorph.measurableEmbedding ((Ch N).indicator F),
      integral_indicator Ch_open.measurableSet, Fintype.card_perm]
  --> ⊢ ∀ i ∈ univ, Integrable (fun a => (Ch N).indicator F (a ∘ ⇑i)) volume
  · exact fun σ _ => (mp σ).integrable_comp_of_integrable (hF.indicator Ch_open.measurableSet)

lemma state_facts {ψ : Pt N → ℝ} (cd : ContDiff ℝ ∞ ψ) (cs : HasCompactSupport ψ) :
    Integrable (fun x => ψ x ^ 2) ∧ Integrable fun x => ∑ i, pd i ψ x ^ 2 := by
  have k {f : Pt N → ℝ} (cd : ContDiff ℝ ∞ f) (cs : HasCompactSupport f) : Integrable fun x => f x ^ 2 := by
    simp only [sq]; /-> ⊢ Integrable (fun x => f x * f x) volume -/ exact (cd.mul cd).continuous.integrable_of_hasCompactSupport cs.mul_left
  exact ⟨k cd cs, integrable_finset_sum _ fun i _ => k (cd_pd cd i) (cs.fderiv_apply ℝ _)⟩

lemma state_energy {ψ : Pt N → ℝ} (h : IsState N ψ) (E : ℝ) :
    kinetic ψ + (∫ x, potential x * ψ x ^ 2) - E = N.factorial * ∫ x in Ch N, dens E ψ x := by
  obtain ⟨cd, cs, sy, no, po⟩ := h
  --> cd : ContDiff ℝ ∞ ψ;  cs : HasCompactSupport ψ
  --> sy : ∀ (i j : Fin N) (x : Fin N → ℝ), ψ (x ∘ ⇑(Equiv.swap i j)) = ψ x
  --> no : ∫ (x : Fin N → ℝ), ψ x ^ 2 = 1;  po : Integrable (fun x => potential x * ψ x ^ 2) volume
  obtain ⟨i1, i2⟩ := state_facts cd cs
  --> i1 : Integrable (fun x => ψ x ^ 2) volume;  i2 : Integrable (fun x => ∑ i, pd i ψ x ^ 2) volume
  have sy (σ : Equiv.Perm (Fin N)) : ∀ x, ψ (x ∘ σ) = ψ x := by
    induction σ using Equiv.Perm.swap_induction_on with
    --> ⊢ ∀ (x : Fin N → ℝ), ψ (x ∘ ⇑1) = ψ x
    | one => simp
    --> f : Equiv.Perm (Fin N);  a b : Fin N;  a✝ : a ≠ b;  ih : ∀ (x : Fin N → ℝ), ψ (x ∘ ⇑f) = ψ x
    --> ⊢ ∀ (x : Fin N → ℝ), ψ (x ∘ ⇑(Equiv.swap a b * f)) = ψ x
    | swap_mul f a b _ ih => intro x; /-> x : Fin N → ℝ -/ rw [Equiv.Perm.coe_mul, ← Function.comp_assoc, ih, sy]
  have i3 : Integrable fun x => (potential x - E) * ψ x ^ 2 := by simp only [sub_mul]; /-> ⊢ Integrable (fun x => potential x * ψ x ^ 2 - E * ψ x ^ 2) volume -/ exact po.sub (i1.const_mul E)
  rw [← integral_symm (F := dens E ψ) ((i2.const_mul _).add i3)]
  --> ⊢ (kinetic ψ + ∫ (x : Fin N → ℝ), potential x * ψ x ^ 2) - E = ∫ (x : Pt N), dens E ψ x
  · unfold dens
    --> ⊢ … = ∫ (x : Pt N), 1 / 2 * ∑ i, pd i ψ x ^ 2 + (potential x - E) * ψ x ^ 2
    rw [integral_add (i2.const_mul _) i3]
    --> ⊢ … = (∫ (a : Pt N), 1 / 2 * ∑ i, pd i ψ a ^ 2) + ∫ (a : Pt N), (potential a - E) * ψ a ^ 2
    simp only [sub_mul, integral_sub po (i1.const_mul E), integral_const_mul, no, kinetic, pd]; /-> ⊢ ((1 / 2 * ∫ (x : Fin N → ℝ), ∑ i, (fderiv ℝ ψ x) (Pi.single i 1) ^ 2) + …) - E = (1 / 2 * ∫ (a : Pt N), ∑ i, (fderiv ℝ ψ a) (Pi.single i 1) ^ 2) + ((∫ (x : Fin N → ℝ), potential x * ψ x ^ 2) - E * 1) -/ ring
  --> ⊢ ∀ (σ : Equiv.Perm (Fin N)) (x : Fin N → ℝ), dens E ψ (x ∘ ⇑σ) = dens E ψ x
  · intro σ x
    --> σ : Equiv.Perm (Fin N);  x : Fin N → ℝ
    have this (i) : pd i ψ (x ∘ σ) = pd (σ i) ψ x := by
      have := (pm σ).comp_right_fderiv (f := ψ) (x := x)
      --> this : fderiv ℝ (ψ ∘ ⇑(pm σ)) x = fderiv ℝ ψ ((pm σ) x) ∘SL ↑(pm σ)
      rw [show ψ ∘ pm σ = ψ from funext (sy σ)] at this
      --> this : fderiv ℝ ψ x = fderiv ℝ ψ ((pm σ) x) ∘SL ↑(pm σ)
      rw [pd, pd, this]
      --> ⊢ (fderiv ℝ ψ (x ∘ ⇑σ)) (Pi.single i 1) = (fderiv ℝ ψ ((pm σ) x) ∘SL ↑(pm σ)) (Pi.single (σ i) 1)
      exact congrArg (fderiv ℝ ψ (x ∘ σ)) (funext fun j => by simp [pm_apply, Pi.single_apply])
    simp only [dens, this, sy, Equiv.sum_comp σ fun i => pd i ψ x ^ 2, potential_eq]
    --> ⊢ 1 / 2 * ∑ i, pd i ψ x ^ 2 + (trap (x ∘ ⇑σ) + repulsion / 2 * pair (x ∘ ⇑σ) - E) * ψ x ^ 2 = 1 / 2 * ∑ i, pd i ψ x ^ 2 + (trap x + repulsion / 2 * pair x - E) * ψ x ^ 2
    congr 4
    --> ⊢ trap (x ∘ ⇑σ) = trap x
    · exact Equiv.sum_comp σ fun i => quartic * x i ^ 4 + quadratic * x i ^ 2
    --> ⊢ repulsion / 2 * pair (x ∘ ⇑σ) = repulsion / 2 * pair x
    · exact congrArg _ (Fintype.sum_equiv σ _ _ fun i => Fintype.sum_equiv σ _ _ fun j => rfl)

theorem claim_of_chamber {E : ℝ} (hg : 0 < repulsion) (H : ∀ f : Pt bosons → ℝ, TF f → 0 ≤ ∫ x, dens E f x) : Claim E := by
  unfold Claim
  --> ⊢ ∀ (ψ : (Fin bosons → ℝ) → ℝ), IsState bosons ψ → E ≤ kinetic ψ + ∫ (x : Fin bosons → ℝ), potential x * ψ x ^ 2
  generalize bosons = N at *
  --> N : ℕ;  H : ∀ (f : Pt N → ℝ), TF f → 0 ≤ ∫ (x : Pt N), dens E f x
  --> ⊢ ∀ (ψ : (Fin N → ℝ) → ℝ), IsState N ψ → E ≤ kinetic ψ + ∫ (x : Fin N → ℝ), potential x * ψ x ^ 2
  intro ψ h
  --> ψ : (Fin N → ℝ) → ℝ;  h : IsState N ψ
  suffices 0 ≤ ∫ x in Ch N, dens E ψ x from sub_nonneg.1 (by rw [state_energy h]; /-> this : 0 ≤ ∫ (x : Pt N) in Ch N, dens E ψ x  ⊢ 0 ≤ ↑N.factorial * ∫ (x : Pt N) in Ch N, dens E ψ x -/ positivity)
  obtain ⟨cd, cs, -, -, po⟩ := h
  --> cd : ContDiff ℝ ∞ ψ;  cs : HasCompactSupport ψ
  --> po : Integrable (fun x => potential x * ψ x ^ 2) volume
  obtain ⟨i1, i2⟩ := state_facts cd cs
  --> i1 : Integrable (fun x => ψ x ^ 2) volume;  i2 : Integrable (fun x => ∑ i, pd i ψ x ^ 2) volume
  obtain ⟨η, c⟩ := exists_cut (N := N) wall_cd wall_hp
  --> η : ℕ → Pt N → ℝ
  --> c : Cut {x | ∀ (m : Fin N × Fin N), 0 < wall m x} (fun x => ∑ m, (wall m x)⁻¹ ^ 2) η
  rw [← Ch_eq] at c
  --> c : Cut (Ch N) (fun x => ∑ m, (wall m x)⁻¹ ^ 2) η
  choose C C0 hC using c.der
  --> C : Fin N → ℝ;  C0 : ∀ (i : Fin N), 0 ≤ C i
  --> hC : ∀ (i : Fin N) (k : ℕ), ∀ x ∈ Ch N, pd i (η k) x ^ 2 ≤ C i * ∑ m, (wall m x)⁻¹ ^ 2
  have tf (k) : TF fun x => η k x * ψ x := ⟨(c.cd k).mul cd, cs.mul_left, tsupport_mul_subset_left.trans (c.sub k)⟩
  have i3 : Integrable fun x => pair x * ψ x ^ 2 :=
    ((po.sub (((trap_cd.mul cd).mul cd).continuous.integrable_of_hasCompactSupport cs.mul_left)).const_mul (2 / repulsion)).congr
      (.of_forall fun x => by simp only [Pi.sub_apply, potential_eq]; field_simp; /-> x : Fin N → ℝ  ⊢ ψ x ^ 2 * (2 * trap x + repulsion * pair x - 2 * trap x) = repulsion * pair x * ψ x ^ 2 -/ ring)
  refine ge_of_tendsto' (tendsto_of_eventually Ch_open (fun k => (tf k).dens E) (fun k x => ((tf k).dens E).off)
    ((i2.add ((i3.add (i1.const_mul (N * N))).const_mul (∑ i, C i))).add (po.sub (i1.const_mul E)).abs).integrableOn (fun k x hx => ?_) fun x hx => ?_)
    fun k => H _ (tf k)
  --> k : ℕ;  x : Pt N;  hx : x ∈ Ch N
  --> ⊢ |dens E (fun x => η k x * ψ x) x| ≤ (((fun x => ∑ i, pd i ψ x ^ 2) + fun x => (∑ i, C i) * ((fun x => pair x * ψ x ^ 2) + fun x => ↑N * ↑N * ψ x ^ 2) x) + fun a => |((fun x => potential x * ψ x ^ 2) - fun x => E * ψ x ^ 2) a|) x
  · have B : ∑ m, (wall m x)⁻¹ ^ 2 ≤ pair x + N * N :=
      (sum_le_sum (g := fun m => (x m.1 - x m.2)⁻¹ ^ 2 + 1) fun m _ => by
        --> m : Fin N × Fin N;  x✝ : m ∈ univ  ⊢ (wall m x)⁻¹ ^ 2 ≤ (x m.1 - x m.2)⁻¹ ^ 2 + 1
        unfold wall; split_ifs
        --> h✝ : m.1 < m.2  ⊢ (x m.2 - x m.1)⁻¹ ^ 2 ≤ (x m.1 - x m.2)⁻¹ ^ 2 + 1
        · simp only [← neg_sub (x m.1), inv_neg, neg_sq]; /-> ⊢ (x m.1 - x m.2)⁻¹ ^ 2 ≤ (x m.1 - x m.2)⁻¹ ^ 2 + 1 -/ linarith
        --> h✝ : ¬m.1 < m.2  ⊢ 1⁻¹ ^ 2 ≤ (x m.1 - x m.2)⁻¹ ^ 2 + 1
        · simp [sq_nonneg]).trans (by simp [sum_add_distrib, Fintype.sum_prod_type, pair])
    have this (i) : 1 / 2 * pd i (fun x => η k x * ψ x) x ^ 2 ≤ pd i ψ x ^ 2 + C i * (pair x * ψ x ^ 2 + N * N * ψ x ^ 2) := by
      rw [((HP.cd (c.cd k) i x).mul (.cd cd i x)).2]
      --> ⊢ 1 / 2 * (pd i (η k) x * ψ x + η k x * pd i ψ x) ^ 2 ≤ …
      have := mul_le_mul_of_nonneg_right ((hC i k x hx).trans (mul_le_mul_of_nonneg_left B (C0 i))) (sq_nonneg (ψ x))
      --> this : pd i (η k) x ^ 2 * ψ x ^ 2 ≤ C i * (pair x + ↑N * ↑N) * ψ x ^ 2
      have := mul_le_mul_of_nonneg_right (c.le k x) (sq_nonneg (pd i ψ x))
      --> this : η k x ^ 2 * pd i ψ x ^ 2 ≤ 1 * pd i ψ x ^ 2
      linarith [sq_nonneg (pd i (η k) x * ψ x - η k x * pd i ψ x)]
    refine (abs_add_le _ _).trans (add_le_add ?_ ?_)
    --> ⊢ |1 / 2 * ∑ i, pd i (fun x => η k x * ψ x) x ^ 2| ≤ … x
    · rw [abs_of_nonneg (by positivity), mul_sum]
      --> ⊢ ∑ i, 1 / 2 * pd i (fun x => η k x * ψ x) x ^ 2 ≤ …
      exact (sum_le_sum fun i _ => this i).trans (by simp [sum_add_distrib, sum_mul])
    --> ⊢ |(potential x - E) * (fun x => η k x * ψ x) x ^ 2| ≤ (fun a => …) x
    · simp only [Pi.sub_apply, ← sub_mul, abs_mul, abs_sq, mul_pow]
      --> ⊢ |potential x - E| * (η k x ^ 2 * ψ x ^ 2) ≤ |potential x - E| * ψ x ^ 2
      gcongr; /-> ⊢ η k x ^ 2 * ψ x ^ 2 ≤ ψ x ^ 2 -/ exact mul_le_of_le_one_left (sq_nonneg _) (c.le k x)
  --> x : Pt N;  hx : x ∈ Ch N  ⊢ ∀ᶠ (k : ℕ) in atTop, dens E (fun x => η k x * ψ x) x = dens E ψ x
  · exact (c.one x hx).mono fun k hk => by simp [dens, fun i => ((HP.cd (c.cd k) i x).mul (.cd cd i x)).2, hk, c.flat hk]

theorem not_claim {U : ℝ} {f : Pt bosons → ℝ} (hf : TF f) (h : ∫ x, dens U f x < 0) : ¬Claim U := by
  unfold Claim
  --> ⊢ ¬∀ (ψ : (Fin bosons → ℝ) → ℝ), IsState bosons ψ → U ≤ kinetic ψ + ∫ (x : Fin bosons → ℝ), potential x * ψ x ^ 2
  generalize bosons = N at *
  --> N : ℕ;  f : Pt N → ℝ;  h : ∫ (x : Pt N), dens U f x < 0
  --> ⊢ ¬∀ (ψ : (Fin N → ℝ) → ℝ), IsState N ψ → U ≤ kinetic ψ + ∫ (x : Fin N → ℝ), potential x * ψ x ^ 2
  have sym {f : Pt N → ℝ} (hf : TF f) : ContDiff ℝ ∞ (fun x : Pt N => ∑ σ : Equiv.Perm (Fin N), f (x ∘ σ)) ∧
      HasCompactSupport fun x : Pt N => ∑ σ : Equiv.Perm (Fin N), f (x ∘ σ) :=
    ⟨.sum fun σ _ => hf.cd.comp (pm σ).contDiff, by
      --> hf✝ : TF f✝;  h : ∫ (x : Pt N), dens U f✝ x < 0  ⊢ HasCompactSupport fun x => ∑ σ, f (x ∘ ⇑σ)
      rw [← sum_fn]; /-> ⊢ HasCompactSupport (∑ c, fun x => f (x ∘ ⇑c)) -/ exact sum_induction _ HasCompactSupport (fun _ _ => .add) .zero fun σ _ => hf.cs.comp_homeomorph (pm σ).toHomeomorph⟩
  obtain ⟨cd, cs⟩ := sym hf
  --> cd : ContDiff ℝ ∞ fun x => ∑ σ, f (x ∘ ⇑σ);  cs : HasCompactSupport fun x => ∑ σ, f (x ∘ ⇑σ)
  set g := fun x : Pt N => ∑ σ : Equiv.Perm (Fin N), f (x ∘ σ) with hg
  have on (x) (hx : x ∈ Ch N) : g x = f x := Fintype.sum_eq_single (1 : Equiv.Perm (Fin N)) fun σ k => hf.off fun e => k (perm_unique e hx)
  have pos : 0 < ∫ x, g x ^ 2 := by
    obtain ⟨x, hx⟩ : ∃ x, f x ≠ 0 := by
      by_contra! k
      --> k : ∀ (x : Pt N), f x = 0  ⊢ False
      simp [funext k, dens, pd] at h
    exact integral_pos_of_integrable_nonneg_nonzero (x := x) (cd.continuous.pow 2) (state_facts cd cs).1 (fun _ => sq_nonneg _)
      (by simpa [on x (hf.ch (subset_tsupport f hx))])
  obtain ⟨c, hc⟩ : ∃ c : ℝ, c ^ 2 = (∫ x, g x ^ 2)⁻¹ := ⟨_, Real.sq_sqrt (by positivity)⟩
  have st : IsState N fun x => c * g x := by
    refine ⟨contDiff_const.mul cd, cs.mul_left, fun i j x => congrArg _ ?_, ?_, ?_⟩
    --> i j : Fin N;  x : Fin N → ℝ  ⊢ g (x ∘ ⇑(Equiv.swap i j)) = g x
    · exact Fintype.sum_equiv (Equiv.mulLeft (Equiv.swap i j)) _ _ fun σ => rfl
    --> ⊢ ∫ (x : Fin N → ℝ), (fun x => c * g x) x ^ 2 = 1
    · simp only [mul_pow, integral_const_mul, hc, inv_mul_cancel₀ pos.ne']
    --> ⊢ Integrable (fun x => potential x * (fun x => c * g x) x ^ 2) volume
    · refine ((((sym (hf.lmul potential_cd)).1.mul cd).continuous.integrable_of_hasCompactSupport cs.mul_left).const_mul (c ^ 2)).congr
        (.of_forall fun x => ?_)
      --> x : Pt N  ⊢ (fun x => c ^ 2 * ((∑ σ, potential (x ∘ ⇑σ) * f (x ∘ ⇑σ)) * g x)) x = … x
      have (σ : Equiv.Perm (Fin N)) : potential (x ∘ σ) = potential x := by
        simp only [potential_eq]; congr 1
        --> ⊢ trap (x ∘ ⇑σ) = trap x
        · exact Equiv.sum_comp σ fun i => quartic * x i ^ 4 + quadratic * x i ^ 2
        --> ⊢ repulsion / 2 * pair (x ∘ ⇑σ) = repulsion / 2 * pair x
        · exact congrArg _ (Fintype.sum_equiv σ _ _ fun i => Fintype.sum_equiv σ _ _ fun j => rfl)
      simp only [this, ← mul_sum, hg]; /-> ⊢ c ^ 2 * ((potential x * ∑ i, f (x ∘ ⇑i)) * ∑ i, f (x ∘ ⇑i)) = potential x * (c * ∑ i, f (x ∘ ⇑i)) ^ 2 -/ ring
  intro H
  --> H : ∀ (ψ : (Fin N → ℝ) → ℝ), IsState N ψ → U ≤ kinetic ψ + ∫ (x : Fin N → ℝ), potential x * ψ x ^ 2
  --> ⊢ False
  have e := state_energy st U
  --> e : ((kinetic fun x => c * g x) + ∫ (x : Fin N → ℝ), potential x * (c * g x) ^ 2) - U = ↑N.factorial * ∫ (x : Pt N) in Ch N, dens U (fun x => c * g x) x
  rw [setIntegral_congr_fun (g := fun x => c ^ 2 * dens U f x) Ch_open.measurableSet, integral_const_mul,
    setIntegral_eq_integral_of_forall_compl_eq_zero fun x => (hf.dens U).off, hc] at e
  --> e : … = ↑N.factorial * ((∫ (x : Pt N), g x ^ 2)⁻¹ * ∫ (x : Pt N), dens U f x ∂volume)
  · have := mul_neg_of_pos_of_neg (Nat.cast_pos.2 N.factorial_pos) (mul_neg_of_pos_of_neg (inv_pos.2 pos) h)
    --> this : ↑N.factorial * ((∫ (x : Pt N), g x ^ 2)⁻¹ * ∫ (x : Pt N), dens U f x) < 0
    linarith [H _ st]
  --> ⊢ Set.EqOn (dens U fun x => c * g x) (fun x => c ^ 2 * dens U f x) (Ch N)
  · intro x hx
    --> x : Pt N;  hx : x ∈ Ch N  ⊢ dens U (fun x => c * g x) x = (fun x => c ^ 2 * dens U f x) x
    simp only [dens, fun i => ((HP.cd cd i x).cmul c).2, pd_congr Ch_open on hx, on x hx, mul_pow, ← mul_sum]; /-> ⊢ 1 / 2 * (c ^ 2 * ∑ i, pd i f x ^ 2) + (potential x - U) * (c ^ 2 * f x ^ 2) = c ^ 2 * (1 / 2 * ∑ i, pd i f x ^ 2 + (potential x - U) * f x ^ 2) -/ ring

end Cal
end

/-! ## Poincaré's inequality as a sum of squares, with Knothe's triangular vector field -/
noncomputable section
namespace Cal
open Finset MeasureTheory Filter Topology Function
open scoped ContDiff
variable {N : ℕ}

lemma param_deriv {G : Pt N × ℝ → ℝ} (h : ContDiff ℝ ∞ G) (a b : ℝ) (x : Pt N) :
    DifferentiableAt ℝ (fun x => ∫ t in a..b, G (x, t)) x ∧
      ∀ v, fderiv ℝ (fun x => ∫ t in a..b, G (x, t)) x v = ∫ t in a..b, fderiv ℝ G (x, t) (v, 0) := by
  have c0 := h.continuous
  --> c0 : Continuous G
  have c : Continuous fun z => (fderiv ℝ G z).comp (ContinuousLinearMap.inl ℝ (Pt N) ℝ) :=
    (h.continuous_fderiv (by simp)).clm_comp continuous_const
  have c1 := c.comp (Continuous.prodMk_right (Y := ℝ) x)
  --> c1 : Continuous ((fun z => fderiv ℝ G z ∘SL ContinuousLinearMap.inl ℝ (Pt N) ℝ) ∘ fun y => (x, y))
  obtain ⟨M, hM⟩ := ((isCompact_closedBall x 1).prod (isCompact_uIcc (a := a) (b := b))).exists_bound_of_continuousOn c.continuousOn
  --> M : ℝ
  --> hM : ∀ x_1 ∈ Metric.closedBall x 1 ×ˢ Set.uIcc a b, ‖fderiv ℝ G x_1 ∘SL ContinuousLinearMap.inl ℝ (Pt N) ℝ‖ ≤ M
  have := intervalIntegral.hasFDerivAt_integral_of_dominated_of_fderiv_le (μ := volume) (a := a) (b := b) (F := fun x t => G (x, t))
    (F' := fun x t => (fderiv ℝ G (x, t)).comp (ContinuousLinearMap.inl ℝ (Pt N) ℝ)) (bound := fun _ => M)
    (Metric.closedBall_mem_nhds x one_pos) (.of_forall fun x => by fun_prop) (Continuous.intervalIntegrable (by fun_prop) _ _)
    c1.aestronglyMeasurable (.of_forall fun t ht y hy => hM (y, t) ⟨hy, Set.uIoc_subset_uIcc ht⟩) intervalIntegrable_const
    (.of_forall fun t _ y _ => (h.differentiable (by simp) _).hasFDerivAt.comp y (hasFDerivAt_prodMk_left y t))
  --> this : HasFDerivAt (fun x => ∫ (t : ℝ) in a..b, G (x, t)) (∫ (t : ℝ) in a..b, fderiv ℝ G (x, t) ∘SL ContinuousLinearMap.inl ℝ (Pt N) ℝ) x
  exact ⟨this.differentiableAt, fun v => by rw [this.fderiv]; /-> v : Pt N  ⊢ (∫ (t : ℝ) in a..b, fderiv ℝ G (x, t) ∘SL ContinuousLinearMap.inl ℝ (Pt N) ℝ) v = … -/ exact ContinuousLinearMap.intervalIntegral_apply (c1.intervalIntegrable _ _) v⟩

lemma param_cd {G : Pt N × ℝ → ℝ} (h : ContDiff ℝ ∞ G) (a b : ℝ) : ContDiff ℝ ∞ fun x => ∫ t in a..b, G (x, t) := by
  refine contDiff_infty.2 fun n => ?_
  --> n : ℕ  ⊢ ContDiff ℝ ↑n fun x => ∫ (t : ℝ) in a..b, G (x, t)
  induction n generalizing G with
  --> ⊢ ContDiff ℝ ↑0 fun x => ∫ (t : ℝ) in a..b, G (x, t)
  | zero => exact contDiff_zero.2 (Differentiable.continuous fun x => (param_deriv h a b x).1)
  | succ n ih =>
    --> ih : ∀ {G : Pt N × ℝ → ℝ}, ContDiff ℝ ∞ G → ContDiff ℝ ↑n fun x => ∫ (t : ℝ) in a..b, G (x, t)
    --> ⊢ ContDiff ℝ ↑(n + 1) fun x => ∫ (t : ℝ) in a..b, G (x, t)
    push_cast
    --> ⊢ ContDiff ℝ (↑n + 1) fun x => ∫ (t : ℝ) in a..b, G (x, t)
    refine contDiff_succ_iff_fderiv_apply.2 ⟨fun x => (param_deriv h a b x).1, by simp, fun v => ?_⟩
    --> v : Pt N  ⊢ ContDiff ℝ ↑n fun x => (fderiv ℝ (fun x => ∫ (t : ℝ) in a..b, G (x, t)) x) v
    simp only [(param_deriv h a b _).2]
    --> ⊢ ContDiff ℝ ↑n fun x => ∫ (t : ℝ) in a..b, (fderiv ℝ G (x, t)) (v, 0)
    exact ih (G := fun z => fderiv ℝ G z (v, 0)) ((h.fderiv_right (by simp)).clm_apply contDiff_const)

lemma update_cd {E : Type*} [NormedAddCommGroup E] [NormedSpace ℝ E] {x : E → Pt N} {t : E → ℝ} (h : ContDiff ℝ ∞ x)
    (k : ContDiff ℝ ∞ t) (i) : ContDiff ℝ ∞ fun z => update (x z) i (t z) := contDiff_pi.2 fun j => by
  --> ⊢ ContDiff ℝ ∞ fun x_1 => update (x x_1) i (t x_1) j
  by_cases e : j = i
  --> e : j = i
  · simpa [e]
  --> e : ¬j = i
  · simpa [e] using contDiff_pi.1 h j

lemma line {f : Pt N → ℝ} (h : ContDiff ℝ ∞ f) (i) (x : Pt N) : HasDerivAt (fun t => f (update x i t)) (pd i f x) (x i) :=
  (h.differentiable (by simp) x).hasFDerivAt.comp_hasDerivAt_of_eq _ (hasDerivAt_update x i _) (by simp)

lemma pd_flat {f : Pt N → ℝ} (h : ContDiff ℝ ∞ f) {i x c} (e : ∀ t, f (update x i t) = c) : pd i f x = 0 :=
  (line h i x).unique (by simpa only [e] using hasDerivAt_const _ c)

lemma pd_comm {f : Pt N → ℝ} (h : ContDiff ℝ ∞ f) (i j x) : pd i (pd j f) x = pd j (pd i f) x := by
  have d := (h.fderiv_right (m := ∞) (by simp)).differentiable (by simp) x
  --> d : DifferentiableAt ℝ (fderiv ℝ f) x
  unfold pd
  --> ⊢ (fderiv ℝ (fun x => (fderiv ℝ f x) (Pi.single j 1)) x) (Pi.single i 1) = (fderiv ℝ (fun x => (fderiv ℝ f x) (Pi.single i 1)) x) (Pi.single j 1)
  simpa [fderiv_clm_apply d] using (h.contDiffAt.isSymmSndFDerivAt (x := x) (by simp; exact WithTop.coe_le_coe.2 le_top)).eq (Pi.single i 1) (Pi.single j 1)

def avg (R : ℝ) (i : Fin N) (f : Pt N → ℝ) (x : Pt N) : ℝ := ∫ t in -R..R, f (update x i t)
def prim (R : ℝ) (i : Fin N) (f : Pt N → ℝ) (x : Pt N) : ℝ := ∫ t in -R..x i, f (update x i t)

section
variable {f : Pt N → ℝ} (h : ContDiff ℝ ∞ f) (R : ℝ) (i : Fin N)
include h
lemma line_cont (x) : Continuous fun t => f (update x i t) := h.continuous.comp (by fun_prop)
lemma avg_cd : ContDiff ℝ ∞ (avg R i f) := param_cd (h.comp (update_cd contDiff_fst contDiff_snd i)) _ _
lemma prim_cd : ContDiff ℝ ∞ (prim R i f) := by
  have : prim R i f = fun x => (x i + R) * ∫ t in (0 : ℝ)..1, f (update x i ((x i + R) * t + -R)) := funext fun x => by
    --> x : Pt N  ⊢ prim R i f x = (x i + R) * ∫ (t : ℝ) in 0..1, f (update x i ((x i + R) * t + -R))
    rw [intervalIntegral.mul_integral_comp_mul_add (f := fun t => f (update x i t))]; /-> ⊢ prim R i f x = ∫ (x_1 : ℝ) in (x i + R) * 0 + -R..(x i + R) * 1 + -R, f (update x i x_1) -/ simp [prim]
  rw [this]
  --> ⊢ ContDiff ℝ ∞ fun x => (x i + R) * ∫ (t : ℝ) in 0..1, f (update x i ((x i + R) * t + -R))
  exact .mul (by fun_prop) (param_cd (h.comp (update_cd contDiff_fst (t := fun z : Pt N × ℝ => (z.1 i + R) * z.2 + -R) (by fun_prop) i)) _ _)
lemma prim_pd (x) : pd i (prim R i f) x = f x := (line (prim_cd h R i) i x).unique <| by
  --> ⊢ HasDerivAt (fun t => prim R i f (update x i t)) (f x) (x i)
  simpa [prim] using ((line_cont h i x).integral_hasStrictDerivAt (-R) (x i)).hasDerivAt
lemma avg_pd {j} (hj : j ≠ i) (x) : pd j (avg R i f) x = avg R i (pd j f) x := by
  have c := h.comp (update_cd contDiff_fst contDiff_snd i)
  --> c : ContDiff ℝ ∞ (f ∘ fun z => update z.1 i z.2)
  refine ((param_deriv c (-R) R x).2 _).trans (intervalIntegral.integral_congr fun t _ => ?_)
  --> t : ℝ;  x✝ : t ∈ Set.uIcc (-R) R
  --> ⊢ (fderiv ℝ (f ∘ fun z => update z.1 i z.2) (x, t)) (Pi.single j 1, 0) = pd j f (update x i t)
  refine ((c.differentiable (by simp) (x, t)).hasFDerivAt.comp_hasDerivAt_of_eq (x j)
    ((hasDerivAt_update x j _).prodMk (hasDerivAt_const _ t)) (by simp)).unique ?_
  --> ⊢ HasDerivAt ((f ∘ fun z => update z.1 i z.2) ∘ fun x_1 => (update x j x_1, t)) (pd j f (update x i t)) (x j)
  simpa [comp_def, update_comm hj, hj] using line h j (update x i t)
end

def Dep (s : Finset (Fin N)) (f : Pt N → ℝ) : Prop := ∀ x y, (∀ j ∈ s, x j = y j) → f x = f y

set_option maxHeartbeats 1000000 in
/-- Integrating over one coordinate at a time gives a triangular field `g` with `div (ρ g) = m - c ρ`. It is linear in `m`. -/
lemma knothe {R : ℝ} (hR : 0 < R) (s : Finset (Fin N)) : ∀ ρ m : Pt N → ℝ, ContDiff ℝ ∞ ρ → ContDiff ℝ ∞ m → (∀ x, 0 < ρ x) →
    Dep s ρ → Dep s m → ∃ (c : ℝ) (g : Fin N → Pt N → ℝ), (∀ j, ContDiff ℝ ∞ (g j) ∧ Dep s (g j) ∧ ∀ x, x j = R ∨ x j = -R → g j x = 0) ∧
      (∀ j ∉ s, g j = fun _ => 0) ∧ (∀ i j x, i ≠ j → pd i (g j) x * pd j (g i) x = 0) ∧
      ∀ x, ∑ j, pd j (fun x => ρ x * g j x) x = m x - c * ρ x := by
  induction s using Finset.induction with
  | empty =>
    --> ⊢ ∀ (ρ m : Pt N → ℝ), ContDiff ℝ ∞ ρ → ContDiff ℝ ∞ m → (∀ (x : Pt N), 0 < ρ x) → Dep ∅ ρ → Dep ∅ m → ∃ c g, (∀ (j : Fin N), ContDiff ℝ ∞ (g j) ∧ Dep ∅ (g j) ∧ …) ∧ (∀ j ∉ ∅, g j = fun x => 0) ∧ …
    intro ρ m _ _ pos h k
    --> ρ m : Pt N → ℝ;  a✝¹ : ContDiff ℝ ∞ ρ;  a✝ : ContDiff ℝ ∞ m;  pos : ∀ (x : Pt N), 0 < ρ x
    --> h : Dep ∅ ρ;  k : Dep ∅ m
    exact ⟨m 0 / ρ 0, fun _ _ => 0, fun _ => ⟨contDiff_const, fun _ _ _ => rfl, fun _ _ => rfl⟩, fun _ _ => rfl, by simp [pd],
      fun x => by simp [pd, h x 0, k x 0, (pos 0).ne']⟩
  | insert a s ha ih =>
    --> a : Fin N;  ha : a ∉ s
    --> ih : ∀ (ρ m : Pt N → ℝ), ContDiff ℝ ∞ ρ → ContDiff ℝ ∞ m → (∀ (x : Pt N), 0 < ρ x) → Dep s ρ → Dep s m → ∃ c g, (∀ (j : Fin N), ContDiff ℝ ∞ (g j) ∧ Dep s (g j) ∧ ∀ (x : Pt N), x j = R ∨ x j = -R → g j x = 0) ∧ (∀ j ∉ s, g j = fun x => 0) ∧ (∀ (i j : Fin N) (x : Pt N), i ≠ j → pd i (g j) x * pd j (g i) x = 0) ∧ ∀ (x : Pt N), ∑ j, pd j (fun x => ρ x * g j x) x = m x - c * ρ x
    --> ⊢ ∀ (ρ m : Pt N → ℝ), ContDiff ℝ ∞ ρ → ContDiff ℝ ∞ m → (∀ (x : Pt N), 0 < ρ x) → Dep (insert a s) ρ → Dep (insert a s) m → ∃ c g, (∀ (j : Fin N), ContDiff ℝ ∞ (g j) ∧ Dep (insert a s) (g j) ∧ …) ∧ (∀ j ∉ insert a s, g j = fun x => 0) ∧ …
    intro ρ m cρ cm pos dρ dm
    --> ρ m : Pt N → ℝ;  cρ : ContDiff ℝ ∞ ρ;  cm : ContDiff ℝ ∞ m;  pos : ∀ (x : Pt N), 0 < ρ x
    --> dρ : Dep (insert a s) ρ;  dm : Dep (insert a s) m
    have dep {f} (h : Dep (insert a s) f) : Dep s (avg R a f) := fun x y e =>
      intervalIntegral.integral_congr fun t _ => h _ _ fun j hj => by simp only [update_apply]; /-> f : Pt N → ℝ;  h : Dep (insert a s) f;  x y : Pt N;  e : ∀ j ∈ s, x j = y j;  t : ℝ;  x✝ : t ∈ Set.uIcc (-R) R;  j : Fin N;  hj : j ∈ insert a s  ⊢ (if j = a then t else x j) = if j = a then t else y j -/ grind
    obtain ⟨c, g, g1, g2, g3, g4⟩ := ih _ _ (avg_cd cρ R a) (avg_cd cm R a)
      (fun x => intervalIntegral.intervalIntegral_pos_of_pos ((line_cont cρ a x).intervalIntegrable _ _) (fun _ => pos _) (by linarith)) (dep dρ) (dep dm)
    --> c : ℝ;  g : Fin N → Pt N → ℝ
    --> g1 : ∀ (j : Fin N), ContDiff ℝ ∞ (g j) ∧ Dep s (g j) ∧ ∀ (x : Pt N), x j = R ∨ x j = -R → g j x = 0
    --> g2 : ∀ j ∉ s, g j = fun x => 0
    --> g3 : ∀ (i j : Fin N) (x : Pt N), i ≠ j → pd i (g j) x * pd j (g i) x = 0
    --> g4 : ∀ (x : Pt N), ∑ j, pd j (fun x => avg R a ρ x * g j x) x = avg R a m x - c * avg R a ρ x
    have cg (j) := cρ.mul (g1 j).1
    --> cg : ∀ (j : Fin N), ContDiff ℝ ∞ fun x => ρ x * g j x
    have dg (j) : Dep (insert a s) (g j) := fun x y e => (g1 j).2.1 x y fun j hj => e j (mem_insert_of_mem hj)
    set r := fun x => m x - c * ρ x - ∑ j, pd j (fun x => ρ x * g j x) x with hr
    have c1 := contDiff_const (c := c).mul cρ
    --> c1 : ContDiff ℝ ∞ fun x => c * ρ x
    have c2 := ContDiff.sum (s := univ) fun j _ => cd_pd (cg j) j
    --> c2 : ContDiff ℝ ∞ fun x => ∑ i, pd i (fun x => ρ x * g i x) x
    have cr : ContDiff ℝ ∞ r := (cm.sub c1).sub c2
    have dr : Dep (insert a s) r := fun x y e => by
      --> x y : Pt N;  e : ∀ j ∈ insert a s, x j = y j  ⊢ r x = r y
      simp only [hr, dm x y e, dρ x y e]; congr 2; ext j
      --> j : Fin N  ⊢ pd j (fun x => ρ x * g j x) x = pd j (fun x => ρ x * g j x) y
      have : (fun z => ρ (x + z) * g j (x + z)) = fun z => ρ (y + z) * g j (y + z) := funext fun z => by
        --> z : Pt N  ⊢ ρ (x + z) * g j (x + z) = ρ (y + z) * g j (y + z)
        rw [dρ (x + z) (y + z) fun j h => by simp [e j h], dg j (x + z) (y + z) fun j h => by simp [e j h]]
      simpa [fderiv_comp_add_left (f := fun x => ρ x * g j x), pd] using congr(fderiv ℝ $this 0 (Pi.single j 1))
    have zr (x) : avg R a r x = 0 := by
      have int {f} (h : ContDiff ℝ ∞ f) := (line_cont h a x).intervalIntegrable (μ := volume) (-R) R
      --> int : ∀ {f : Pt N → ℝ}, ContDiff ℝ ∞ f → IntervalIntegrable (fun t => f (update x a t)) volume (-R) R
      rw [avg, intervalIntegral.integral_sub (int (cm.sub c1)) (int c2), intervalIntegral.integral_sub (int cm) (int c1),
        intervalIntegral.integral_const_mul, intervalIntegral.integral_finset_sum fun j _ => int (cd_pd (cg j) j), sub_eq_zero]
      --> ⊢ (∫ (x_1 : ℝ) in -R..R, m (update x a x_1)) - c * ∫ (x_1 : ℝ) in -R..R, ρ (update x a x_1) = ∑ i, ∫ (x_1 : ℝ) in -R..R, pd i (fun x => ρ x * g i x) (update x a x_1)
      refine (g4 x).symm.trans (sum_congr rfl fun j _ => ?_)
      --> j : Fin N;  x✝ : j ∈ univ
      --> ⊢ pd j (fun x => avg R a ρ x * g j x) x = ∫ (x_1 : ℝ) in -R..R, pd j (fun x => ρ x * g j x) (update x a x_1)
      by_cases hj : j = a
      --> hj : j = a
      · simp [hj, g2 a ha, pd]
      --> hj : ¬j = a
      refine .trans ?_ (avg_pd (cg j) R a hj x)
      --> ⊢ pd j (fun x => avg R a ρ x * g j x) x = pd j (avg R a fun x => ρ x * g j x) x
      congr 1; ext y
      --> y : Pt N  ⊢ avg R a ρ y * g j y = avg R a (fun x => ρ x * g j x) y
      rw [avg, avg, ← intervalIntegral.integral_mul_const]; congr 1; ext t
      --> t : ℝ  ⊢ ρ (update y a t) * g j y = ρ (update y a t) * g j (update y a t)
      rw [(g1 j).2.1 y (update y a t) fun j h => (update_of_ne (ne_of_mem_of_not_mem h ha) _ _).symm]
    have fl (j x) : pd a (g j) x = 0 := pd_flat (g1 j).1 fun t => (g1 j).2.1 _ x fun j h => update_of_ne (ne_of_mem_of_not_mem h ha) _ _
    refine ⟨c, fun j => if j = a then fun x => prim R a r x / ρ x else g j, fun j => ?_, fun j hj => ?_, fun i j x hij => ?_, fun x => ?_⟩
    --> j : Fin N
    --> ⊢ ContDiff ℝ ∞ ((fun j => if j = a then fun x => prim R a r x / ρ x else g j) j) ∧ Dep (insert a s) ((fun j => if j = a then fun x => prim R a r x / ρ x else g j) j) ∧ ∀ (x : Pt N), x j = R ∨ x j = -R → (fun j => if j = a then fun x => prim R a r x / ρ x else g j) j x = 0
    · beta_reduce; split_ifs with hj
      swap; /-> hj : ¬j = a  ⊢ ContDiff ℝ ∞ (g j) ∧ Dep (insert a s) (g j) ∧ ∀ (x : Pt N), x j = R ∨ x j = -R → g j x = 0 -/ exact ⟨(g1 j).1, dg j, (g1 j).2.2⟩
      --> hj : j = a
      --> ⊢ (ContDiff ℝ ∞ fun x => prim R a r x / ρ x) ∧ (Dep (insert a s) fun x => prim R a r x / ρ x) ∧ ∀ (x : Pt N), x j = R ∨ x j = -R → (fun x => prim R a r x / ρ x) x = 0
      refine ⟨(prim_cd cr R a).div cρ fun x => (pos x).ne', fun x y e => ?_, ?_⟩
      --> x y : Pt N;  e : ∀ j ∈ insert a s, x j = y j
      --> ⊢ (fun x => prim R a r x / ρ x) x = (fun x => prim R a r x / ρ x) y
      · simp only [prim, dρ x y e, e a (mem_insert_self _ _)]; congr 2; ext t
        --> t : ℝ  ⊢ r (update x a t) = r (update y a t)
        exact dr _ _ fun j hj => by simp only [update_apply, e j hj]
      --> ⊢ ∀ (x : Pt N), x j = R ∨ x j = -R → (fun x => prim R a r x / ρ x) x = 0
      · rintro x (e | e) <;> rw [hj] at e <;> simp only [prim, e]
        --> x : Pt N;  e : x a = R  ⊢ (∫ (t : ℝ) in -R..R, r (update x a t)) / ρ x = 0
        · exact div_eq_zero_iff.2 (.inl (zr x))
        --> x : Pt N;  e : x a = -R  ⊢ (∫ (t : ℝ) in -R..-R, r (update x a t)) / ρ x = 0
        · simp
    --> j : Fin N;  hj : j ∉ insert a s
    --> ⊢ (fun j => if j = a then fun x => prim R a r x / ρ x else g j) j = fun x => 0
    · rw [mem_insert, not_or] at hj; /-> hj : ¬j = a ∧ j ∉ s -/ simp [hj.1, g2 j hj.2]
    --> i j : Fin N;  x : Pt N;  hij : i ≠ j
    --> ⊢ pd i ((fun j => if j = a then fun x => prim R a r x / ρ x else g j) j) x * pd j ((fun j => if j = a then fun x => prim R a r x / ρ x else g j) i) x = 0
    · by_cases hi : i = a
      --> hi : i = a
      · subst hi; simp [hij.symm, fl]
      --> hi : ¬i = a
      by_cases hj : j = a
      --> hj : j = a
      · simp [hi, hj, fl]
      --> hj : ¬j = a
      · simpa [hi, hj] using g3 i j x hij
    --> x : Pt N
    --> ⊢ ∑ j, pd j (fun x => ρ x * (fun j => if j = a then fun x => prim R a r x / ρ x else g j) j x) x = m x - c * ρ x
    · have this (j) : pd j (fun x => ρ x * (if j = a then fun x => prim R a r x / ρ x else g j) x) x =
          pd j (fun x => ρ x * g j x) x + if j = a then r x else 0 := by
        by_cases hj : j = a
        --> hj : j = a
        · simp only [hj, if_true, mul_div_cancel₀ _ (pos _).ne', g2 a ha, mul_zero, (HP.const a x 0).2, zero_add]
          --> ⊢ pd a (fun x => prim R a r x) x = r x
          exact prim_pd cr R a x
        --> hj : ¬j = a
        · simp [hj]
      simp only [this]; /-> ⊢ ∑ x_1, (pd x_1 (fun x => ρ x * g x_1 x) x + if x_1 = a then r x else 0) = m x - c * ρ x -/ simp [sum_add_distrib, hr]

lemma box_div {R : ℝ} (hR : 0 < R) {G : Fin N → Pt N → ℝ} (h : ∀ i, ContDiff ℝ ∞ (G i))
    (z : ∀ i x, x i = R ∨ x i = -R → G i x = 0) : ∫ x in Set.Icc (fun _ => -R) fun _ => R, ∑ i, pd i (G i) x = 0 := by
  cases N with
  --> G : Fin 0 → Pt 0 → ℝ;  h : ∀ (i : Fin 0), ContDiff ℝ ∞ (G i)
  --> z : ∀ (i : Fin 0) (x : Pt 0), x i = R ∨ x i = -R → G i x = 0
  --> ⊢ ∫ (x : Fin 0 → ℝ) in Set.Icc (fun x => -R) fun x => R, ∑ i, pd i (G i) x = 0
  | zero => simp
  | succ n =>
    --> n : ℕ;  G : Fin (n + 1) → Pt (n + 1) → ℝ;  h : ∀ (i : Fin (n + 1)), ContDiff ℝ ∞ (G i)
    --> z : ∀ (i : Fin (n + 1)) (x : Pt (n + 1)), x i = R ∨ x i = -R → G i x = 0
    --> ⊢ ∫ (x : Fin (n + 1) → ℝ) in Set.Icc (fun x => -R) fun x => R, ∑ i, pd i (G i) x = 0
    refine (integral_divergence_of_hasFDerivAt_off_countable' _ _ (fun _ => by linarith) G (fun i => fderiv ℝ (G i)) ∅
      Set.countable_empty (fun i => (h i).continuous.continuousOn) (fun x _ i => (HP.cd (h i) i x).1.hasFDerivAt)
      (ContDiff.sum fun i _ => cd_pd (h i) i).continuous.integrableOn_Icc).trans ?_
    --> ⊢ ∑ i, ((∫ (x : Fin n → ℝ) in Set.Icc ((fun x => -R) ∘ i.succAbove) ((fun x => R) ∘ i.succAbove), G i (i.insertNth R x)) - ∫ (x : Fin n → ℝ) in Set.Icc ((fun x => -R) ∘ i.succAbove) ((fun x => R) ∘ i.succAbove), G i (i.insertNth (-R) x)) = 0
    simp [z]

/-- The third sum of squares: if `g` is triangular and `∑ⱼ (∂ⱼ - ∂ⱼW) gⱼ = u - c`, then
`|∇u|² - κ (u - c)²` is a sum of squares, up to a divergence. -/
lemma squares_gap {W u : Pt N → ℝ} {g : Fin N → Pt N → ℝ} (cW : ContDiff ℝ ∞ W) (cu : ContDiff ℝ ∞ u) (cg : ∀ i, ContDiff ℝ ∞ (g i))
    {c : ℝ} (tri : ∀ i j x, i ≠ j → pd i (g j) x * pd j (g i) x = 0) (hu : ∀ x, u x = c + ∑ i, (pd i (g i) x - pd i W x * g i x)) (κ : ℝ) (x) :
    Real.exp (-W x) * (∑ i, pd i u x ^ 2 - κ * (u x - c) ^ 2) +
      κ * ∑ i, pd i (fun x => Real.exp (-W x) * ((u x - c) * g i x + ∑ j, g j x * pd j (g i) x)) x =
    Real.exp (-W x) * (∑ i, (pd i u x + κ * g i x) ^ 2 + κ * ∑ i, pd i (g i) x ^ 2 +
      κ * (∑ i, ∑ j, pd j (pd i W) x * g i x * g j x - κ * ∑ i, g i x ^ 2)) := by
  have d (j) : pd j u x = ∑ i, (pd j (pd i (g i)) x - (pd j (pd i W) x * g i x + pd i W x * pd j (g i) x)) := by
    rw [funext hu]
    --> ⊢ pd j (fun x => c + ∑ i, (pd i (g i) x - pd i W x * g i x)) x = …
    exact ((HP.const j x c).add (.sum _ fun i => (HP.cd (cd_pd (cg i) i) j x).sub ((HP.cd (cd_pd cW i) j x).mul (.cd (cg i) j x)))).2.trans (zero_add _)
  have e (i) : pd i (fun x => Real.exp (-W x) * ((u x - c) * g i x + ∑ j, g j x * pd j (g i) x)) x = Real.exp (-W x) *
      ((u x - c) * (pd i (g i) x - pd i W x * g i x) + g i x * pd i u x + ∑ j, pd i (g j) x * pd j (g i) x + ∑ j, pd j (pd i W) x * g i x * g j x +
        ∑ j, g j x * (pd j (pd i (g i)) x - (pd j (pd i W) x * g i x + pd i W x * pd j (g i) x))) := by
    rw [(((HP.cd cW i x).comp (hasDerivAt_neg' (W x)).exp).mul ((((HP.cd cu i x).sub (.const i x c)).mul (.cd (cg i) i x)).add
      (.sum univ fun j => (HP.cd (cg j) i x).mul (.cd (cd_pd (cg i) j) i x)))).2]
    --> ⊢ Real.exp (-W x) * -1 * pd i W x * ((u x - c) * g i x + ∑ m, g m x * pd m (g i) x) + Real.exp (-W x) * ((pd i u x - 0) * g i x + (u x - c) * pd i (g i) x + ∑ m, (pd i (g m) x * pd m (g i) x + g m x * pd i (pd m (g i)) x)) = …
    have : ∑ j, g j x * (pd j (pd i (g i)) x - (pd j (pd i W) x * g i x + pd i W x * pd j (g i) x)) =
        ∑ j, g j x * pd i (pd j (g i)) x - ∑ j, pd j (pd i W) x * g i x * g j x - pd i W x * ∑ j, g j x * pd j (g i) x := by
      simp only [mul_sum, ← sum_sub_distrib]; /-> ⊢ … = ∑ x_1, (g x_1 x * pd i (pd x_1 (g i)) x - pd x_1 (pd i W) x * g i x * g x_1 x - pd i W x * (g x_1 x * pd x_1 (g i) x)) -/ exact sum_congr rfl fun j _ => by rw [pd_comm (cg i) i j]; /-> j : Fin N;  x✝ : j ∈ univ  ⊢ … = g j x * pd j (pd i (g i)) x - pd j (pd i W) x * g i x * g j x - pd i W x * (g j x * pd j (g i) x) -/ ring
    rw [this, sum_add_distrib]; /-> ⊢ … + Real.exp (-W x) * (… + (∑ x_1, pd i (g x_1) x * pd x_1 (g i) x + ∑ x_1, g x_1 x * pd i (pd x_1 (g i)) x)) = Real.exp (-W x) * (… + (∑ j, g j x * pd i (pd j (g i)) x - ∑ j, pd j (pd i W) x * g i x * g j x - pd i W x * ∑ j, g j x * pd j (g i) x)) -/ ring
  have t (i) : ∑ j, pd i (g j) x * pd j (g i) x = pd i (g i) x ^ 2 := by rw [Fintype.sum_eq_single i fun j h => tri i j x h.symm, sq]
  have s (i) : (pd i u x + κ * g i x) ^ 2 = pd i u x ^ 2 + 2 * κ * (g i x * pd i u x) + κ ^ 2 * g i x ^ 2 := by ring
  simp only [e, t, s, ← mul_sum, sum_add_distrib]
  rw [sum_comm (f := fun i j => g j x * _)]
  simp only [← mul_sum, ← d, ← sub_eq_of_eq_add' (hu x)]; /-> ⊢ … + κ * (Real.exp (-W x) * ((u x - c) * (u x - c) + ∑ x_1, g x_1 x * pd x_1 u x + ∑ x_1, pd x_1 (g x_1) x ^ 2 + ∑ x_1, ∑ j, pd j (pd x_1 W) x * g x_1 x * g j x + ∑ x_1, g x_1 x * pd x_1 u x)) = Real.exp (-W x) * (∑ i, pd i u x ^ 2 + 2 * κ * ∑ x_1, g x_1 x * pd x_1 u x + κ ^ 2 * ∑ i, g i x ^ 2 + κ * ∑ x_1, pd x_1 (g x_1) x ^ 2 + κ * (∑ x_1, ∑ j, pd j (pd x_1 W) x * g x_1 x * g j x - κ * ∑ i, g i x ^ 2)) -/ ring

theorem poincare {W u : Pt N → ℝ} (cW : ContDiff ℝ ∞ W) (hu : TF u) {κ : ℝ} (hκ : 0 ≤ κ)
    (hess : ∀ x (ξ : Pt N), κ * ∑ i, ξ i ^ 2 ≤ ∑ i, ∑ j, pd j (pd i W) x * ξ i * ξ j) (mean : ∫ x, Real.exp (-W x) * u x = 0) :
    0 ≤ ∫ x, Real.exp (-W x) * (∑ i, pd i u x ^ 2 - κ * u x ^ 2) := by
  have cu := hu.cd
  --> cu : ContDiff ℝ ∞ u
  have cρ := cW.neg.exp
  --> cρ : ContDiff ℝ ∞ fun x => Real.exp (-W x)
  obtain ⟨R, hR, sub⟩ := hu.cs.isCompact.isBounded.exists_pos_norm_le
  --> R : ℝ;  hR : R > 0;  sub : ∀ x ∈ tsupport u, ‖x‖ ≤ R
  obtain ⟨c, g, g1, -, tri, g4⟩ := knothe hR univ _ _ cρ (cρ.mul cu) (fun x => Real.exp_pos _)
    (fun x y e => by rw [funext fun j => e j (mem_univ j)]) (fun x y e => by rw [funext fun j => e j (mem_univ j)])
  --> c : ℝ;  g : Fin N → Pt N → ℝ
  --> g1 : ∀ (j : Fin N), ContDiff ℝ ∞ (g j) ∧ Dep univ (g j) ∧ ∀ (x : Pt N), x j = R ∨ x j = -R → g j x = 0
  --> tri : ∀ (i j : Fin N) (x : Pt N), i ≠ j → pd i (g j) x * pd j (g i) x = 0
  --> g4 : ∀ (x : Pt N), ∑ j, pd j (fun x => Real.exp (-W x) * g j x) x = Real.exp (-W x) * u x - c * Real.exp (-W x)
  have cg (j) := (g1 j).1
  --> cg : ∀ (j : Fin N), ContDiff ℝ ∞ (g j)
  have key := squares_gap cW cu cg (c := c) tri (fun x => mul_left_cancel₀ (Real.exp_pos (-W x)).ne' <| by
    --> x : Pt N  ⊢ Real.exp (-W x) * u x = Real.exp (-W x) * (c + ∑ i, (pd i (g i) x - pd i W x * g i x))
    have this (j) : pd j (fun x => Real.exp (-W x) * g j x) x = Real.exp (-W x) * (pd j (g j) x - pd j W x * g j x) :=
      (((HP.cd cW j x).comp (hasDerivAt_neg' (W x)).exp).mul (.cd (cg j) j x)).2.trans (by ring)
    have k := g4 x
    --> k : ∑ j, pd j (fun x => Real.exp (-W x) * g j x) x = Real.exp (-W x) * u x - c * Real.exp (-W x)
    simp only [this, ← mul_sum] at k; linarith) κ
  --> key : ∀ (x : Pt N), Real.exp (-W x) * (∑ i, pd i u x ^ 2 - κ * (u x - c) ^ 2) + κ * ∑ i, pd i (fun x => Real.exp (-W x) * ((u x - c) * g i x + ∑ j, g j x * pd j (g i) x)) x = Real.exp (-W x) * (∑ i, (pd i u x + κ * g i x) ^ 2 + κ * ∑ i, pd i (g i) x ^ 2 + κ * (∑ i, ∑ j, pd j (pd i W) x * g i x * g j x - κ * ∑ i, g i x ^ 2))
  have cG (i) : ContDiff ℝ ∞ fun x => Real.exp (-W x) * ((u x - c) * g i x + ∑ j, g j x * pd j (g i) x) :=
    cρ.mul (((cu.sub contDiff_const).mul (cg i)).add (.sum fun j _ => (cg j).mul (cd_pd (cg i) j)))
  have dv := box_div hR cG fun i x hx => by
    --> i : Fin N;  x : Pt N;  hx : x i = R ∨ x i = -R
    --> ⊢ Real.exp (-W x) * ((u x - c) * g i x + ∑ j, g j x * pd j (g i) x) = 0
    rw [(g1 i).2.2 x hx, sum_eq_zero fun j _ => ?_]; /-> ⊢ Real.exp (-W x) * ((u x - c) * 0 + 0) = 0 -/ simp
    --> j : Fin N;  x✝ : j ∈ univ  ⊢ g j x * pd j (g i) x = 0
    by_cases h : j = i
    --> h : j = i
    · simp [h, (g1 i).2.2 x hx]
    --> h : ¬j = i
    · exact mul_eq_zero_of_right _ (pd_flat (cg i) fun t => (g1 i).2.2 _ (by simpa [Ne.symm h]))
  --> dv : ∫ (x : Fin N → ℝ) in Set.Icc (fun x => -R) fun x => R, ∑ i, pd i (fun x => Real.exp (-W x) * ((u x - c) * g i x + ∑ j, g j x * pd j (g i) x)) x = 0
  have a := (((TF.sum fun i => (hu.pd i).sq).sub (hu.sq.cmul κ)).lmul fun _ _ => cρ.contDiffAt).int
  --> a : Integrable (fun x => Real.exp (-W x) * (∑ i, pd i u x ^ 2 - κ * u x ^ 2)) volume
  have b := ((hu.lmul fun _ _ => cρ.contDiffAt).cmul (2 * κ * c)).int
  --> b : Integrable (fun x => 2 * κ * c * (Real.exp (-W x) * u x)) volume
  have e := integral_add a b
  --> e : ∫ (a : Pt N), Real.exp (-W a) * (∑ i, pd i u a ^ 2 - κ * u a ^ 2) + 2 * κ * c * (Real.exp (-W a) * u a) = (∫ (a : Pt N), Real.exp (-W a) * (∑ i, pd i u a ^ 2 - κ * u a ^ 2)) + ∫ (a : Pt N), 2 * κ * c * (Real.exp (-W a) * u a)
  rw [integral_const_mul, mean, mul_zero, add_zero, ← setIntegral_eq_integral_of_forall_compl_eq_zero (s := Set.Icc (fun _ => -R) fun _ => R)] at e
  --> e : ∫ (x : Fin N → ℝ) in Set.Icc (fun x => -R) fun x => R, Real.exp (-W x) * (∑ i, pd i u x ^ 2 - κ * u x ^ 2) + 2 * κ * c * (Real.exp (-W x) * u x) = ∫ (a : Pt N), …
  · rw [← e]
    --> ⊢ 0 ≤ ∫ (x : Fin N → ℝ) in Set.Icc (fun x => -R) fun x => R, … + 2 * κ * c * (Real.exp (-W x) * u x)
    refine le_of_eq_of_le (by rw [integral_const_mul, dv, mul_zero]) (setIntegral_mono
      ((ContDiff.sum (s := univ) fun i _ => cd_pd (cG i) i).continuous.integrableOn_Icc.const_mul (-κ)) (a.add b).integrableOn fun x => ?_)
    --> x : Fin N → ℝ
    --> ⊢ -κ * ∑ i, pd i (fun x => Real.exp (-W x) * ((u x - c) * g i x + ∑ j, g j x * pd j (g i) x)) x ≤ …
    have := sub_nonneg.2 (hess x fun i => g i x)
    --> this : 0 ≤ ∑ i, ∑ j, pd j (pd i W) x * g i x * g j x - κ * ∑ i, g i x ^ 2
    have k := le_of_le_of_eq (a := 0) (by positivity) (key x).symm
    --> k : 0 ≤ Real.exp (-W x) * (∑ i, pd i u x ^ 2 - κ * (u x - c) ^ 2) + κ * ∑ i, pd i (fun x => Real.exp (-W x) * ((u x - c) * g i x + ∑ j, g j x * pd j (g i) x)) x
    have : 0 ≤ Real.exp (-W x) * κ * c ^ 2 := by positivity
    simp only [Pi.add_apply]; linarith
  --> e : … = ∫ (a : Pt N), …
  --> ⊢ ∀ x ∉ Set.Icc (fun x => -R) fun x => R, … + 2 * κ * c * (Real.exp (-W x) * u x) = 0
  · intro x hx
    --> x : Fin N → ℝ;  hx : x ∉ Set.Icc (fun x => -R) fun x => R
    have : x ∉ tsupport u := fun h => hx <| by
      --> h : x ∈ tsupport u  ⊢ x ∈ Set.Icc (fun x => -R) fun x => R
      have this (i) := abs_le.1 ((norm_le_pi_norm x i).trans (sub x h))
      --> this : ∀ (i : Fin N), -R ≤ x i ∧ x i ≤ R
      exact ⟨fun i => (this i).1, fun i => (this i).2⟩
    simp [pd_zero this, image_eq_zero_of_notMem_tsupport this]

lemma exists_log {ε : ℝ} (hε : 0 < ε) : ∃ f h : ℝ → ℝ, ContDiff ℝ ∞ f ∧ ContDiff ℝ ∞ h ∧ (∀ r, HasDerivAt f (h r) r) ∧
    (∀ r, ∃ k, 0 < k ∧ (k = r ∨ k ≤ 2 * ε) ∧ deriv h r = -(k ^ 2)⁻¹) ∧
    ∀ r, 2 * ε ≤ r → f r = Real.log r ∧ h r = r⁻¹ := by
  obtain ⟨k, k1, k2, k3, k4⟩ : ∃ k : ℝ → ℝ, ContDiff ℝ ∞ k ∧ Monotone k ∧ (∀ r, 0 < k r) ∧ ∀ r, 2 * ε ≤ r → k r = r := by
    have e (r : ℝ) : (r - ε) * Real.smoothTransition ((r - ε) / ε) = max (r - ε) 0 * Real.smoothTransition ((r - ε) / ε) := by
      rcases le_total (r - ε) 0 with h | h
      --> h : r - ε ≤ 0
      · rw [Real.smoothTransition.zero_of_nonpos (div_nonpos_of_nonpos_of_nonneg h hε.le)]; /-> ⊢ (r - ε) * 0 = max (r - ε) 0 * 0 -/ simp
      --> h : 0 ≤ r - ε
      · rw [max_eq_left h]
    have n := Real.smoothTransition.nonneg
    --> n : ∀ (x : ℝ), 0 ≤ x.smoothTransition
    refine ⟨fun r => ε + (r - ε) * Real.smoothTransition ((r - ε) / ε), by fun_prop, fun a b h => ?_, fun r => ?_, fun r h => ?_⟩
    --> a b : ℝ;  h : a ≤ b
    --> ⊢ (fun r => ε + (r - ε) * ((r - ε) / ε).smoothTransition) a ≤ (fun r => ε + (r - ε) * ((r - ε) / ε).smoothTransition) b
    · simp only [e, add_le_add_iff_left]
      --> ⊢ max (a - ε) 0 * ((a - ε) / ε).smoothTransition ≤ max (b - ε) 0 * ((b - ε) / ε).smoothTransition
      exact mul_le_mul (by gcongr) (Real.smoothTransition.monotone (by gcongr)) (n _) (le_max_right _ _)
    --> r : ℝ  ⊢ 0 < (fun r => ε + (r - ε) * ((r - ε) / ε).smoothTransition) r
    · simp only [e]; /-> ⊢ 0 < ε + max (r - ε) 0 * ((r - ε) / ε).smoothTransition -/ exact add_pos_of_pos_of_nonneg hε (mul_nonneg (le_max_right _ _) (n _))
    --> r : ℝ;  h : 2 * ε ≤ r  ⊢ (fun r => ε + (r - ε) * ((r - ε) / ε).smoothTransition) r = r
    · simp [Real.smoothTransition.one_of_one_le ((one_le_div hε).2 (by linarith : ε ≤ r - ε))]
  have prim {g G : ℝ → ℝ} (c : ContDiff ℝ ∞ g) (h : ∀ r, 2 * ε ≤ r → HasDerivAt G (g r) r) :
      ∃ f, ContDiff ℝ ∞ f ∧ (∀ r, HasDerivAt f (g r) r) ∧ ∀ r, 2 * ε ≤ r → f r = G r := by
    have d (r) := (c.continuous.integral_hasStrictDerivAt (2 * ε) r).hasDerivAt.const_add (G (2 * ε))
    --> d : ∀ (r : ℝ), HasDerivAt (fun x => G (2 * ε) + ∫ (x : ℝ) in 2 * ε..x, g x) (g r) r
    refine ⟨_, contDiff_infty_iff_deriv.2 ⟨fun r => (d r).differentiableAt, by rwa [funext fun r => (d r).deriv]⟩, d, fun r k => ?_⟩
    --> k1 : ContDiff ℝ ∞ k✝;  k2 : Monotone k✝;  k3 : ∀ (r : ℝ), 0 < k✝ r
    --> k4 : ∀ (r : ℝ), 2 * ε ≤ r → k✝ r = r;  r : ℝ;  k : 2 * ε ≤ r
    --> ⊢ G (2 * ε) + ∫ (x : ℝ) in 2 * ε..r, g x = G r
    rw [intervalIntegral.integral_eq_sub_of_hasDerivAt (fun t ht => h t (Set.uIcc_of_le k ▸ ht).1) (c.continuous.intervalIntegrable _ _), add_sub_cancel]
  obtain ⟨h, h1, h2, h3⟩ := prim (G := fun r => r⁻¹) (g := fun r => -(k r ^ 2)⁻¹) ((k1.pow 2).inv fun r => (pow_pos (k3 r) 2).ne').neg
    fun r h => by rw [k4 r h]; /-> r : ℝ;  h : 2 * ε ≤ r  ⊢ HasDerivAt (fun r => r⁻¹) (-(r ^ 2)⁻¹) r -/ exact hasDerivAt_inv (by linarith)
  --> h : ℝ → ℝ;  h1 : ContDiff ℝ ∞ h;  h2 : ∀ (r : ℝ), HasDerivAt h (-(k r ^ 2)⁻¹) r
  --> h3 : ∀ (r : ℝ), 2 * ε ≤ r → h r = r⁻¹
  obtain ⟨f, f1, f2, f3⟩ := prim (G := Real.log) h1 fun r h => by rw [h3 r h]; /-> h1 : ContDiff ℝ ∞ h✝;  h2 : ∀ (r : ℝ), HasDerivAt h✝ (-(k r ^ 2)⁻¹) r;  h3 : ∀ (r : ℝ), 2 * ε ≤ r → h✝ r = r⁻¹;  r : ℝ;  h : 2 * ε ≤ r  ⊢ HasDerivAt Real.log r⁻¹ r -/ exact Real.hasDerivAt_log (by linarith)
  --> f : ℝ → ℝ;  f1 : ContDiff ℝ ∞ f;  f2 : ∀ (r : ℝ), HasDerivAt f (h r) r
  --> f3 : ∀ (r : ℝ), 2 * ε ≤ r → f r = Real.log r
  exact ⟨f, h, f1, h1, f2, fun r => ⟨k r, k3 r, (le_total (2 * ε) r).imp (k4 r) fun h => (k2 h).trans_eq (k4 _ le_rfl), (h2 r).deriv⟩,
    fun r h => ⟨f3 r h, h3 r h⟩⟩

lemma TF.squares {f : Pt N → ℝ} (h : TF f) (l : ℝ) {F : Fin N → Pt N → ℝ} (hF : ∀ i, ContDiff ℝ ∞ (F i)) (E : ℝ) :
    TF fun x => 1 / 2 * ∑ i, (Cal.pd i f x - (l * om i x - F i x) * f x) ^ 2 + (localEnergy l F x - E) * f x ^ 2 :=
  ((TF.sum fun i => ((h.pd i).sub (h.lmul fun x hx => (contDiffAt_const.mul (om_cd i x hx)).sub (hF i).contDiffAt)).sq).cmul _).add
    (h.sq.lmul fun x hx => (trap_cd.contDiffAt.add (.sum fun i _ => (((contDiffAt_const.mul (om_cd i x hx)).mul (hF i).contDiffAt).sub
      (((hF i).pow 2).div_const 2).contDiffAt).add ((cd_pd (hF i) i).div_const 2).contDiffAt)).sub contDiffAt_const)

set_option maxHeartbeats 1000000 in
theorem gap_of_convex {l E γ : ℝ} (hl : l * (l - 1) = repulsion) (l0 : 0 ≤ l) (hγ : 0 ≤ γ) {S : Pt N → ℝ} (cS : ContDiff ℝ ∞ S)
    (low : ∀ x ∈ Ch N, E ≤ localEnergy l (fun i => pd i S) x)
    {ρ : ℝ → ℝ → ℝ} {M : ℝ} (M0 : 0 ≤ M) (hρ : ∀ x y, ρ x y ≤ M ∧ ρ x y * (y - x) ^ 2 ≤ 1)
    (hess : ∀ x ξ : Pt N, γ * ∑ i, ξ i ^ 2 ≤ ∑ i, ∑ j, pd j (pd i S) x * ξ i * ξ j +
      l * ∑ m : Fin N × Fin N, ρ (x m.1) (x m.2) * (∑ i, wall' m i * ξ i) ^ 2) : Gap N (E + γ) := by
  refine ⟨fun x => Real.exp (-(S x - l * ∑ m, Real.log (wall m x))), fun x hx => (cS.contDiffAt.sub (contDiffAt_const.mul
    (.sum fun m _ => (wall_cd m).contDiffAt.log (mem_Ch.1 hx m).ne'))).neg.exp, fun f hf mean => ?_⟩
  --> f : Pt N → ℝ;  hf : TF f
  --> mean : ∫ (x : Pt N), f x * (fun x => Real.exp (-(S x - l * ∑ m, Real.log (wall m x)))) x = 0
  --> ⊢ 0 ≤ ∫ (x : Pt N), dens (E + γ) f x
  obtain ⟨ε, h1, h3, h2⟩ := ((Continuous.tendsto' (f := fun ε : ℝ => M * (2 * ε) ^ 2) (by fun_prop) 0 0 (by simp)).eventually_le_const one_pos |>.and
    (eventually_all.2 fun m : Fin N × Fin N => by
    --> m : Fin N × Fin N  ⊢ ∀ᶠ (x : ℝ) in 𝓝 0, ∀ x_1 ∈ tsupport f, 2 * x ≤ wall m x_1
    obtain ⟨a, a0, ha⟩ := hf.cs.isCompact.exists_forall_le' (wall_cd m).continuous.continuousOn fun x hx => mem_Ch.1 (hf.ch hx) m
    --> a : ℝ;  a0 : 0 < a;  ha : ∀ b ∈ tsupport f, a ≤ wall m b
    exact (eventually_le_nhds (half_pos a0)).mono fun ε e x hx => by linarith [ha x hx] :
      ∀ᶠ ε in 𝓝 (0 : ℝ), ∀ m, ∀ x ∈ tsupport f, 2 * ε ≤ wall m x)).exists_gt
  --> ε : ℝ;  h1 : 0 < ε;  h3 : M * (2 * ε) ^ 2 ≤ 1
  --> h2 : ∀ (i : Fin N × Fin N), ∀ x ∈ tsupport f, 2 * ε ≤ wall i x
  obtain ⟨lg, h, c1, c2, d, an, eq⟩ := exists_log h1
  --> lg h : ℝ → ℝ;  c1 : ContDiff ℝ ∞ lg;  c2 : ContDiff ℝ ∞ h;  d : ∀ (r : ℝ), HasDerivAt lg (h r) r
  --> an : ∀ (r : ℝ), ∃ k, 0 < k ∧ (k = r ∨ k ≤ 2 * ε) ∧ deriv h r = -(k ^ 2)⁻¹
  --> eq : ∀ (r : ℝ), 2 * ε ≤ r → lg r = Real.log r ∧ h r = r⁻¹
  set W := fun x => S x - l * ∑ m, lg (wall m x) with hW
  have cW : ContDiff ℝ ∞ W := cS.sub (contDiff_const.mul (.sum fun m _ => c1.comp (wall_cd m)))
  have dW (i x) : HP i x W (pd i S x - l * ∑ m, h (wall m x) * wall' m i) :=
    (HP.cd cS i x).sub ((HP.sum _ fun m => (wall_hp m i x).comp (d _)).cmul l)
  have hu := hf.mul fun _ _ => cW.exp.contDiffAt
  --> hu : TF fun x => f x * Real.exp (W x)
  have ex (x) : Real.exp (-(2 * W x)) = (Real.exp (W x))⁻¹ ^ 2 := by rw [← Real.exp_neg, ← Real.exp_nat_mul]; /-> ⊢ Real.exp (-(2 * W x)) = Real.exp (↑2 * -W x) -/ simp
  have P := poincare (W := fun x => 2 * W x) (κ := 2 * γ) (contDiff_const.mul cW) hu (by linarith) (fun x ξ => ?_) ?_
  --> P : 0 ≤ ∫ (x : Pt N), Real.exp (-(2 * W x)) * (∑ i, pd i (fun x => f x * Real.exp (W x)) x ^ 2 - 2 * γ * (f x * Real.exp (W x)) ^ 2)
  · have a := (((TF.sum fun i => (hu.pd i).sq).sub (hu.sq.cmul (2 * γ))).lmul fun _ _ => (contDiff_const (c := 2).mul cW).neg.exp.contDiffAt).cmul (1 / 2)
    --> a : TF fun x => 1 / 2 * (Real.exp (-(2 * W x)) * (∑ i, pd i (fun x => f x * Real.exp (W x)) x ^ 2 - 2 * γ * (f x * Real.exp (W x)) ^ 2))
    rw [squares_local hl (cd_pd cS) hf]
    --> ⊢ 0 ≤ ∫ (x : Pt N), 1 / 2 * ∑ i, (pd i f x - (l * om i x - pd i S x) * f x) ^ 2 + (localEnergy l (fun i => pd i S) x - (E + γ)) * f x ^ 2
    refine le_trans (by rw [integral_const_mul]; linarith) (integral_mono a.int (hf.squares l (cd_pd cS) _).int fun x => ?_)
    --> x : Pt N
    --> ⊢ 1 / 2 * (Real.exp (-(2 * W x)) * (∑ i, pd i (fun x => f x * Real.exp (W x)) x ^ 2 - 2 * γ * (f x * Real.exp (W x)) ^ 2)) ≤ …
    have this (i) : pd i (fun x => f x * Real.exp (W x)) x = Real.exp (W x) * (pd i f x - (l * om i x - pd i S x) * f x) := by
      rw [((HP.cd hf.cd i x).mul ((dW i x).comp (Real.hasDerivAt_exp _))).2]
      --> ⊢ pd i f x * Real.exp (W x) + f x * (Real.exp (W x) * (pd i S x - l * ∑ m, h (wall m x) * wall' m i)) = …
      by_cases z : f x = 0
      --> z : f x = 0
      · simp [z, mul_comm]
      --> z : ¬f x = 0
      · simp only [(eq _ (h2 _ x (subset_tsupport f z))).2, om_eq]; /-> ⊢ pd i f x * Real.exp (W x) + f x * (Real.exp (W x) * (pd i S x - l * om i x)) = … -/ ring
    have k : E * f x ^ 2 ≤ localEnergy l (fun i => pd i S) x * f x ^ 2 := by
      by_cases z : x ∈ Ch N
      --> z : x ∈ Ch N
      · gcongr; /-> ⊢ E ≤ localEnergy l (fun i => pd i S) x -/ exact low x z
      --> z : x ∉ Ch N
      · simp [hf.off z]
    simp only [this, ex, mul_pow, ← mul_sum]
    --> ⊢ 1 / 2 * ((Real.exp (W x))⁻¹ ^ 2 * (Real.exp (W x) ^ 2 * … - 2 * γ * (f x ^ 2 * Real.exp (W x) ^ 2))) ≤ 1 / 2 * ∑ i, (pd i f x - (l * om i x - pd i S x) * f x) ^ 2 + …
    generalize ∑ i, (pd i f x - (l * om i x - pd i S x) * f x) ^ 2 = q
    --> q : ℝ  ⊢ 1 / 2 * ((Real.exp (W x))⁻¹ ^ 2 * (Real.exp (W x) ^ 2 * q - …)) ≤ 1 / 2 * q + …
    refine le_of_eq_of_le (b := 1 / 2 * q - γ * f x ^ 2) (by field_simp) (by linarith)
  --> x ξ : Pt N  ⊢ 2 * γ * ∑ i, ξ i ^ 2 ≤ ∑ i, ∑ j, pd j (pd i fun x => 2 * W x) x * ξ i * ξ j
  · have this (i j) : pd j (pd i fun x => 2 * W x) x * ξ i * ξ j = 2 * (pd j (pd i S) x * ξ i * ξ j) -
        2 * l * ∑ m, deriv h (wall m x) * (wall' m i * ξ i * (wall' m j * ξ j)) := by
      rw [funext fun x => ((dW i x).cmul 2).2, (((HP.cd (cd_pd cS i) j x).sub ((HP.sum univ fun m =>
        ((wall_hp m j x).comp (c2.differentiable (by simp) _).hasDerivAt).mul (.const j x (wall' m i))).cmul l)).cmul 2).2]
      --> ⊢ 2 * (pd j (pd i S) x - l * ∑ m, (deriv h (wall m x) * wall' m j * wall' m i + h (wall m x) * 0)) * ξ i * ξ j = …
      simp only [mul_sub, sub_mul, mul_sum, sum_mul]; congr 1; ring; /-> ⊢ ∑ i_1, 2 * (l * (deriv h (wall i_1 x) * wall' i_1 j * wall' i_1 i + h (wall i_1 x) * 0)) * ξ i * ξ j = ∑ i_1, 2 * l * (deriv h (wall i_1 x) * (wall' i_1 i * ξ i * (wall' i_1 j * ξ j))) -/ exact sum_congr rfl fun _ _ => by ring
    have k : ∑ i, ∑ j, ∑ m, deriv h (wall m x) * (wall' m i * ξ i * (wall' m j * ξ j)) +
        ∑ m : Fin N × Fin N, ρ (x m.1) (x m.2) * (∑ i, wall' m i * ξ i) ^ 2 ≤ 0 := by
      rw [sum_comm_cycle, ← sum_add_distrib]
      --> ⊢ ∑ x_1, (∑ x_2, ∑ y, deriv h (wall x_1 x) * (wall' x_1 x_2 * ξ x_2 * (wall' x_1 y * ξ y)) + ρ (x x_1.1) (x x_1.2) * (∑ i, wall' x_1 i * ξ i) ^ 2) ≤ 0
      refine sum_nonpos fun m _ => ?_
      --> m : Fin N × Fin N;  x✝ : m ∈ univ
      --> ⊢ ∑ x_1, ∑ y, deriv h (wall m x) * (wall' m x_1 * ξ x_1 * (wall' m y * ξ y)) + ρ (x m.1) (x m.2) * (∑ i, wall' m i * ξ i) ^ 2 ≤ 0
      by_cases lt : m.1 < m.2
      swap; /-> lt : ¬m.1 < m.2 -/ simp [wall', lt]
      --> lt : m.1 < m.2
      simp only [← mul_sum, ← sum_mul, ← sq, ← add_mul]
      --> ⊢ (deriv h (wall m x) + ρ (x m.1) (x m.2)) * (∑ i, wall' m i * ξ i) ^ 2 ≤ 0
      obtain ⟨k, k0, k1, k2⟩ := an (wall m x)
      --> k : ℝ;  k0 : 0 < k;  k1 : k = wall m x ∨ k ≤ 2 * ε;  k2 : deriv h (wall m x) = -(k ^ 2)⁻¹
      refine mul_nonpos_of_nonpos_of_nonneg ?_ (sq_nonneg _)
      --> ⊢ deriv h (wall m x) + ρ (x m.1) (x m.2) ≤ 0
      rw [k2, neg_add_nonpos_iff, ← one_div, le_div_iff₀ (by positivity)]
      --> ⊢ ρ (x m.1) (x m.2) * k ^ 2 ≤ 1
      rcases k1 with k1 | k1
      --> k1 : k = wall m x
      · rw [k1, wall, if_pos lt]; /-> ⊢ ρ (x m.1) (x m.2) * (x m.2 - x m.1) ^ 2 ≤ 1 -/ exact (hρ _ _).2
      --> k1 : k ≤ 2 * ε
      · exact (mul_le_mul (hρ _ _).1 (by gcongr) (sq_nonneg _) M0).trans h3
    simp only [this, sum_sub_distrib, ← mul_sum]
    --> ⊢ 2 * γ * ∑ i, ξ i ^ 2 ≤ 2 * ∑ i, ∑ i_1, pd i_1 (pd i S) x * ξ i * ξ i_1 - 2 * l * ∑ i, ∑ i_1, ∑ m, deriv h (wall m x) * (wall' m i * ξ i * (wall' m i_1 * ξ i_1))
    nlinarith [hess x ξ]
  --> ⊢ ∫ (x : Pt N), Real.exp (-(2 * W x)) * (f x * Real.exp (W x)) = 0
  · rw [← mean]; congr 1; ext x
    --> x : Pt N  ⊢ … = f x * (fun x => Real.exp (-(S x - l * ∑ m, Real.log (wall m x)))) x
    by_cases z : f x = 0
    --> z : f x = 0
    · simp [z]
    --> z : ¬f x = 0
    · simp only [← (eq _ (h2 _ x (subset_tsupport f z))).1]
      --> ⊢ Real.exp (-(2 * W x)) * (f x * Real.exp (W x)) = f x * Real.exp (-(S x - l * ∑ x_1, lg (wall x_1 x)))
      rw [ex, Real.exp_neg]; simp only [hW]; /-> ⊢ (Real.exp (S x - l * ∑ m, lg (wall m x)))⁻¹ ^ 2 * (f x * Real.exp (S x - l * ∑ m, lg (wall m x))) = f x * (Real.exp (S x - l * ∑ m, lg (wall m x)))⁻¹ -/ field_simp

theorem low_of_local {l E : ℝ} (hl : l * (l - 1) = repulsion) {F : Fin N → Pt N → ℝ} (cF : ∀ i, ContDiff ℝ ∞ (F i))
    (low : ∀ x ∈ Ch N, E ≤ localEnergy l F x) (f : Pt N → ℝ) (hf : TF f) : 0 ≤ ∫ x, dens E f x := by
  rw [squares_local hl cF hf]
  --> ⊢ 0 ≤ ∫ (x : Pt N), 1 / 2 * ∑ i, (pd i f x - (l * om i x - F i x) * f x) ^ 2 + (localEnergy l F x - E) * f x ^ 2
  refine integral_nonneg fun x => add_nonneg (by positivity) ?_
  --> x : Pt N  ⊢ 0 ≤ (localEnergy l F x - E) * f x ^ 2
  by_cases z : x ∈ Ch N
  --> z : x ∈ Ch N
  · exact mul_nonneg (sub_nonneg.2 (low x z)) (sq_nonneg _)
  --> z : x ∉ Ch N
  · simp [hf.off z]

end Cal
end

/-! ## The local certificate -/
noncomputable section
namespace Cal
open Finset Numerics
open scoped ContDiff

lemma params : repulsion = coupling ∧ quadratic = second ∧ quartic = fourth ∧ 0 < coupling ∧ 0 < fourth ∧ 0 < N := by
  norm_num [repulsion, coupling, quadratic, second, quartic, fourth, N]
lemma lam_eq : lam * (lam - 1) = repulsion := by
  rw [params.1, lam]; /-> ⊢ (1 + √(1 + 4 * coupling)) / 2 * ((1 + √(1 + 4 * coupling)) / 2 - 1) = coupling -/ linear_combination Real.sq_sqrt (by linarith [params.2.2.2.1] : 0 ≤ 1 + 4 * coupling) / 4
lemma lam_gt : 1 < lam := by
  have := Real.lt_sqrt_of_sq_lt (by linarith [params.2.2.2.1] : 1 ^ 2 < 1 + 4 * coupling)
  --> this : 1 < √(1 + 4 * coupling)
  rw [lam]; /-> ⊢ 1 < (1 + √(1 + 4 * coupling)) / 2 -/ linarith
lemma N_pos : (0 : ℝ) < N := by exact_mod_cast params.2.2.2.2.2

section trig
open Polynomial
/-- A trigonometric polynomial of degree at most `D` in `2 arctan (x / width)`. -/
def TT (D : ℕ) (f : ℝ → ℝ) : Prop := ∃ P : ℝ[X], P.natDegree ≤ 2 * D ∧ ∀ x, P.eval x = (width ^ 2 + x ^ 2) ^ D * f x

variable {D D' : ℕ} {f g : ℝ → ℝ}
lemma TT.const (c : ℝ) : TT D fun _ => c :=
  ⟨(C (width ^ 2) + X ^ 2) ^ D * C c, by compute_degree; omega, by simp⟩
lemma TT.add : TT D f → TT D g → TT D fun x => f x + g x :=
  fun ⟨P, a, b⟩ ⟨Q, c, d⟩ => ⟨P + Q, natDegree_add_le_of_degree_le a c, fun x => by simp [b, d, mul_add]⟩
lemma TT.mul : TT D f → TT D' g → TT (D + D') fun x => f x * g x :=
  fun ⟨P, a, b⟩ ⟨Q, c, d⟩ => ⟨P * Q, natDegree_mul_le.trans (by omega), fun x => by simp only [eval_mul, b, d, pow_add]; /-> ⊢ (width ^ 2 + x ^ 2) ^ D * f x * ((width ^ 2 + x ^ 2) ^ D' * g x) = (width ^ 2 + x ^ 2) ^ D * (width ^ 2 + x ^ 2) ^ D' * (f x * g x) -/ ring⟩
lemma TT.cmul (c : ℝ) (h : TT D f) : TT D fun x => c * f x := by simpa using (TT.const (D := 0) c).mul h
lemma TT.mulc (c : ℝ) (h : TT D f) : TT D fun x => f x * c := h.mul (.const (D := 0) c)
lemma TT.sub (h : TT D f) (k : TT D g) : TT D fun x => f x - g x := by simpa [sub_eq_add_neg] using h.add (k.cmul (-1))
lemma TT.mono (h : TT D f) (k : D ≤ D') : TT D' f := by simpa [k] using h.mul (.const (D := D' - D) 1)
lemma TT.congr (h : TT D f) (k : ∀ x, f x = g x) : TT D g := _root_.funext k ▸ h
lemma TT.sum {n : ℕ} {f : ℕ → ℝ → ℝ} (h : ∀ p < n, TT D (f p)) : TT D fun x => ∑ p ∈ range n, f p x := by
  induction n with
  --> h : ∀ p < 0, TT D (f p)  ⊢ TT D fun x => ∑ p ∈ range 0, f p x
  | zero => exact .const 0
  --> ih : (∀ p < n, TT D (f p)) → TT D fun x => ∑ p ∈ range n, f p x;  h : ∀ p < n + 1, TT D (f p)
  --> ⊢ TT D fun x => ∑ p ∈ range (n + 1), f p x
  | succ n ih => simpa only [sum_range_succ] using (ih fun p k => h p (by omega)).add (h n (by omega))

def sl (f f' : ℝ → ℝ) (x y : ℝ) : ℝ := if x = y then f' x else (f x - f y) / (x - y)
lemma sl_symm (f f' x y) : sl f f' x y = sl f f' y x := by unfold sl; /-> ⊢ (if x = y then f' x else (f x - f y) / (x - y)) = if y = x then f' y else (f y - f x) / (y - x) -/ grind

variable (hb : 0 < width)
include hb

lemma TT.sl {f'} (h : TT D f) (d : ∀ x, HasDerivAt f (f' x) x) (y : ℝ) : TT D fun x => sl f f' x y := by
  obtain ⟨P, a, b⟩ := h.sub (.const (f y))
  --> P : ℝ[X];  a : P.natDegree ≤ 2 * D
  --> b : ∀ (x : ℝ), eval x P = (width ^ 2 + x ^ 2) ^ D * (fun x => f x - f y) x
  have e := mul_divByMonic_eq_iff_isRoot.2 (show P.IsRoot y by simp [b])
  --> e : (X - C y) * (P /ₘ (X - C y)) = P
  refine ⟨P /ₘ (X - C y), (natDegree_le_natDegree (degree_divByMonic_le _ _)).trans a, ?_⟩
  --> ⊢ ∀ (x : ℝ), eval x (P /ₘ (X - C y)) = (width ^ 2 + x ^ 2) ^ D * (fun x => Cal.sl f f' x y) x
  generalize P /ₘ (X - C y) = Q at e
  --> Q : ℝ[X];  e : (X - C y) * Q = P
  --> ⊢ ∀ (x : ℝ), eval x Q = (width ^ 2 + x ^ 2) ^ D * (fun x => Cal.sl f f' x y) x
  have s (x) : Cal.sl f f' x y = dslope f y x := by
    by_cases k : x = y
    --> k : x = y
    · simp [Cal.sl, k, (d y).deriv]
    --> k : ¬x = y
    · simp [Cal.sl, k, dslope_of_ne, slope_def_field]
  have c : Continuous (dslope f y) := continuousOn_univ.1 ((continuousOn_dslope Filter.univ_mem).2
    ⟨fun x _ => (d x).continuousAt.continuousWithinAt, (d y).differentiableAt⟩)
  simp only [s]
  --> ⊢ ∀ (x : ℝ), eval x Q = (width ^ 2 + x ^ 2) ^ D * dslope f y x
  refine congrFun (Q.continuous.ext_on (dense_compl_singleton y) (by fun_prop) fun x (k : x ≠ y) => ?_)
  --> x : ℝ;  k : x ≠ y  ⊢ (fun x => eval x Q) x = (width ^ 2 + x ^ 2) ^ D * dslope f y x
  simp only [← s, Cal.sl, k, if_false, ← mul_div_assoc, ← b, ← e]; /-> ⊢ eval x Q = eval x ((X - C y) * Q) / (x - y) -/ simp [sub_ne_zero.2 k]

lemma turn_tt : TT 1 turn ∧ TT 1 fun x => x * turn x :=
  ⟨⟨C (2 * width), by compute_degree!, fun x => by simp only [eval_C, turn]; /-> ⊢ 2 * width = (width ^ 2 + x ^ 2) ^ 1 * (2 * width / (width ^ 2 + x ^ 2)) -/ field_simp⟩,
    ⟨C (2 * width) * X, by compute_degree!, fun x => by simp only [eval_mul, eval_X, eval_C, turn]; /-> ⊢ 2 * width * x = (width ^ 2 + x ^ 2) ^ 1 * (x * (2 * width / (width ^ 2 + x ^ 2))) -/ field_simp⟩⟩

lemma cos_tt (m : ℕ) (c : ℝ) : TT m fun x => Real.cos (m * (2 * Real.arctan (x / width)) - c) := by
  induction m generalizing c with
  --> ⊢ TT 0 fun x => Real.cos (↑0 * (2 * Real.arctan (x / width)) - c)
  | zero => simpa using TT.const _
  | succ m ih =>
    --> ih : ∀ (c : ℝ), TT m fun x => Real.cos (↑m * (2 * Real.arctan (x / width)) - c)
    --> ⊢ TT (m + 1) fun x => Real.cos (↑(m + 1) * (2 * Real.arctan (x / width)) - c)
    refine (((ih c).mul (((turn_tt hb).1.cmul width).sub (.const 1))).sub ((ih (c + Real.pi / 2)).mul (turn_tt hb).2)).congr fun x => ?_
    --> x : ℝ
    --> ⊢ Real.cos (↑m * (2 * Real.arctan (x / width)) - c) * (width * turn x - 1) - Real.cos (↑m * (2 * Real.arctan (x / width)) - (c + Real.pi / 2)) * (x * turn x) = …
    have s : Real.sin (Real.arctan (x / width)) = x / width * Real.cos (Real.arctan (x / width)) := by
      rw [Real.sin_arctan, Real.cos_arctan]; /-> ⊢ x / width / √(1 + (x / width) ^ 2) = x / width * (1 / √(1 + (x / width) ^ 2)) -/ ring
    rw [← sub_sub, Real.cos_sub_pi_div_two, Nat.cast_succ, add_one_mul, add_sub_right_comm, Real.cos_add, Real.cos_two_mul,
      Real.sin_two_mul, s, mul_assoc 2, mul_assoc (x / width), ← sq, Real.cos_sq_arctan, turn]
    --> ⊢ … * (width * (2 * width / (width ^ 2 + x ^ 2)) - 1) - Real.sin (↑m * (2 * Real.arctan (x / width)) - c) * (x * (2 * width / (width ^ 2 + x ^ 2))) = Real.cos (↑m * (2 * Real.arctan (x / width)) - c) * (2 * (1 / (1 + (x / width) ^ 2)) - 1) - Real.sin (↑m * (2 * Real.arctan (x / width)) - c) * (2 * (x / width * (1 / (1 + (x / width) ^ 2))))
    congr 2 <;> field_simp

lemma wave_tt {p D : ℕ} (h : p < 2 * D + 1) : TT D (wave p) ∧ TT (D + 1) (wave1 p) ∧ TT (D + 1) (fun x => x * wave1 p x) ∧
    TT (D + 1 + 1) (wave2 p) := by
  have c : TT D fun x => Real.cos (angle p x) := (cos_tt hb ((p + 1) / 2) _).mono (by omega)
  have s : TT D fun x => Real.sin (angle p x) := ((cos_tt hb ((p + 1) / 2) (↑(p % 2) * Real.pi / 2 + Real.pi / 2)).mono (by omega)).congr
    fun x => by rw [← sub_sub, Real.cos_sub_pi_div_two]; /-> x : ℝ  ⊢ Real.sin (↑((p + 1) / 2) * (2 * Real.arctan (x / width)) - ↑(p % 2) * Real.pi / 2) = Real.sin (angle p x) -/ rfl
  obtain ⟨t, u⟩ := turn_tt hb
  --> t : TT 1 turn;  u : TT 1 fun x => x * turn x
  exact ⟨c, ((s.mul t).cmul (-mode p)).congr fun x => by rw [wave1]; ring, ((s.mul u).cmul (-mode p)).congr fun x => by rw [wave1]; /-> x : ℝ  ⊢ -mode p * (Real.sin (angle p x) * (x * turn x)) = x * (-mode p * turn x * Real.sin (angle p x)) -/ ring,
    (((((s.mul u).cmul width⁻¹).sub ((c.mul t).cmul (mode p))).mul t).cmul (mode p)).congr fun x => by rw [wave2]; /-> x : ℝ  ⊢ mode p * ((width⁻¹ * (Real.sin (angle p x) * (x * turn x)) - mode p * (Real.cos (angle p x) * turn x)) * turn x) = mode p * turn x * (x * turn x / width * Real.sin (angle p x) - mode p * turn x * Real.cos (angle p x)) -/ ring⟩

lemma wave_deriv (p x) : HasDerivAt (wave p) (wave1 p x) x ∧ HasDerivAt (wave1 p) (wave2 p x) x := by
  have a : HasDerivAt (angle p) (mode p * turn x) x :=
    ((((hasDerivAt_id' x).div_const width).arctan.const_mul 2).const_mul (mode p)).sub_const _ |>.congr_deriv (by rw [turn]; /-> ⊢ mode p * (2 * (1 / (1 + (x / width) ^ 2) * (1 / width))) = mode p * (2 * width / (width ^ 2 + x ^ 2)) -/ field_simp)
  have t : HasDerivAt turn (-x * turn x ^ 2 / width) x :=
    ((hasDerivAt_const x (2 * width)).div ((hasDerivAt_pow 2 x).const_add (width ^ 2)) (by positivity)).congr_deriv (by simp [turn]; /-> ⊢ -(2 * width * (2 * x)) / (width ^ 2 + x ^ 2) ^ 2 = -(x * (2 * width / (width ^ 2 + x ^ 2)) ^ 2) / width -/ field_simp)
  exact ⟨a.cos.congr_deriv (by rw [wave1]; ring), ((t.const_mul (-mode p)).mul a.sin).congr_deriv (by rw [wave2]; /-> ⊢ -mode p * (-x * turn x ^ 2 / width) * Real.sin (angle p x) + -mode p * turn x * (Real.cos (angle p x) * (mode p * turn x)) = mode p * turn x * (x * turn x / width * Real.sin (angle p x) - mode p * turn x * Real.cos (angle p x)) -/ ring)⟩

lemma TT.interp (h : TT D f) (inj : Set.InjOn (node D) (range (2 * D + 1))) (x) :
    f x ^ 2 ≤ (∑ i ∈ range (2 * D + 1), cardinal D i x ^ 2) * ∑ i ∈ range (2 * D + 1), f (node D i) ^ 2 := by
  obtain ⟨P, a, b⟩ := h
  --> P : ℝ[X];  a : P.natDegree ≤ 2 * D;  b : ∀ (x : ℝ), eval x P = (width ^ 2 + x ^ 2) ^ D * f x
  refine le_of_eq_of_le (congrArg (· ^ 2) ?_) (sum_mul_sq_le_sq_mul_sq _ _ _)
  --> ⊢ f x = ∑ i ∈ range (2 * D + 1), cardinal D i x * f (node D i)
  refine mul_left_cancel₀ (by positivity : (width ^ 2 + x ^ 2) ^ D ≠ 0) ?_
  --> ⊢ (width ^ 2 + x ^ 2) ^ D * f x = (width ^ 2 + x ^ 2) ^ D * …
  rw [← b, Lagrange.eq_interpolate inj (f := P) (degree_le_natDegree.trans_lt (by rw [card_range]; /-> ⊢ ↑P.natDegree < ↑(2 * D + 1) -/ exact_mod_cast (by omega))),
    Lagrange.interpolate_eq_sum, eval_finset_sum, mul_sum]
  --> ⊢ ∑ i ∈ range (2 * D + 1), eval x (C (eval (node D i) P / ∏ j ∈ (range (2 * D + 1)).erase i, (node D i - node D j)) * ∏ j ∈ (range (2 * D + 1)).erase i, (X - C (node D j))) = ∑ i ∈ range (2 * D + 1), (width ^ 2 + x ^ 2) ^ D * (cardinal D i x * f (node D i))
  refine sum_congr rfl fun i _ => ?_
  --> i : ℕ;  x✝ : i ∈ range (2 * D + 1)
  --> ⊢ eval x (C (eval (node D i) P / ∏ j ∈ (range (2 * D + 1)).erase i, (node D i - node D j)) * ∏ j ∈ (range (2 * D + 1)).erase i, (X - C (node D j))) = (width ^ 2 + x ^ 2) ^ D * (cardinal D i x * f (node D i))
  simp only [cardinal, prod_ite, prod_const_one, one_mul, ← ne_eq, filter_ne', prod_div_distrib, eval_mul, eval_C, eval_prod, eval_sub, eval_X, b]
  --> ⊢ ((width ^ 2 + node D i ^ 2) ^ D * f (node D i) / …) * ∏ x_1 ∈ (range (2 * D + 1)).erase i, (x - node D x_1) = (width ^ 2 + x ^ 2) ^ D * ((width ^ 2 + node D i ^ 2) ^ D * ((∏ x_1 ∈ (range (2 * D + 1)).erase i, (x - node D x_1)) / ∏ x ∈ (range (2 * D + 1)).erase i, (node D i - node D x)) / (width ^ 2 + x ^ 2) ^ D * f (node D i))
  field_simp

/-- The interpolation bound: a crude bound at twice the degree gives a sharp one. -/
lemma lebesgue (h1 : ∀ n < 2 * order + 1, ∀ i < 2 * n + 1, ∀ j < i, node n i ≠ node n j)
    (h2 : (∑ i ∈ range (2 * (2 * order) + 1), crude (2 * order) i) *
      ∑ i ∈ range (2 * (2 * order) + 1), (∑ j ∈ range nodes, cardinal order j (node (2 * order) i) ^ 2 - 1) ^ 2 ≤ 1) :
    Set.InjOn (node order) (range nodes) ∧ ∀ f, TT order f → ∀ x, f x ^ 2 ≤ 2 * ∑ i ∈ range nodes, f (node order i) ^ 2 := by
  have inj (n) (h : n < 2 * order + 1) : Set.InjOn (node n) (range (2 * n + 1)) := fun i hi j hj e =>
    le_antisymm (not_lt.1 fun k => h1 n h i (mem_range.1 hi) j k e) (not_lt.1 fun k => h1 n h j (mem_range.1 hj) i k e.symm)
  refine ⟨inj _ (by omega), fun f h x => (h.interp hb (inj _ (by omega)) x).trans (mul_le_mul_of_nonneg_right ?_ (by positivity))⟩
  --> f : ℝ → ℝ;  h : TT order f;  x : ℝ  ⊢ ∑ i ∈ range (2 * order + 1), cardinal order i x ^ 2 ≤ 2
  have c (i) (hi : i < nodes) : TT order (cardinal order i) := by
    refine ⟨C ((width ^ 2 + node order i ^ 2) ^ order / ∏ j ∈ (range (2 * order + 1)).erase i, (node order i - node order j)) *
      Lagrange.nodal ((range (2 * order + 1)).erase i) (node order), (natDegree_C_mul_le _ _).trans ?_, fun x => ?_⟩
    --> ⊢ (Lagrange.nodal ((range (2 * order + 1)).erase i) (node order)).natDegree ≤ 2 * order
    · rw [Lagrange.natDegree_nodal, card_erase_of_mem (mem_range.2 (show i < 2 * order + 1 from hi))]; /-> ⊢ #(range (2 * order + 1)) - 1 ≤ 2 * order -/ simp
    --> ⊢ eval x (C ((width ^ 2 + node order i ^ 2) ^ order / ∏ j ∈ (range (2 * order + 1)).erase i, (node order i - node order j)) * Lagrange.nodal ((range (2 * order + 1)).erase i) (node order)) = (width ^ 2 + x ^ 2) ^ order * cardinal order i x
    · simp only [cardinal, prod_ite, prod_const_one, one_mul, ← ne_eq, filter_ne', prod_div_distrib, eval_mul, eval_C, Lagrange.eval_nodal]
      --> ⊢ … * ∏ i ∈ (range (2 * order + 1)).erase i, (x - node order i) = (width ^ 2 + x ^ 2) ^ order * ((width ^ 2 + node order i ^ 2) ^ order * ((∏ x_1 ∈ (range (2 * order + 1)).erase i, (x - node order x_1)) / ∏ j ∈ (range (2 * order + 1)).erase i, (node order i - node order j)) / (width ^ 2 + x ^ 2) ^ order)
      field_simp
  have t : TT (2 * order) fun x => ∑ j ∈ range nodes, cardinal order j x ^ 2 - 1 :=
    (TT.sum fun i hi => (((c i hi).mul (c i hi)).mono (by omega)).congr fun x => (sq _).symm).sub (.const 1)
  have k := ((t.interp hb (inj _ (by omega)) x).trans (mul_le_mul_of_nonneg_right (sum_le_sum fun i _ => ?_) (by positivity))).trans h2
  --> k : (∑ j ∈ range nodes, cardinal order j x ^ 2 - 1) ^ 2 ≤ 1
  · have := le_of_abs_le ((sq_le_one_iff_abs_le_one _).1 k); unfold nodes at this; /-> this : ∑ j ∈ range (2 * order + 1), cardinal order j x ^ 2 - 1 ≤ 1 -/ linarith
  --> i : ℕ;  x✝ : i ∈ range (2 * (2 * order) + 1)  ⊢ cardinal (2 * order) i x ^ 2 ≤ crude (2 * order) i
  · rename_i hi
    --> hi : i ∈ range (2 * (2 * order) + 1)
    generalize 2 * order = n at hi
    --> n : ℕ;  hi : i ∈ range (2 * n + 1)  ⊢ cardinal n i x ^ 2 ≤ crude n i
    simp only [cardinal, crude, prod_ite, prod_const_one, one_mul, ← ne_eq, filter_ne']
    --> ⊢ (((width ^ 2 + node n i ^ 2) ^ n * ∏ x_1 ∈ (range (2 * n + 1)).erase i, (x - node n x_1) / (node n i - node n x_1)) / (width ^ 2 + x ^ 2) ^ n) ^ 2 ≤ ((width ^ 2 + node n i ^ 2) ^ n) ^ 2 * ∏ x ∈ (range (2 * n + 1)).erase i, (1 + (node n x / width) ^ 2) / (node n i - node n x) ^ 2
    rw [mul_div_assoc, mul_pow]; gcongr
    --> ⊢ ((∏ x_1 ∈ (range (2 * n + 1)).erase i, …) / (width ^ 2 + x ^ 2) ^ n) ^ 2 ≤ …
    rw [div_pow, ← prod_pow, div_le_iff₀ (by positivity), ← pow_mul,
      show n * 2 = #((range (2 * n + 1)).erase i) by rw [card_erase_of_mem hi]; simp [mul_comm], ← prod_const, ← prod_mul_distrib]
    --> ⊢ ∏ x_1 ∈ (range (2 * n + 1)).erase i, ((x - node n x_1) / (node n i - node n x_1)) ^ 2 ≤ ∏ x_1 ∈ (range (2 * n + 1)).erase i, (1 + (node n x_1 / width) ^ 2) / (node n i - node n x_1) ^ 2 * (width ^ 2 + x ^ 2)
    refine prod_le_prod (fun _ _ => sq_nonneg _) fun j _ => ?_
    --> j : ℕ;  x✝ : j ∈ (range (2 * n + 1)).erase i
    --> ⊢ ((x - node n j) / (node n i - node n j)) ^ 2 ≤ (1 + (node n j / width) ^ 2) / (node n i - node n j) ^ 2 * (width ^ 2 + x ^ 2)
    rw [div_pow, div_mul_eq_mul_div]; gcongr
    --> ⊢ (x - node n j) ^ 2 ≤ (1 + (node n j / width) ^ 2) * (width ^ 2 + x ^ 2)
    obtain ⟨y, hy⟩ : ∃ y, node n j = y * width := ⟨_, (div_mul_cancel₀ _ hb.ne').symm⟩
    rw [hy, mul_div_cancel_right₀ _ hb.ne']; /-> ⊢ (x - y * width) ^ 2 ≤ (1 + y ^ 2) * (width ^ 2 + x ^ 2) -/ linarith [sq_nonneg (width + x * y)]
end trig

def bil (w : ℕ → ℕ → ℝ) (f g : ℕ → ℝ → ℝ) (x y : ℝ) : ℝ := ∑ p ∈ range waves, f p x * ∑ q ∈ range waves, w p q * g q y
def jas (p q : ℕ) : ℝ := jastrow p q + jastrow q p
lemma bil_symm (f g x y) : bil jas f g x y = bil jas g f y x := by
  simp only [bil, mul_sum]; rw [sum_comm]; /-> ⊢ ∑ y_1 ∈ range waves, ∑ x_1 ∈ range waves, f x_1 x * (jas x_1 y_1 * g y_1 y) = ∑ x_1 ∈ range waves, ∑ i ∈ range waves, g x_1 y * (jas x_1 i * f i x) -/ exact sum_congr rfl fun _ _ => sum_congr rfl fun _ _ => by unfold jas; /-> x✝³ : ℕ;  x✝² : x✝³ ∈ range waves;  x✝¹ : ℕ;  x✝ : x✝¹ ∈ range waves  ⊢ f x✝¹ x * ((jastrow x✝¹ x✝³ + jastrow x✝³ x✝¹) * g x✝³ y) = g x✝³ y * ((jastrow x✝³ x✝¹ + jastrow x✝¹ x✝³) * f x✝¹ x) -/ ring
lemma bil_l {D w f g y} (h : ∀ p < waves, TT D (f p)) : TT D fun x => bil w f g x y := .sum fun p k => (h p k).mulc _
lemma bil_r {D w f g x} (h : ∀ p < waves, TT D (g p)) : TT D fun y => bil w f g x y := .sum fun _ _ => (TT.sum fun q k => (h q k).cmul _).cmul _
lemma bil_d {D D' w f g} (h : ∀ p < waves, TT D (f p)) (h' : ∀ p < waves, TT D' (g p)) : TT (D + D') fun x => bil w f g x x :=
  .sum fun p k => (h p k).mul (.sum fun q k => (h' q k).cmul _)
lemma bil_hp {f f' g g' : ℕ → ℝ → ℝ} (h : ∀ p x, HasDerivAt (f p) (f' p x) x) (h' : ∀ p x, HasDerivAt (g p) (g' p x) x) (k i j : Fin N) (x : Pt N) :
    HP k x (fun x => bil jas f g (x i) (x j)) ((if i = k then bil jas f' g (x i) (x j) else 0) + if j = k then bil jas f g' (x i) (x j) else 0) :=
  (HP.sum _ fun p => ((HP.coord k x i).comp (h p _)).mul (.sum _ fun q => ((HP.coord k x j).comp (h' q _)).cmul _)).eq
    (by split_ifs <;> simp [bil, sum_add_distrib])

def sos (kind : ℕ) (x y z : ℝ) : ℝ := ∑ r ∈ range (rank kind), bil (squareTwo kind r) wave wave x y * bil (squareTwo kind r) wave wave x z
def three (x y z : ℝ) : ℝ := below x + (spring * (1 - lam + lam * N) / 2 - floor / N) - spring * (x * bil jas wave1 wave x y) -
  1 / 2 * (bil jas wave1 wave x y * bil jas wave1 wave x z) + (1 - lam) / 2 * bil jas wave2 wave x y + 1 / (2 * (N : ℝ)) * bil jas wave1 wave1 x x +
  lam * N / 2 * sl (fun x => bil jas wave1 wave x z) (fun x => bil jas wave2 wave x z) x y
/-- The exponent of the Jastrow factor. -/
def expo (x : Pt N) : ℝ := spring / 2 * ∑ i, x i * x i + 1 / (2 * (N : ℝ)) * ∑ i, ∑ j, bil jas wave wave (x i) (x j)

lemma expo_cd : ContDiff ℝ ∞ expo := by
  have this (p) : ContDiff ℝ ∞ (wave p) :=
    ((contDiff_const.mul (contDiff_const.mul (contDiff_id.div_const width).arctan)).sub contDiff_const).cos
  unfold expo bil; /-> ⊢ ContDiff ℝ ∞ fun x => spring / 2 * ∑ i, x i * x i + 1 / (2 * ↑N) * ∑ i, ∑ j, ∑ p ∈ range waves, wave p (x i) * ∑ q ∈ range waves, jas p q * wave q (x j) -/ fun_prop

variable (hb : 0 < width)
include hb

lemma expo_pd (k) : pd k expo = fun x => spring * x k + (N : ℝ)⁻¹ * ∑ j, bil jas wave1 wave (x k) (x j) := funext fun x => by
  --> ⊢ pd k expo x = spring * x k + (↑N)⁻¹ * ∑ j, bil jas wave1 wave (x k) (x j)
  have d (p x) := (wave_deriv hb p x).1
  --> d : ∀ (p : ℕ) (x : ℝ), HasDerivAt (wave p) (wave1 p x) x
  refine (((HP.sum univ fun i => (HP.coord k x i).mul (.coord k x i)).cmul _).add ((HP.sum univ fun i => .sum univ fun j => bil_hp d d k i j x).cmul _)).2.trans ?_
  --> ⊢ spring / 2 * ∑ m, ((if m = k then 1 else 0) * x m + x m * if m = k then 1 else 0) + 1 / (2 * ↑N) * ∑ m, ∑ m_1, ((if m = k then bil jas wave1 wave (x m) (x m_1) else 0) + if m_1 = k then bil jas wave wave1 (x m) (x m_1) else 0) = …
  simp [sum_add_distrib, bil_symm wave wave1]; /-> ⊢ spring / 2 * (x k + x k) + (↑N)⁻¹ * 2⁻¹ * (∑ x_1, bil jas wave1 wave (x k) (x x_1) + ∑ x_1, bil jas wave1 wave (x k) (x x_1)) = spring * x k + (↑N)⁻¹ * ∑ x_1, bil jas wave1 wave (x k) (x x_1) -/ ring

lemma expo_pd2 (i k x) : pd k (pd i expo) x =
    (if i = k then spring + (N : ℝ)⁻¹ * ∑ j, bil jas wave2 wave (x i) (x j) else 0) + (N : ℝ)⁻¹ * bil jas wave1 wave1 (x i) (x k) := by
  rw [expo_pd hb, (((HP.coord k x i).cmul _).add ((HP.sum univ fun j =>
    bil_hp (fun p x => (wave_deriv hb p x).2) (fun p x => (wave_deriv hb p x).1) k i j x).cmul _)).2]
  --> ⊢ (spring * if i = k then 1 else 0) + (↑N)⁻¹ * ∑ m, ((if i = k then bil jas wave2 wave (x i) (x m) else 0) + if m = k then bil jas wave1 wave1 (x i) (x m) else 0) = …
  by_cases h : i = k <;> simp [h, sum_add_distrib]; /-> h : i = k  ⊢ spring + (↑N)⁻¹ * (∑ x_1, bil jas wave2 wave (x k) (x x_1) + bil jas wave1 wave1 (x k) (x k)) = spring + (↑N)⁻¹ * ∑ x_1, bil jas wave2 wave (x k) (x x_1) + (↑N)⁻¹ * bil jas wave1 wave1 (x k) (x k) -/ ring

lemma degrees : (∀ p < waves, TT degree (wave p)) ∧ (∀ p < waves, TT (degree + 1) (wave1 p)) ∧ ∀ p < waves, TT order (wave2 p) :=
  ⟨fun _ h => (wave_tt hb h).1, fun _ h => (wave_tt hb h).2.1, fun _ h => (wave_tt hb (D := degree) h).2.2.2.mono (by unfold order; /-> ⊢ degree + 1 + 1 ≤ 2 * degree + 2 -/ omega)⟩

variable (inj : Set.InjOn (node order) (range nodes)) (leb : ∀ f, TT order f → ∀ x, f x ^ 2 ≤ 2 * ∑ i ∈ range nodes, f (node order i) ^ 2)
  (hs : 0 < slack)
include leb hs

lemma one_body (h : 2 * ∑ i ∈ range nodes, (restOne (node order i) - slack) ^ 2 ≤ slack ^ 2) (x : ℝ) :
    below x + spring ^ 2 / 2 * x ^ 2 ≤ quartic * x ^ 4 + quadratic * x ^ 2 := by
  have a : TT order fun x => (fourth * x ^ 4 + (second - spring ^ 2 / 2) * x ^ 2 - below x) * (width * turn x / 2) ^ 2 := by
    obtain ⟨P, a, b⟩ : TT (2 * degree) below := .sum fun p k => (wave_tt hb k).1.cmul _
    refine ((TT.mono (D := 2) (f := fun x => (fourth * x ^ 4 + (second - spring ^ 2 / 2) * x ^ 2) * (width * turn x / 2) ^ 2)
      ⟨.C (fourth * width ^ 4) * .X ^ 4 + .C ((second - spring ^ 2 / 2) * width ^ 4) * .X ^ 2, by compute_degree, fun x => ?_⟩ (by simp [order])).sub
      (((TT.mul ⟨P, a, b⟩ ((turn_tt hb).1.mul (turn_tt hb).1)).cmul (width ^ 2 / 4)))).congr fun x => by ring
    --> ⊢ Polynomial.eval x (Polynomial.C (fourth * width ^ 4) * Polynomial.X ^ 4 + Polynomial.C ((second - spring ^ 2 / 2) * width ^ 4) * Polynomial.X ^ 2) = (width ^ 2 + x ^ 2) ^ 2 * (fun x => (fourth * x ^ 4 + (second - spring ^ 2 / 2) * x ^ 2) * (width * turn x / 2) ^ 2) x
    simp only [Polynomial.eval_add, Polynomial.eval_mul, Polynomial.eval_C, Polynomial.eval_pow, Polynomial.eval_X, turn]; /-> ⊢ fourth * width ^ 4 * x ^ 4 + (second - spring ^ 2 / 2) * width ^ 4 * x ^ 2 = (width ^ 2 + x ^ 2) ^ 2 * (… * (width * (2 * width / (width ^ 2 + x ^ 2)) / 2) ^ 2) -/ field_simp
  have b (r) : TT (degree + 1) fun x => ∑ p ∈ range (2 * (degree + 1) + 1), squareOne r p * wave p x := .sum fun p k => (wave_tt hb k).1.cmul _
  have t : TT order restOne := a.sub (.sum fun r _ => (((b r).mul (b r)).mono (by unfold order; omega)).congr fun x => (sq _).symm)
  have k := (abs_le_of_sq_le_sq' ((leb _ (t.sub (.const slack)) x).trans h) hs.le).1
  --> k : -slack ≤ restOne x - slack
  have n : 0 ≤ ∑ r ∈ range (rank 3), (∑ p ∈ range (2 * (degree + 1) + 1), squareOne r p * wave p x) ^ 2 := by positivity
  have := nonneg_of_mul_nonneg_left (a := fourth * x ^ 4 + (second - spring ^ 2 / 2) * x ^ 2 - below x) (b := (width * turn x / 2) ^ 2)
    (by unfold restOne at k; linarith) (by unfold turn; /-> ⊢ 0 < (width * (2 * width / (width ^ 2 + x ^ 2)) / 2) ^ 2 -/ positivity)
  --> this : 0 ≤ fourth * x ^ 4 + (second - spring ^ 2 / 2) * x ^ 2 - below x
  rw [params.2.1, params.2.2.1]; /-> ⊢ below x + spring ^ 2 / 2 * x ^ 2 ≤ fourth * x ^ 4 + second * x ^ 2 -/ linarith

include inj in
lemma three_body (h : 8 * ∑ i ∈ range nodes, ∑ j ∈ range nodes, ∑ k ∈ range nodes,
    (rest i j k + rest i k j + rest j i k + rest j k i + rest k i j + rest k j i - slack) ^ 2 ≤ slack ^ 2) (x : Pt N) :
    0 ≤ ∑ i, ∑ j, ∑ k, three (x i) (x j) (x k) := by
  obtain ⟨d0, d1, d2⟩ := degrees hb
  --> d0 : ∀ p < waves, TT degree (wave p);  d1 : ∀ p < waves, TT (degree + 1) (wave1 p)
  --> d2 : ∀ p < waves, TT order (wave2 p)
  have o : order = 2 * degree + 2 := rfl
  obtain ⟨r, hr⟩ : ∃ r : ℝ → ℝ → ℝ → ℝ, r = fun x y z => three x y z - sos 0 x y z := ⟨_, rfl⟩
  have ts (y z) : TT order fun x => sl (fun x => bil jas wave1 wave x z) (fun x => bil jas wave2 wave x z) x y :=
    ((bil_l d1).mono (by omega)).sl hb (fun x => HasDerivAt.fun_sum fun p _ => (wave_deriv hb p x).2.mul_const _) y
  have t1 (y z) : TT order fun x => r x y z := by
    have a : TT order below := .sum fun p k => ((wave_tt hb k).1.mono (by omega)).cmul _
    have b : TT order fun x => x * bil jas wave1 wave x y := by
      simp only [bil, mul_sum _ (fun p => wave1 p _ * _), ← mul_assoc]
      --> ⊢ TT order fun x => ∑ x_1 ∈ range waves, x * wave1 x_1 x * ∑ q ∈ range waves, jas x_1 q * wave q y
      exact .sum fun p k => ((wave_tt hb (D := degree) k).2.2.1.mono (by omega)).mulc _
    rw [hr]
    --> ⊢ TT order fun x => (fun x y z => three x y z - sos 0 x y z) x y z
    exact ((((((a.add (.const _)).sub (b.cmul _)).sub ((((bil_l d1).mul (bil_l d1)).mono (by omega)).cmul _)).add ((bil_l d2).cmul _)).add
      (((bil_d d1 d1).mono (by omega)).cmul _)).add ((ts y z).cmul _)).sub (.sum fun r _ => ((bil_l d0).mul (bil_l d0)).mono (by omega))
  have br {w f x} : TT order fun y => bil w f wave x y := (bil_r d0).mono (by omega)
  have t2 (x z) : TT order fun y => r x y z := by
    rw [hr]
    --> ⊢ TT order fun y => (fun x y z => three x y z - sos 0 x y z) x y z
    exact ((((((TT.const _).sub ((br.cmul _).cmul _)).sub ((br.mulc _).cmul _)).add (br.cmul _)).add (.const _)).add
      (((ts x z).congr fun _ => sl_symm _ _ _ _).cmul _)).sub (.sum fun r _ => br.mulc _)
  have t3 (x y) : TT order fun z => r x y z := by
    rw [hr]
    --> ⊢ TT order fun z => (fun x y z => three x y z - sos 0 x y z) x y z
    refine (((((TT.const _).sub ((br.cmul _).cmul _)).add (.const _)).add (.const _)).add (.cmul _ ?_)).sub (.sum fun r _ => br.cmul _)
    --> ⊢ TT order fun z => sl (fun x => bil jas wave1 wave x z) (fun x => bil jas wave2 wave x z) x y
    unfold sl; split_ifs
    --> h✝ : x = y  ⊢ TT order fun z => (fun x => bil jas wave2 wave x z) x
    exacts [br, (br.sub br).mulc _]
  obtain ⟨f, hf⟩ : ∃ f : ℝ → ℝ → ℝ → ℝ, f = fun x y z => r x y z + r x z y + r y x z + r y z x + r z x y + r z y x - slack := ⟨_, rfl⟩
  have tf (y z) : TT order fun x => f x y z := hf ▸ ((((((t1 _ _).add (t1 _ _)).add (t2 _ _)).add (t3 _ _)).add (t2 _ _)).add (t3 _ _)).sub (.const _)
  have at' (i j k) (hi : i ∈ range nodes) (hj : j ∈ range nodes) : r (node order i) (node order j) (node order k) = rest i j k := by
    simp only [hr, three, sl, inj.eq_iff hi hj]; rfl
  have nn (x y z) : -slack ≤ f x y z := by
    refine (abs_le_of_sq_le_sq' (le_trans ?_ h) hs.le).1
    --> ⊢ f x y z ^ 2 ≤ 8 * ∑ i ∈ range nodes, ∑ j ∈ range nodes, ∑ k ∈ range nodes, (rest i j k + rest i k j + rest j i k + rest j k i + rest k i j + rest k j i - slack) ^ 2
    have two {a b : ℕ → ℝ} (h : ∀ i, a i ≤ b i) := mul_le_mul_of_nonneg_left (sum_le_sum (s := range nodes) fun i _ => h i) two_pos.le
    --> two : ∀ {a b : ℕ → ℝ}, (∀ (i : ℕ), a i ≤ b i) → 2 * ∑ i ∈ range nodes, a i ≤ 2 * ∑ i ∈ range nodes, b i
    refine ((leb _ (tf y z) x).trans (two fun i => (leb (fun y => f _ y z) ((tf (node order i) z).congr fun _ => by simp only [hf]; ring) y).trans
      (two fun j => leb (fun z => f _ _ z) ((tf (node order i) (node order j)).congr fun _ => by simp only [hf]; ring) z))).trans_eq ?_
    --> ⊢ 2 * ∑ i ∈ range nodes, 2 * ∑ i_1 ∈ range nodes, 2 * ∑ i_2 ∈ range nodes, f (node order i) (node order i_1) (node order i_2) ^ 2 = …
    simp only [← mul_sum, ← mul_assoc]; congr 1; /-> ⊢ 2 * 2 * 2 = 8 -/ norm_num
    --> ⊢ ∑ i ∈ range nodes, ∑ i_1 ∈ range nodes, … = …
    exact sum_congr rfl fun i hi => sum_congr rfl fun j hj => sum_congr rfl fun k hk => by simp only [hf, at', hi, hj, hk]
  have s : 0 ≤ ∑ i, ∑ j, ∑ k, (f (x i) (x j) (x k) + slack) := sum_nonneg fun _ _ => sum_nonneg fun _ _ => sum_nonneg fun _ _ => neg_le_iff_add_nonneg.1 (nn _ _ _)
  have q : 0 ≤ ∑ i, ∑ j, ∑ k, sos 0 (x i) (x j) (x k) := sum_nonneg fun i _ => by
    --> i : Fin N;  x✝ : i ∈ univ  ⊢ 0 ≤ ∑ j, ∑ k, sos 0 (x i) (x j) (x k)
    unfold sos; rw [sum_comm_cycle]; /-> ⊢ 0 ≤ ∑ z ∈ range (rank 0), ∑ x_1, ∑ y, bil (squareTwo 0 z) wave wave (x i) (x x_1) * bil (squareTwo 0 z) wave wave (x i) (x y) -/ exact sum_nonneg fun _ _ => by rw [← sum_mul_sum]; /-> x✝¹ : ℕ;  x✝ : x✝¹ ∈ range (rank 0)  ⊢ 0 ≤ (∑ i_1, bil (squareTwo 0 x✝¹) wave wave (x i) (x i_1)) * ∑ j, bil (squareTwo 0 x✝¹) wave wave (x i) (x j) -/ exact mul_self_nonneg _
  have s1 (F : ℝ → ℝ → ℝ → ℝ) : ∑ i, ∑ j, ∑ k, F (x j) (x i) (x k) = ∑ i, ∑ j, ∑ k, F (x i) (x j) (x k) := sum_comm
  have s2 (F : ℝ → ℝ → ℝ → ℝ) : ∑ i, ∑ j, ∑ k, F (x i) (x k) (x j) = ∑ i, ∑ j, ∑ k, F (x i) (x j) (x k) := sum_congr rfl fun _ _ => sum_comm
  simp only [hf, sub_add_cancel, sum_add_distrib] at s
  --> s : 0 ≤ ∑ x_1, ∑ x_2, ∑ x_3, r (x x_1) (x x_2) (x x_3) + ∑ x_1, ∑ x_2, ∑ x_3, r (x x_1) (x x_3) (x x_2) + ∑ x_1, ∑ x_2, ∑ x_3, r (x x_2) (x x_1) (x x_3) + ∑ x_1, ∑ x_2, ∑ x_3, r (x x_2) (x x_3) (x x_1) + ∑ x_1, ∑ x_2, ∑ x_3, r (x x_3) (x x_1) (x x_2) + ∑ x_1, ∑ x_2, ∑ x_3, r (x x_3) (x x_2) (x x_1)
  have : 0 ≤ ∑ i, ∑ j, ∑ k, r (x i) (x j) (x k) := by
    linarith [s1 r, s2 r, s1 fun x y z => r x z y, s2 fun x y z => r y x z, s1 fun x y z => r z x y]
  simp only [hr, sum_sub_distrib] at this; /-> this : 0 ≤ ∑ x_1, ∑ x_2, ∑ x_3, three (x x_1) (x x_2) (x x_3) - ∑ x_1, ∑ x_2, ∑ x_3, sos 0 (x x_1) (x x_2) (x x_3) -/ linarith

omit leb hs

lemma local_ge (h1 : ∀ x, below x + spring ^ 2 / 2 * x ^ 2 ≤ quartic * x ^ 4 + quadratic * x ^ 2)
    (h3 : ∀ x : Pt N, 0 ≤ ∑ i, ∑ j, ∑ k, three (x i) (x j) (x k)) (x : Pt N) (hx : x ∈ Ch N) : floor ≤ localEnergy lam (fun i => pd i expo) x := by
  have hN := N_pos.ne'
  --> hN : ↑N ≠ 0
  have pr (f f' : ℝ → ℝ) : ∑ i, ∑ j, sl f f' (x i) (x j) = ∑ i, (2 * om i x * f (x i) + f' (x i)) := by
    rw [sum_symm (G := fun i j => 2 * (x i - x j)⁻¹ * f (x i) + if i = j then f' (x i) else 0)]
    --> ⊢ ∑ i, ∑ j, (2 * (x i - x j)⁻¹ * f (x i) + if i = j then f' (x i) else 0) = …
    · simp [sum_add_distrib, om, mul_sum, sum_mul]
    --> ⊢ ∀ (i j : Fin N), sl f f' (x i) (x j) + sl f f' (x j) (x i) = (2 * (x i - x j)⁻¹ * f (x i) + if i = j then f' (x i) else 0) + (2 * (x j - x i)⁻¹ * f (x j) + if j = i then f' (x j) else 0)
    · intro i j
      --> i j : Fin N
      by_cases h : i = j
      --> h : i = j
      · simp [h, sl]
      --> h : ¬i = j
      · simp only [sl, (StrictMono.injective hx).eq_iff, h, Ne.symm h, if_false, ← neg_sub (x i) (x j), div_neg, inv_neg]; /-> ⊢ (f (x i) - f (x j)) / (x i - x j) + -((f (x j) - f (x i)) / (x i - x j)) = 2 * (x i - x j)⁻¹ * f (x i) + 0 + (2 * -(x i - x j)⁻¹ * f (x j) + 0) -/ ring
  have p1 := pr id 1
  --> p1 : ∑ i, ∑ j, sl id 1 (x i) (x j) = ∑ i, (2 * om i x * id (x i) + 1 (x i))
  have p2 := sum_congr (s₁ := univ) rfl fun k _ => pr (fun y => bil jas wave1 wave y (x k)) fun y => bil jas wave2 wave y (x k)
  --> p2 : ∑ k, ∑ i, ∑ j, sl (fun y => bil jas wave1 wave y (x k)) (fun y => bil jas wave2 wave y (x k)) (x i) (x j) = ∑ k, ∑ i, (2 * om i x * bil jas wave1 wave (x i) (x k) + bil jas wave2 wave (x i) (x k))
  rw [← sum_comm_cycle, sum_comm (f := fun k i => 2 * om i x * _ + _)] at p2
  --> p2 : ∑ x_1, ∑ y, ∑ z, sl (fun y => bil jas wave1 wave y (x z)) (fun y => bil jas wave2 wave y (x z)) (x x_1) (x y) = ∑ y, ∑ x_1, (2 * om y x * bil jas wave1 wave (x y) (x x_1) + bil jas wave2 wave (x y) (x x_1))
  simp only [show ∀ x y, sl id 1 x y = 1 from fun x y => by simp only [sl, id, Pi.one_apply]; grind] at p1
  --> p1 : ∑ x, ∑ x, 1 = ∑ i, (2 * om i x * id (x i) + 1 (x i))
  have e (i) : below (x i) + spring ^ 2 / 2 * x i ^ 2 + (lam * om i x * pd i expo x - pd i expo x ^ 2 / 2 + pd i (pd i expo) x / 2) =
      (N : ℝ)⁻¹ ^ 2 * ∑ j, ∑ k, three (x i) (x j) (x k) + floor / N + lam * spring / 2 * (2 * om i x * id (x i) + (1 : ℝ → ℝ) (x i) - ∑ _j : Fin N, 1) +
      lam / (2 * N) * (∑ k, (2 * om i x * bil jas wave1 wave (x i) (x k) + bil jas wave2 wave (x i) (x k)) -
        ∑ j, ∑ k, sl (fun y => bil jas wave1 wave y (x k)) (fun y => bil jas wave2 wave y (x k)) (x i) (x j)) := by
    rw [expo_pd2 hb, expo_pd hb]
    --> ⊢ … + (lam * om i x * (fun x => spring * x i + (↑N)⁻¹ * ∑ j, bil jas wave1 wave (x i) (x j)) x - (fun x => spring * x i + (↑N)⁻¹ * ∑ j, bil jas wave1 wave (x i) (x j)) x ^ 2 / 2 + ((if i = i then spring + (↑N)⁻¹ * ∑ j, bil jas wave2 wave (x i) (x j) else 0) + (↑N)⁻¹ * bil jas wave1 wave1 (x i) (x i)) / 2) = …
    simp only [three, sum_add_distrib, sum_sub_distrib, ← mul_sum, ← sum_mul, sum_const, card_univ, Fintype.card_fin, nsmul_eq_mul, if_true, id, Pi.one_apply]
    field_simp; ring
  have e := sum_congr (s₁ := univ) rfl fun i _ => e i
  --> e : ∑ i, (… + …) = ∑ i, (… + …)
  conv_rhs at e => rw [sum_add_distrib, sum_add_distrib, sum_add_distrib, ← mul_sum, ← mul_sum, ← mul_sum, sum_sub_distrib, sum_sub_distrib, p1, p2,
    sub_self, sub_self, sum_const, card_univ, Fintype.card_fin, nsmul_eq_mul, mul_div_cancel₀ _ hN]
  --> e : … = (↑N)⁻¹ ^ 2 * ∑ i, ∑ j, ∑ k, three (x i) (x j) (x k) + floor + lam * spring / 2 * 0 + lam / (2 * ↑N) * 0
  rw [sum_add_distrib] at e
  --> e : ∑ x_1, (below (x x_1) + spring ^ 2 / 2 * x x_1 ^ 2) + ∑ x_1, (lam * om x_1 x * pd x_1 expo x - pd x_1 expo x ^ 2 / 2 + pd x_1 (pd x_1 expo) x / 2) = …
  unfold localEnergy trap
  --> ⊢ floor ≤ ∑ i, (quartic * x i ^ 4 + quadratic * x i ^ 2) + ∑ i, (lam * om i x * (fun i => pd i expo) i x - (fun i => pd i expo) i x ^ 2 / 2 + pd i ((fun i => pd i expo) i) x / 2)
  linarith [sum_le_sum (s := univ) fun i _ => h1 (x i), mul_nonneg (sq_nonneg (N : ℝ)⁻¹) (h3 x)]

end Cal
end

/-! ## The certificate of convexity -/
noncomputable section
namespace Cal
open Finset Numerics

def kern (x y : ℝ) : ℝ := ∑ r ∈ range (rank 4), (∑ p ∈ range waves, kernelRoot r p * wave p x) * ∑ p ∈ range waves, kernelRoot r p * wave p y

variable (hb : 0 < width) (leb : ∀ f, TT order f → ∀ x, f x ^ 2 ≤ 2 * ∑ i ∈ range nodes, f (node order i) ^ 2) (hs : 0 < slack) (hd : 0 < degree)
include hb leb hs hd

lemma two_body {a b : ℕ} {u v w : ℝ} (h : restTwo a b u v w ≤ slack ^ 2) (x y : ℝ) :
    |spread x y * (u * (spring - convexity + bil jas wave2 wave x y) + v * (spring - convexity + bil jas wave2 wave y x) +
      w * (bil jas wave1 wave1 x y - kern x y)) + (u + v - w) * lam * N * (turn x * turn y) -
      ∑ r ∈ range (rank 1), bil (squareTwo a r) wave wave x y * bil (squareTwo b r) wave wave x y - 2 * (u + v) * slack| ≤ slack := by
  obtain ⟨d0, d1, -⟩ := degrees hb
  --> d0 : ∀ p < waves, TT degree (wave p);  d1 : ∀ p < waves, TT (degree + 1) (wave1 p)
  have d2 (p) (h : p < waves) := (wave_tt hb (D := degree) h).2.2.2
  --> d2 : ∀ p < waves, TT (degree + 1 + 1) (wave2 p)
  have o : order = 2 * degree + 2 := rfl
  have t := (turn_tt hb).1
  --> t : TT 1 turn
  have sp (y) : TT 1 fun x => spread x y := (((TT.const (2 * width * turn y + 1 / 200)).add (t.cmul (turn y * (y ^ 2 - width ^ 2)))).sub
    ((turn_tt hb).2.cmul (2 * y * turn y))).congr fun x => by rw [spread, turn.eq_1 x]; field_simp; /-> ⊢ (2 * width * turn y * 200 + 1) * (width ^ 2 + x ^ 2) + 2 * width * turn y * 200 * (y ^ 2 - width ^ 2) - 2 ^ 2 * width * turn y * 200 * y * x = 2 * width * turn y * 200 * (x - y) ^ 2 + (width ^ 2 + x ^ 2) -/ ring
  have kr (r) : TT (degree + 1 + 1) fun x => ∑ p ∈ range waves, kernelRoot r p * wave p x := .sum fun p k => ((d0 p k).mono (by omega)).cmul _
  have key (f : ℝ → ℝ → ℝ) (t1 : ∀ y, TT order fun x => f x y) (t2 : ∀ x, TT order fun y => f x y)
      (h : 4 * ∑ i ∈ range nodes, ∑ j ∈ range nodes, f (node order i) (node order j) ^ 2 ≤ slack ^ 2) : ∀ x y, |f x y| ≤ slack := fun x y => by
    --> f : ℝ → ℝ → ℝ;  t1 : ∀ (y : ℝ), TT order fun x => f x y;  t2 : ∀ (x : ℝ), TT order fun y => f x y
    --> h : 4 * ∑ i ∈ range nodes, ∑ j ∈ range nodes, f (node order i) (node order j) ^ 2 ≤ slack ^ 2
    --> ⊢ |f x y| ≤ slack
    have k := (leb _ (t1 y) x).trans (mul_le_mul_of_nonneg_left (sum_le_sum fun i _ => leb _ (t2 _) y) two_pos.le)
    --> k : f x y ^ 2 ≤ 2 * ∑ i ∈ range nodes, 2 * ∑ i_1 ∈ range nodes, f (node order i) (node order i_1) ^ 2
    rw [← mul_sum, ← mul_assoc, show (2 : ℝ) * 2 = 4 by norm_num] at k
    --> k : f x y ^ 2 ≤ 4 * ∑ i ∈ range nodes, ∑ i_1 ∈ range nodes, f (node order i) (node order i_1) ^ 2
    exact abs_le.2 (abs_le_of_sq_le_sq' (k.trans h) hs.le)
  revert x y
  --> ⊢ ∀ (x y : ℝ), …
  refine key _ (fun y => ?_) (fun x => ?_) h
  --> ⊢ TT order fun x => …
  · exact (((((sp y).mul (((((TT.const _).add (bil_l d2)).cmul _).add (((TT.const _).add ((bil_r d0).mono (by omega))).cmul _)).add
      ((((bil_l d1).mono (by omega)).sub (.sum fun r _ => (kr r).mulc _)).cmul _))).mono (by omega)).add (((t.mono (by omega)).mulc _).cmul _)).sub
      (.sum fun r _ => ((bil_l d0).mul (bil_l d0)).mono (by omega))).sub (.const _)
  --> ⊢ TT order fun y => …
  · have sp : TT 1 fun y => spread x y := (sp x).congr fun y => by unfold spread; /-> ⊢ turn y * turn x * (y - x) ^ 2 + 1 / 200 = turn x * turn y * (x - y) ^ 2 + 1 / 200 -/ ring
    exact ((((sp.mul (((((TT.const _).add ((bil_r d0).mono (by omega))).cmul _).add (((TT.const _).add (bil_l d2)).cmul _)).add
      ((((bil_r d1).mono (by omega)).sub (.sum fun r _ => (kr r).cmul _)).cmul _))).mono (by omega)).add (((t.mono (by omega)).cmul _).cmul _)).sub
      (.sum fun r _ => ((bil_r d0).mul (bil_r d0)).mono (by omega))).sub (.const _)

theorem expo_gap (g0 : 0 < convexity) (h1 : restTwo 1 1 1 0 0 ≤ slack ^ 2) (h2 : restTwo 2 2 0 1 0 ≤ slack ^ 2) (h3 : restTwo 1 2 0 0 1 ≤ slack ^ 2)
    (low : ∀ x ∈ Ch N, floor ≤ localEnergy lam (fun i => pd i expo) x) : Gap N (floor + convexity) := by
  have hN := N_pos
  --> hN : 0 < ↑N
  have t0 (x) : 0 < turn x := by unfold turn; /-> ⊢ 0 < 2 * width / (width ^ 2 + x ^ 2) -/ positivity
  have t1 (x) : turn x ≤ 2 * width / width ^ 2 := by unfold turn; gcongr; /-> ⊢ width ^ 2 ≤ width ^ 2 + x ^ 2 -/ linarith [sq_nonneg x]
  have s0 (x y) : 1 / 200 ≤ spread x y := le_add_of_nonneg_left (by have := t0 x; have := t0 y; /-> x y : ℝ;  this✝ : 0 < turn x;  this : 0 < turn y  ⊢ 0 ≤ turn x * turn y * (x - y) ^ 2 -/ positivity)
  have s1 (x y) : 0 < spread x y := by linarith [s0 x y]
  obtain ⟨ρ, hρ⟩ : ∃ ρ : ℝ → ℝ → ℝ, ∀ x y, ρ x y = turn x * turn y / spread x y := ⟨_, fun _ _ => rfl⟩
  have pr (x y ξ η : ℝ) : 0 ≤ (spring - convexity + bil jas wave2 wave x y) * ξ ^ 2 + (spring - convexity + bil jas wave2 wave y x) * η ^ 2 +
      2 * (bil jas wave1 wave1 x y - kern x y) * ξ * η + lam * N * ρ x y * (ξ - η) ^ 2 := by
    have a := abs_le.1 (two_body hb leb hs hd h1 x y); have b := abs_le.1 (two_body hb leb hs hd h2 x y); have c := abs_le.1 (two_body hb leb hs hd h3 x y)
    have q := sum_nonneg (s := range (rank 1)) fun r _ => sq_nonneg (ξ * bil (squareTwo 1 r) wave wave x y + η * bil (squareTwo 2 r) wave wave x y)
    --> q : 0 ≤ ∑ i ∈ range (rank 1), (ξ * bil (squareTwo 1 i) wave wave x y + η * bil (squareTwo 2 i) wave wave x y) ^ 2
    simp only [show ∀ a b : ℝ, (ξ * a + η * b) ^ 2 = ξ ^ 2 * (a * a) + η ^ 2 * (b * b) + 2 * ξ * η * (a * b) from fun _ _ => by ring, sum_add_distrib, ← mul_sum] at q
    --> q : 0 ≤ ξ ^ 2 * ∑ i ∈ range (rank 1), bil (squareTwo 1 i) wave wave x y * bil (squareTwo 1 i) wave wave x y + η ^ 2 * ∑ i ∈ range (rank 1), bil (squareTwo 2 i) wave wave x y * bil (squareTwo 2 i) wave wave x y + 2 * ξ * η * ∑ i ∈ range (rank 1), bil (squareTwo 1 i) wave wave x y * bil (squareTwo 2 i) wave wave x y
    rw [← (eq_div_iff (s1 x y).ne').1 (hρ x y)] at a b c
    refine nonneg_of_mul_nonneg_left ?_ (s1 x y)
    --> ⊢ 0 ≤ (… + lam * ↑N * ρ x y * (ξ - η) ^ 2) * spread x y
    linarith [mul_le_mul_of_nonneg_right a.1 (sq_nonneg ξ), mul_le_mul_of_nonneg_right b.1 (sq_nonneg η),
      mul_le_mul_of_nonneg_right c.1 (sq_nonneg (ξ + η)), mul_le_mul_of_nonneg_right c.2 (sq_nonneg (ξ - η))]
  refine gap_of_convex lam_eq (by linarith [lam_gt]) g0.le expo_cd low (ρ := ρ) (M := 2 * width / width ^ 2 * (2 * width / width ^ 2) / (1 / 200))
    (by positivity) (fun x y => ⟨?_, ?_⟩) fun x ξ => ?_
  --> x y : ℝ  ⊢ ρ x y ≤ 2 * width / width ^ 2 * (2 * width / width ^ 2) / (1 / 200)
  · rw [hρ]; /-> ⊢ turn x * turn y / spread x y ≤ 2 * width / width ^ 2 * (2 * width / width ^ 2) / (1 / 200) -/ exact div_le_div₀ (by positivity) (mul_le_mul (t1 x) (t1 y) (t0 y).le (by positivity)) (by norm_num) (s0 x y)
  --> x y : ℝ  ⊢ ρ x y * (y - x) ^ 2 ≤ 1
  · rw [hρ, div_mul_eq_mul_div, div_le_one (s1 x y), spread]; /-> ⊢ turn x * turn y * (y - x) ^ 2 ≤ turn x * turn y * (x - y) ^ 2 + 1 / 200 -/ linarith
  --> x ξ : Pt N
  --> ⊢ convexity * ∑ i, ξ i ^ 2 ≤ ∑ i, ∑ j, pd j (pd i expo) x * ξ i * ξ j + lam * ∑ m, ρ (x m.1) (x m.2) * (∑ i, wall' m i * ξ i) ^ 2
  have k0 : 0 ≤ ∑ i, ∑ j, kern (x i) (x j) * (ξ i * ξ j) := by
    simp only [kern, sum_mul (range (rank 4)), mul_mul_mul_comm _ _ (ξ _)]; rw [sum_comm_cycle]
    --> ⊢ 0 ≤ ∑ z ∈ range (rank 4), ∑ x_1, ∑ y, (∑ p ∈ range waves, kernelRoot z p * wave p (x x_1)) * ξ x_1 * ((∑ p ∈ range waves, kernelRoot z p * wave p (x y)) * ξ y)
    exact sum_nonneg fun r _ => by rw [← sum_mul_sum]; /-> r : ℕ;  x✝ : r ∈ range (rank 4)  ⊢ 0 ≤ (∑ i, (∑ p ∈ range waves, kernelRoot r p * wave p (x i)) * ξ i) * ∑ j, (∑ p ∈ range waves, kernelRoot r p * wave p (x j)) * ξ j -/ exact mul_self_nonneg _
  have k1 := sum_nonneg (s := univ) fun i _ => sum_nonneg (s := univ) fun j _ => div_nonneg (pr (x i) (x j) (ξ i) (ξ j)) (by positivity : (0 : ℝ) ≤ 2 * N)
  --> k1 : 0 ≤ ∑ i, ∑ i_1, ((spring - convexity + bil jas wave2 wave (x i) (x i_1)) * ξ i ^ 2 + (spring - convexity + bil jas wave2 wave (x i_1) (x i)) * ξ i_1 ^ 2 + 2 * (bil jas wave1 wave1 (x i) (x i_1) - kern (x i) (x i_1)) * ξ i * ξ i_1 + lam * ↑N * ρ (x i) (x i_1) * (ξ i - ξ i_1) ^ 2) / (2 * ↑N)
  rw [sum_symm (G := fun i j => (N : ℝ)⁻¹ * ((spring - convexity + bil jas wave2 wave (x i) (x j)) * ξ i ^ 2 + bil jas wave1 wave1 (x i) (x j) * (ξ i * ξ j)) +
    lam * (ρ (x i) (x j) * (∑ k, wall' (i, j) k * ξ k) ^ 2) - (N : ℝ)⁻¹ * (kern (x i) (x j) * (ξ i * ξ j)))] at k1
  --> k1 : 0 ≤ ∑ i, ∑ j, ((↑N)⁻¹ * ((spring - convexity + bil jas wave2 wave (x i) (x j)) * ξ i ^ 2 + bil jas wave1 wave1 (x i) (x j) * (ξ i * ξ j)) + lam * (ρ (x i) (x j) * (∑ k, wall' (i, j) k * ξ k) ^ 2) - (↑N)⁻¹ * (kern (x i) (x j) * (ξ i * ξ j)))
  · have e (i) : (N : ℝ)⁻¹ * ∑ j, ((spring - convexity + bil jas wave2 wave (x i) (x j)) * ξ i ^ 2 + bil jas wave1 wave1 (x i) (x j) * (ξ i * ξ j)) =
        ∑ j, pd j (pd i expo) x * ξ i * ξ j - convexity * ξ i ^ 2 := by
      simp only [expo_pd2 hb, add_mul, ite_mul, zero_mul, sum_add_distrib, sum_ite_eq, mem_univ, if_true, mul_assoc, ← mul_sum, ← sum_mul,
        sum_const, card_univ, Fintype.card_fin, nsmul_eq_mul]
      --> ⊢ (↑N)⁻¹ * ((spring - convexity) * (↑N * ξ i ^ 2) + (∑ i_1, bil jas wave2 wave (x i) (x i_1)) * ξ i ^ 2 + ∑ x_1, bil jas wave1 wave1 (x i) (x x_1) * (ξ i * ξ x_1)) = spring * (ξ i * ξ i) + (↑N)⁻¹ * ((∑ i_1, bil jas wave2 wave (x i) (x i_1)) * (ξ i * ξ i)) + (↑N)⁻¹ * ∑ i_1, bil jas wave1 wave1 (x i) (x i_1) * (ξ i * ξ i_1) - convexity * ξ i ^ 2
      generalize ∑ j, bil jas wave1 wave1 (x i) (x j) * (ξ i * ξ j) = s
      --> s : ℝ  ⊢ (↑N)⁻¹ * (… + s) = … + (↑N)⁻¹ * s - convexity * ξ i ^ 2
      field_simp; /-> ⊢ ξ i ^ 2 * (↑N * (spring - convexity) + ∑ i_1, bil jas wave2 wave (x i) (x i_1)) + s = ξ i ^ 2 * (↑N * spring + ∑ i_1, bil jas wave2 wave (x i) (x i_1)) + s - ↑N * convexity * ξ i ^ 2 -/ ring
    simp only [sum_sub_distrib, sum_add_distrib] at k1
    --> k1 : 0 ≤ ∑ x_1, ∑ x_2, (↑N)⁻¹ * ((spring - convexity + bil jas wave2 wave (x x_1) (x x_2)) * ξ x_1 ^ 2 + bil jas wave1 wave1 (x x_1) (x x_2) * (ξ x_1 * ξ x_2)) + ∑ x_1, ∑ x_2, lam * (ρ (x x_1) (x x_2) * (∑ k, wall' (x_1, x_2) k * ξ k) ^ 2) - ∑ x_1, ∑ x_2, (↑N)⁻¹ * (kern (x x_1) (x x_2) * (ξ x_1 * ξ x_2))
    simp only [← mul_sum, e, sum_sub_distrib] at k1
    --> k1 : 0 ≤ ∑ x_1, ∑ j, pd j (pd x_1 expo) x * ξ x_1 * ξ j - convexity * ∑ i, ξ i ^ 2 + lam * ∑ i, ∑ i_1, ρ (x i) (x i_1) * (∑ k, wall' (i, i_1) k * ξ k) ^ 2 - (↑N)⁻¹ * ∑ i, ∑ i_1, kern (x i) (x i_1) * (ξ i * ξ i_1)
    rw [Fintype.sum_prod_type]; /-> ⊢ convexity * ∑ i, ξ i ^ 2 ≤ … + lam * ∑ x_1, ∑ y, ρ (x (x_1, y).1) (x (x_1, y).2) * (∑ i, wall' (x_1, y) i * ξ i) ^ 2 -/ linarith [mul_nonneg (inv_pos.2 hN).le k0]
  · intro i j
    --> i j : Fin N  ⊢ (long)
    rw [bil_symm wave1 wave1 (x j), show kern (x j) (x i) = kern (x i) (x j) from sum_congr rfl fun _ _ => mul_comm _ _,
      show ρ (x j) (x i) = ρ (x i) (x j) by simp only [hρ, spread]; /-> ⊢ turn (x j) * turn (x i) / (turn (x j) * turn (x i) * (x j - x i) ^ 2 + 1 / 200) = turn (x i) * turn (x j) / (turn (x i) * turn (x j) * (x i - x j) ^ 2 + 1 / 200) -/ congr 1 <;> ring]
    rcases lt_trichotomy i j with h | h | h
    --> h : i < j  ⊢ (long)
    · simp [wall', h, h.not_gt, sub_mul]; field_simp; ring
    --> h : i = j  ⊢ (long)
    · simp [wall', h]; ring
    --> h : j < i  ⊢ (long)
    · simp [wall', h, h.not_gt, sub_mul]; field_simp; ring

end Cal
end

/-! ## The Lax pencil of the Jacobi-Calogero gas, and its ladder operators -/
noncomputable section
namespace Cal
open Finset
open scoped RealInnerProductSpace

section interpolation
open Polynomial
variable {ι : Type*} [Fintype ι] [DecidableEq ι] {V : Type*} [AddCommGroup V] [Module ℝ V]

def pe (s : ι → ℝ) (a : ι) (x : ℝ) : ℝ := ∏ b ∈ univ.erase a, (x - s b)

lemma pe_ne {s : ι → ℝ} (hs : Function.Injective s) (a : ι) : pe s a (s a) ≠ 0 :=
  prod_ne_zero_iff.2 fun b hb => sub_ne_zero.2 fun h => ne_of_mem_erase hb (hs h).symm

lemma lagrange {s : ι → ℝ} (hs : Function.Injective s) (g : ℝ[X]) (hg : g.degree < Fintype.card ι)
    (x : ℝ) : g.eval x = ∑ a, pe s a x / pe s a (s a) * g.eval (s a) := by
  conv_lhs => rw [Lagrange.eq_interpolate (s := univ) hs.injOn hg, Lagrange.interpolate_eq_sum]
  --> ⊢ eval x (∑ i, C (eval (s i) g / ∏ j ∈ univ.erase i, (s i - s j)) * ∏ j ∈ univ.erase i, (X - C (s j))) = …
  simp only [eval_finset_sum, eval_mul, eval_C, eval_prod, eval_sub, eval_X, pe]
  --> ⊢ ∑ x_1, (eval (s x_1) g / ∏ j ∈ univ.erase x_1, (s x_1 - s j)) * ∏ x_2 ∈ univ.erase x_1, (x - s x_2) = ∑ a, ((∏ b ∈ univ.erase a, (x - s b)) / ∏ b ∈ univ.erase a, (s a - s b)) * eval (s a) g
  exact sum_congr rfl fun a _ => by ring

/-- `Φ` is a polynomial of degree at most `n`, and `J` is its coefficient of that degree. -/
def VP (n : ℕ) (Φ : ℝ → V) (J : V) : Prop :=
  ∀ f : V →ₗ[ℝ] ℝ, ∃ g : ℝ[X], g.natDegree ≤ n ∧ g.coeff n = f J ∧ ∀ x, g.eval x = f (Φ x)

lemma dual_ext {u v : V} (h : ∀ f : V →ₗ[ℝ] ℝ, f u = f v) : u = v :=
  sub_eq_zero.1 <| (Module.forall_dual_apply_eq_zero_iff ℝ _).1 fun f => by simp [h f]

lemma VP.interp {n : ℕ} {Φ : ℝ → V} {J : V} (h : VP n Φ J) {s : ι → ℝ} (hs : Function.Injective s)
    (hn : Fintype.card ι = n + 1) :
    (∀ x, Φ x = ∑ a, (pe s a x / pe s a (s a)) • Φ (s a)) ∧ J = ∑ a, (pe s a (s a))⁻¹ • Φ (s a) := by
  have deg (g : ℝ[X]) (h : g.natDegree ≤ n) : g.degree < Fintype.card ι :=
    degree_le_natDegree.trans_lt (by exact_mod_cast (by omega))
  refine ⟨fun x => dual_ext fun f => ?_, dual_ext fun f => ?_⟩ <;> obtain ⟨g, h1, h2, h3⟩ := h f
  --> x : ℝ;  f : V →ₗ[ℝ] ℝ;  g : ℝ[X];  h1 : g.natDegree ≤ n;  h2 : g.coeff n = f J
  --> h3 : ∀ (x : ℝ), eval x g = f (Φ x)  ⊢ f (Φ x) = f (∑ a, (pe s a x / pe s a (s a)) • Φ (s a))
  · simpa [h3] using lagrange hs g (deg g h1) x
  --> f : V →ₗ[ℝ] ℝ;  g : ℝ[X];  h1 : g.natDegree ≤ n;  h2 : g.coeff n = f J
  --> h3 : ∀ (x : ℝ), eval x g = f (Φ x)  ⊢ f J = f (∑ a, (pe s a (s a))⁻¹ • Φ (s a))
  · simpa [hn, h2, h3, pe, div_eq_inv_mul] using Lagrange.coeff_eq_sum (s := univ) hs.injOn (deg g h1)

lemma VP.comp {n : ℕ} {Φ : ℝ → V} {J : V} (h : VP n Φ J) (l : ℝ) :
    VP (2 * n + 1) (fun x => Φ (x * (x - l))) 0 ∧ VP (2 * n + 1) (fun x => x • Φ (x * (x - l))) J := by
  have key (f : V →ₗ[ℝ] ℝ) : ∃ g : ℝ[X], g.natDegree ≤ 2 * n ∧ g.coeff (2 * n) = f J ∧
      ∀ x, g.eval x = f (Φ (x * (x - l))) := by
    obtain ⟨g, h1, h2, h3⟩ := h f
    --> g : ℝ[X];  h1 : g.natDegree ≤ n;  h2 : g.coeff n = f J;  h3 : ∀ (x : ℝ), eval x g = f (Φ x)
    have m : (X * (X - C l) : ℝ[X]).Monic := monic_X.mul (monic_X_sub_C l)
    have d : (X * (X - C l) : ℝ[X]).natDegree = 2 := by compute_degree!
    refine ⟨g.comp (X * (X - C l)), by rw [natDegree_comp, d]; omega, ?_, fun x => by simp [h3]⟩
    --> ⊢ (g.comp (X * (X - C l))).coeff (2 * n) = f J
    rcases h1.lt_or_eq with h1 | h1
    --> h1 : g.natDegree < n
    · rw [← h2, coeff_eq_zero_of_natDegree_lt h1, coeff_eq_zero_of_natDegree_lt]
      --> ⊢ (g.comp (X * (X - C l))).natDegree < 2 * n
      rw [natDegree_comp, d]; /-> ⊢ g.natDegree * 2 < 2 * n -/ omega
    --> h1 : g.natDegree = n
    · have := coeff_comp_degree_mul_degree (p := g) (q := X * (X - C l)) (by omega)
      --> this : (g.comp (X * (X - C l))).coeff (g.natDegree * (X * (X - C l)).natDegree) = g.leadingCoeff * (X * (X - C l)).leadingCoeff ^ g.natDegree
      rw [m.leadingCoeff, d, h1] at this
      --> this : (g.comp (X * (X - C l))).coeff (n * 2) = g.leadingCoeff * 1 ^ n
      simp [mul_comm 2, this, leadingCoeff, h1, h2]
  constructor <;> intro f <;> obtain ⟨g, h1, h2, h3⟩ := key f
  --> f : V →ₗ[ℝ] ℝ;  g : ℝ[X];  h1 : g.natDegree ≤ 2 * n;  h2 : g.coeff (2 * n) = f J
  --> h3 : ∀ (x : ℝ), eval x g = f (Φ (x * (x - l)))
  --> ⊢ ∃ g, g.natDegree ≤ 2 * n + 1 ∧ g.coeff (2 * n + 1) = f 0 ∧ ∀ (x : ℝ), eval x g = f ((fun x => Φ (x * (x - l))) x)
  · exact ⟨g, by omega, by rw [map_zero, coeff_eq_zero_of_natDegree_lt (by omega)], h3⟩
  --> f : V →ₗ[ℝ] ℝ;  g : ℝ[X];  h1 : g.natDegree ≤ 2 * n;  h2 : g.coeff (2 * n) = f J
  --> h3 : ∀ (x : ℝ), eval x g = f (Φ (x * (x - l)))
  --> ⊢ ∃ g, g.natDegree ≤ 2 * n + 1 ∧ g.coeff (2 * n + 1) = f J ∧ ∀ (x : ℝ), eval x g = f ((fun x => x • Φ (x * (x - l))) x)
  · exact ⟨X * g, natDegree_mul_le.trans (by simp; omega), by simp [h2], fun x => by simp [h3]⟩

def wt (l : ℝ) (ζ : ι → ℝ) (j : ι) : ℝ := ∏ m ∈ univ.erase j, (ζ j - l - ζ m) / (ζ j - ζ m)

lemma wt_id (l : ℝ) {ζ : ι → ℝ} (hs : Function.Injective ζ) (y : ℝ) :
    ∏ m, (y - ζ m) - ∏ m, (y - l - ζ m) = l * ∑ j, wt l ζ j * pe ζ j y := by
  have := lagrange hs (Lagrange.nodal univ ζ - Lagrange.nodal univ fun m => l + ζ m)
    ((degree_sub_lt (by simp) Lagrange.nodal_ne_zero
      (by rw [Lagrange.nodal_monic, Lagrange.nodal_monic])).trans_le (by simp)) y
  --> this : eval y (Lagrange.nodal univ ζ - Lagrange.nodal univ fun m => l + ζ m) = ∑ a, pe ζ a y / pe ζ a (ζ a) * eval (ζ a) (Lagrange.nodal univ ζ - Lagrange.nodal univ fun m => l + ζ m)
  simp only [eval_sub, Lagrange.eval_nodal, ← sub_sub] at this
  --> this : ∏ i, (y - ζ i) - ∏ x, (y - l - ζ x) = ∑ x, pe ζ x y / pe ζ x (ζ x) * (∏ i, (ζ x - ζ i) - ∏ x_1, (ζ x - l - ζ x_1))
  rw [this, mul_sum]
  --> ⊢ ∑ x, pe ζ x y / pe ζ x (ζ x) * (∏ i, (ζ x - ζ i) - ∏ x_1, (ζ x - l - ζ x_1)) = ∑ i, l * (wt l ζ i * pe ζ i y)
  refine sum_congr rfl fun j _ => ?_
  --> j : ι;  x✝ : j ∈ univ
  --> ⊢ pe ζ j y / pe ζ j (ζ j) * (∏ i, (ζ j - ζ i) - ∏ x, (ζ j - l - ζ x)) = l * (wt l ζ j * pe ζ j y)
  rw [← mul_prod_erase _ _ (mem_univ j), ← mul_prod_erase univ _ (mem_univ j), wt, prod_div_distrib]
  --> ⊢ pe ζ j y / pe ζ j (ζ j) * ((ζ j - ζ j) * ∏ x ∈ univ.erase j, (ζ j - ζ x) - (ζ j - l - ζ j) * ∏ x ∈ univ.erase j, (ζ j - l - ζ x)) = l * (((∏ x ∈ univ.erase j, (ζ j - l - ζ x)) / ∏ x ∈ univ.erase j, (ζ j - ζ x)) * pe ζ j y)
  simp only [pe]; /-> ⊢ ((∏ b ∈ univ.erase j, (y - ζ b)) / ∏ b ∈ univ.erase j, (ζ j - ζ b)) * … = l * ((… / ∏ b ∈ univ.erase j, (ζ j - ζ b)) * ∏ b ∈ univ.erase j, (y - ζ b)) -/ ring

lemma wt_frac (l : ℝ) {ζ : ι → ℝ} (hs : Function.Injective ζ) {y : ℝ} (hy : ∀ j, y - ζ j ≠ 0) :
    ∑ j, l * wt l ζ j / (y - ζ j) = 1 - ∏ m, (y - l - ζ m) / (y - ζ m) := by
  have h : ∏ m, (y - ζ m) ≠ 0 := prod_ne_zero_iff.2 fun j _ => hy j
  rw [prod_div_distrib, one_sub_div h, wt_id l hs, eq_div_iff h, sum_mul, mul_sum]
  --> ⊢ ∑ i, l * wt l ζ i / (y - ζ i) * ∏ m, (y - ζ m) = ∑ i, l * (wt l ζ i * pe ζ i y)
  refine sum_congr rfl fun j _ => ?_
  --> j : ι;  x✝ : j ∈ univ  ⊢ l * wt l ζ j / (y - ζ j) * ∏ m, (y - ζ m) = l * (wt l ζ j * pe ζ j y)
  rw [← mul_prod_erase _ _ (mem_univ j), pe]; /-> ⊢ l * wt l ζ j / (y - ζ j) * ((y - ζ j) * ∏ x ∈ univ.erase j, (y - ζ x)) = l * (wt l ζ j * ∏ b ∈ univ.erase j, (y - ζ b)) -/ field_simp [hy j]

lemma exists_proj (C : Module.End ℝ V) {E : ι → ℝ} (hE : Function.Injective E) (a : ι) :
    ∃ q : Module.End ℝ V, (∀ T : Module.End ℝ V, (∀ v, C (T v) = T (C v)) → ∀ v, T (q v) = q (T v)) ∧
      ∀ b v, C v = E b • v → q v = if b = a then v else 0 := by
  refine ⟨aeval C (Lagrange.basis univ E a), fun T h v => ?_, fun b v h => ?_⟩
  --> T : Module.End ℝ V;  h : ∀ (v : V), C (T v) = T (C v);  v : V
  --> ⊢ T (((aeval C) (Lagrange.basis univ E a)) v) = ((aeval C) (Lagrange.basis univ E a)) (T v)
  · exact LinearMap.congr_fun (Algebra.commute_of_mem_adjoin_singleton_of_commute
      (aeval_mem_adjoin_singleton ℝ C) (LinearMap.ext fun v => (h v).symm : Commute T C)) v
  --> b : ι;  v : V;  h : C v = E b • v  ⊢ ((aeval C) (Lagrange.basis univ E a)) v = if b = a then v else 0
  · rw [Module.End.aeval_apply_of_mem_apply_eq_smul h]
    --> ⊢ eval (E b) (Lagrange.basis univ E a) • v = if b = a then v else 0
    split_ifs with hb
    --> hb : b = a  ⊢ eval (E b) (Lagrange.basis univ E a) • v = v
    · rw [hb, Lagrange.eval_basis_self hE.injOn (mem_univ a), one_smul]
    --> hb : ¬b = a  ⊢ eval (E b) (Lagrange.basis univ E a) • v = 0
    · rw [Lagrange.eval_basis_of_ne (Ne.symm hb) (mem_univ b), zero_smul]

end interpolation

/-- Polynomial vector fields. `X` is position, `D` Dunkl's derivative, `P` sums the components, `B` multiplies by
the sum of the positions, and `C` is the Jacobi-Calogero Hamiltonian. -/
structure Sys (N : ℕ) (l α : ℝ) (V : Type*) [NormedAddCommGroup V] [InnerProductSpace ℝ V] where
  (X D P B C : Module.End ℝ V)
  ev : V →ₗ[ℝ] ℝ
  one : V
  hN : 0 < N
  hl : 1 < l
  hα : l < α
  DX : ∀ v, D (X v) = X (D v) + (1 - l) • v + l • P v
  PP : ∀ v, P (P v) = (N : ℝ) • P v
  DB : ∀ v, D (B v) = B (D v) + v
  XB : ∀ v, X (B v) = B (X v)
  PB : ∀ v, P (B v) = B (P v)
  PXP : ∀ v, P (X (P v)) = B (P v)
  CP : ∀ v, C (P v) = P (C v)
  CX : ∀ v, C (X v) = X (C v) - (2 : ℝ) • (D v - X (D (X v)) - α • X v)
  CD : ∀ v, C (D v) = D (C v) - (2 : ℝ) • (D (X (D v)) + α • D v)
  Xs : ∀ v w, ⟪X v, w⟫ = ⟪v, X w⟫
  Ps : ∀ v w, ⟪P v, w⟫ = ⟪v, P w⟫
  Ds : ∀ v w, ⟪D (X (X v) - v) + (2 * α) • X v, w⟫ = ⟪v, D w⟫ - ⟪X v, X (D w)⟫
  Xlt : ∀ v, v ≠ 0 → ⟪X v, X v⟫ < ⟪v, v⟫
  evX : ∀ v, ev (X v) = ev v
  evP : ∀ v, ev (P v) = N * ev v
  ev1 : ev one = 1
  P1 : P one = (N : ℝ) • one
  D1 : D one = 0
  const : ∀ v, D (P v) = 0 → ev v = 0 → P v = 0

variable {N : ℕ} {l α : ℝ} {V : Type*} [NormedAddCommGroup V] [InnerProductSpace ℝ V]

def pp (ζ : Fin N → ℝ) (x : ℝ) : ℝ := ∏ m, (x ^ 2 - ζ m ^ 2)
def pj (ζ : Fin N → ℝ) (j : Fin N) (x : ℝ) : ℝ := ∏ m ∈ univ.erase j, (x ^ 2 - ζ m ^ 2)
abbrev Dir (N : ℕ) := Fin N × Bool
def zt (ζ : Fin N → ℝ) (a : Dir N) : ℝ := if a.2 then -ζ a.1 else ζ a.1
def Aw (l : ℝ) (ζ : Fin N → ℝ) (a : Dir N) : ℝ := pj ζ a.1 (zt ζ a - l) / (2 * zt ζ a * pj ζ a.1 (zt ζ a))
def Uv (l : ℝ) (ζ : Fin N → ℝ) (Φ : ℝ → V) (a : Dir N) : V :=
  (2 * zt ζ a * pj ζ a.1 (zt ζ a))⁻¹ • Φ (zt ζ a * (zt ζ a - l))
def Gam (l : ℝ) (ζ : Fin N → ℝ) (a b : Dir N) : ℝ := ((if a = b then 1 else 0) - l * Aw l ζ b) / (zt ζ a + zt ζ b - l)

lemma pp_eq (ζ : Fin N → ℝ) (j : Fin N) (x : ℝ) : pp ζ x = (x ^ 2 - ζ j ^ 2) * pj ζ j x :=
  (mul_prod_erase _ _ (mem_univ j)).symm
lemma zt_sq (ζ : Fin N → ℝ) (a : Dir N) : ζ a.1 ^ 2 = zt ζ a ^ 2 := by unfold zt; /-> ⊢ ζ a.1 ^ 2 = (if a.2 = true then -ζ a.1 else ζ a.1) ^ 2 -/ split_ifs <;> ring
lemma pp_zt (ζ : Fin N → ℝ) (a : Dir N) : pp ζ (zt ζ a) = 0 := by simp [pp_eq ζ a.1, zt_sq]
lemma pe_zt (ζ : Fin N → ℝ) (a : Dir N) (x : ℝ) : pe (zt ζ) a x = (x + zt ζ a) * pj ζ a.1 x := by
  obtain ⟨i, b⟩ := a
  --> i : Fin N;  b : Bool  ⊢ pe (zt ζ) (i, b) x = (x + zt ζ (i, b)) * pj ζ (i, b).1 x
  rw [pe, ← filter_ne', prod_filter, Fintype.prod_prod_type, ← mul_prod_erase _ _ (mem_univ i)]
  --> ⊢ ((∏ y, if (i, y) ≠ (i, b) then x - zt ζ (i, y) else 1) * ∏ x_1 ∈ univ.erase i, ∏ y, if (x_1, y) ≠ (i, b) then x - zt ζ (x_1, y) else 1) = (x + zt ζ (i, b)) * pj ζ (i, b).1 x
  congr 1
  --> ⊢ (∏ y, if (i, y) ≠ (i, b) then x - zt ζ (i, y) else 1) = x + zt ζ (i, b)
  · cases b <;> simp [zt, sub_eq_add_neg]
  --> ⊢ (∏ x_1 ∈ univ.erase i, ∏ y, if (x_1, y) ≠ (i, b) then x - zt ζ (x_1, y) else 1) = pj ζ (i, b).1 x
  · exact prod_congr rfl fun m hm => by simp [zt, ne_of_mem_erase hm]; /-> m : Fin N;  hm : m ∈ univ.erase (i, b).1  ⊢ (x + ζ m) * (x - ζ m) = x ^ 2 - ζ m ^ 2 -/ ring

structure Reg (l : ℝ) (ζ : Fin N → ℝ) : Prop where
  hl : 1 < l
  sep : ∀ i j, i ≠ j → l ≤ |ζ i - ζ j|
  big : ∀ i j, l + 1 < |ζ i + ζ j|

namespace Reg
variable {ζ : Fin N → ℝ} (r : Reg l ζ)
include r
lemma neg : Reg l (-ζ) :=
  ⟨r.hl, fun i j h => by have := r.sep i j h; simp only [Pi.neg_apply]; /-> this : l ≤ |ζ i - ζ j|  ⊢ l ≤ |-ζ i - -ζ j| -/ grind,
    fun i j => by have := r.big i j; simp only [Pi.neg_apply]; /-> this : l + 1 < |ζ i + ζ j|  ⊢ l + 1 < |-ζ i + -ζ j| -/ grind⟩
lemma inj : Function.Injective ζ := fun i j h => by have := r.sep i j; have := r.hl; /-> this✝ : i ≠ j → l ≤ |ζ i - ζ j|;  this : 1 < l  ⊢ i = j -/ grind
lemma ne (i j) : ζ i + ζ j - l ≠ 0 := by have := r.big i j; have := r.hl; /-> this✝ : l + 1 < |ζ i + ζ j|;  this : 1 < l -/ grind
lemma sinj : Function.Injective fun j => ζ j * (ζ j - l) := fun i j h =>
  r.inj (mul_right_cancel₀ (r.ne i j) (by linear_combination h))
lemma zinj : Function.Injective (zt ζ) := by
  rintro ⟨i, a⟩ ⟨j, b⟩ h
  --> i : Fin N;  a : Bool;  j : Fin N;  b : Bool;  h : zt ζ (i, a) = zt ζ (j, b)  ⊢ (i, a) = (j, b)
  have := r.big i j; have := r.hl; have : ζ i = ζ j → i = j := fun h => r.inj h
  cases a <;> cases b <;> simp [zt] at h ⊢ <;> grind
lemma zne (a) : 2 * zt ζ a - l ≠ 0 := by have := r.big a.1 a.1; have := r.hl; unfold zt; /-> this✝ : l + 1 < |ζ a.1 + ζ a.1|;  this : 1 < l  ⊢ (2 * if a.2 = true then -ζ a.1 else ζ a.1) - l ≠ 0 -/ grind
lemma den (a : Dir N) : 2 * zt ζ a * pj ζ a.1 (zt ζ a) ≠ 0 := by
  simpa only [pe_zt, two_mul] using pe_ne r.zinj a
lemma wt_eq (j) : (pe (fun j => ζ j * (ζ j - l)) j (ζ j * (ζ j - l)))⁻¹ * pj ζ j (ζ j - l) = wt l ζ j := by
  rw [inv_mul_eq_div, pj, pe, ← prod_div_distrib]
  --> ⊢ ∏ x ∈ univ.erase j, ((ζ j - l) ^ 2 - ζ x ^ 2) / (ζ j * (ζ j - l) - ζ x * (ζ x - l)) = wt l ζ j
  refine prod_congr rfl fun m _ => ?_
  --> m : Fin N;  x✝ : m ∈ univ.erase j
  --> ⊢ ((ζ j - l) ^ 2 - ζ m ^ 2) / (ζ j * (ζ j - l) - ζ m * (ζ m - l)) = (ζ j - l - ζ m) / (ζ j - ζ m)
  rw [← mul_div_mul_right (ζ j - l - ζ m) _ (r.ne j m)]; /-> ⊢ … = (ζ j - l - ζ m) * (ζ j + ζ m - l) / ((ζ j - ζ m) * (ζ j + ζ m - l)) -/ congr 1 <;> ring
end Reg

namespace Sys
variable (s : Sys N l α V)

def h : Module.End ℝ V := (s.D * (s.X * s.X - 1) + (2 * α) • s.X) * s.D
def Q (x : ℝ) : Module.End ℝ V := s.h - ((x - (α + 1 / 2)) * (x + (α + 1 / 2) - l)) • 1 - (l * (x - (α + 1 / 2))) • s.P
def S (x : ℝ) : Module.End ℝ V := s.D - s.X * s.X * s.D + (x - (α + 1 / 2)) • s.X

macro "opsimp" "[" t:Lean.Parser.Tactic.simpLemma,* "]" : tactic =>
  `(tactic| simp only [LinearMap.add_apply, LinearMap.sub_apply, LinearMap.smul_apply, Module.End.mul_apply,
    Module.End.one_apply, map_add, map_sub, map_smul, map_neg, map_zero, $t,*])

lemma QS (x : ℝ) {v : V} (hv : s.Q x v = 0) : s.Q (1 - x) (s.S x v) = 0 := by
  have : s.Q (1 - x) (s.S x v) = (s.S (x + 2 * l - 2) - l • (s.P * s.X + s.X * s.P)) (s.Q x v) := by
    opsimp [Q, S, h, s.DX]; module
  rw [this, hv, map_zero]

lemma SS (x : ℝ) {v : V} (hv : s.Q x v = 0) :
    s.S (1 - x) (s.S x v) = ((x - (α + 1 / 2)) * (1 - x - (α + 1 / 2))) • v := by
  have : s.S (1 - x) (s.S x v) = ((x - (α + 1 / 2)) * (1 - x - (α + 1 / 2))) • v + (s.X * s.X - 1) (s.Q x v) := by
    opsimp [Q, S, h, s.DX]; module
  rw [this, hv, map_zero, add_zero]

lemma CS (x : ℝ) {v : V} {e : ℝ} (hv : s.Q x v = 0) (he : s.C v = e • v) :
    s.C (s.S x v) = (e + 1 - 2 * x) • s.S x v := by
  have : s.C (s.S x v) = (e + 1 - 2 * x) • s.S x v - (2 : ℝ) • s.X (s.Q x v) := by
    opsimp [Q, S, h, s.CX, s.CD, he]; opsimp [s.DX]; module
  simp [this, hv]

lemma CQ (x : ℝ) (v : V) : s.C (s.Q x v) = s.Q x (s.C v) := by
  opsimp [Q, h, s.CX, s.CD, s.CP]; module

lemma QB (x : ℝ) (v : V) : s.Q x (s.B v) =
    s.B (s.Q x v) - (2 : ℝ) • s.S x v + (2 * x + 1 - 2 * l) • s.X v + l • (s.X (s.P v) + s.P (s.X v)) := by
  opsimp [Q, S, h, s.DB, s.XB, s.PB]; opsimp [s.DX]; module

lemma Qdiff (x y : ℝ) (v : V) : s.Q x v = s.Q y v + (y - x) • ((y + x - l) • v + l • s.P v) := by
  opsimp [Q]; /-> ⊢ s.h v - ((x - (α + 1 / 2)) * (x + (α + 1 / 2) - l)) • v - (l * (x - (α + 1 / 2))) • s.P v = s.h v - ((y - (α + 1 / 2)) * (y + (α + 1 / 2) - l)) • v - (l * (y - (α + 1 / 2))) • s.P v + … -/ module

lemma h_inner (v w : V) : ⟪s.h v, w⟫ = ⟪s.D v, s.D w⟫ - ⟪s.X (s.D v), s.X (s.D w)⟫ := s.Ds _ _

lemma Qs (x : ℝ) (v w : V) : ⟪s.Q x v, w⟫ = ⟪v, s.Q x w⟫ := by
  have : ⟪s.h v, w⟫ = ⟪v, s.h w⟫ := by
    rw [real_inner_comm _ v, h_inner, h_inner, real_inner_comm, real_inner_comm (s.X _)]
  simp [Q, inner_sub_left, inner_sub_right, inner_smul_left, inner_smul_right, s.Ps, this]

lemma Q0 {v : V} (hv : s.Q (α + 1 / 2) v = 0) : s.D v = 0 := by
  by_contra hd
  --> hd : ¬s.D v = 0  ⊢ False
  have := s.h_inner v v
  --> this : ⟪s.h v, v⟫ = ⟪s.D v, s.D v⟫ - ⟪s.X (s.D v), s.X (s.D v)⟫
  simp only [Q, sub_self, zero_mul, mul_zero, zero_smul, sub_zero] at hv
  --> hv : s.h v = 0
  rw [hv, inner_zero_left] at this
  --> this : 0 = ⟪s.D v, s.D v⟫ - ⟪s.X (s.D v), s.X (s.D v)⟫
  linarith [s.Xlt _ hd]

lemma evS (x : ℝ) (v : V) : s.ev (s.S x v) = (x - (α + 1 / 2)) * s.ev v := by simp [S, s.evX]

lemma pencil {x y : ℝ} {v w : V} (hv : s.Q x v = 0) (hw : s.Q y w = 0) (h : x ≠ y) :
    (x + y - l) * ⟪v, w⟫ + l * ⟪s.P v, w⟫ = 0 := by
  have := s.Qs y v w
  --> this : ⟪(s.Q y) v, w⟫ = ⟪v, (s.Q y) w⟫
  rw [s.Qdiff y x, hv, hw] at this
  --> this : ⟪0 + (x - y) • ((x + y - l) • v + l • s.P v), w⟫ = ⟪v, 0⟫
  simpa only [zero_add, real_inner_smul_left, inner_add_left, inner_zero_right, mul_eq_zero, sub_eq_zero, h, false_or] using this

lemma null_orth {x y : ℝ} {v w : V} (hv : s.Q x v = 0) (hw : s.Q y w = 0) (h : x ≠ y) (h' : x + y - l ≠ 0)
    (hP : s.P v = 0) : ⟪v, w⟫ = 0 := by simpa [hP, h'] using s.pencil hv hw h

lemma Npos (s : Sys N l α V) : (0 : ℝ) < N := by exact_mod_cast s.hN

lemma inner_scalar {J : V} (hJ : s.P J = (N : ℝ) • J) (v : V) : ⟪v, J⟫ = ⟪s.P v, J⟫ / N := by
  rw [s.Ps, hJ, inner_smul_right]; /-> ⊢ ⟪v, J⟫ = ↑N * ⟪v, J⟫ / ↑N -/ field_simp [s.Npos.ne']

/-- `J` is a joint eigenvector with the quantum numbers `ζ`, and `Φ` is the numerator of its resolvent. -/
structure Typ (ζ : Fin N → ℝ) (J : V) (Φ : ℝ → V) : Prop where
  vp : VP (N - 1) Φ J
  sc : s.P J = (N : ℝ) • J
  eq : ∀ x, s.Q x (Φ (x * (x - l))) = -pp ζ x • J

lemma typ_of {ζ : Fin N → ℝ} (r : Reg l ζ) {J : V} {u : Fin N → V} (h0 : s.P J = (N : ℝ) • J)
    (h1 : ∀ j, s.Q (ζ j) (u j) = 0) (h2 : ∀ j, s.P (u j) = wt l ζ j • J) (h3 : J = ∑ j, u j) :
    ∃ Φ, s.Typ ζ J Φ ∧ ∀ j, ∃ c : ℝ, u j = c • Φ (ζ j * (ζ j - l)) := by
  refine ⟨fun t => ∑ j, pe (fun j => ζ j * (ζ j - l)) j t • u j, ⟨fun f => ?_, h0, fun x => ?_⟩, fun j => ?_⟩
  --> f : V →ₗ[ℝ] ℝ
  --> ⊢ ∃ g, g.natDegree ≤ N - 1 ∧ g.coeff (N - 1) = f J ∧ ∀ (x : ℝ), Polynomial.eval x g = f (∑ j, pe (fun j => ζ j * (ζ j - l)) j x • u j)
  · have d (j : Fin N) : (Lagrange.nodal (univ.erase j) fun j => ζ j * (ζ j - l)).natDegree = N - 1 := by simp
    refine ⟨∑ j, f (u j) • Lagrange.nodal (univ.erase j) fun j => ζ j * (ζ j - l),
      Polynomial.natDegree_sum_le_of_forall_le _ _ fun j _ => (Polynomial.natDegree_smul_le _ _).trans (d j).le, ?_, fun x => ?_⟩
    --> ⊢ (∑ j, f (u j) • Lagrange.nodal (univ.erase j) fun j => ζ j * (ζ j - l)).coeff (N - 1) = f J
    · rw [h3, map_sum, Polynomial.finset_sum_coeff]
      --> ⊢ ∑ b, (f (u b) • Lagrange.nodal (univ.erase b) fun j => ζ j * (ζ j - l)).coeff (N - 1) = ∑ x, f (u x)
      exact sum_congr rfl fun j _ => by rw [Polynomial.coeff_smul, ← d j, Lagrange.nodal_monic.coeff_natDegree]; /-> j : Fin N;  x✝ : j ∈ univ  ⊢ f (u j) • 1 = f (u j) -/ simp
    --> x : ℝ
    --> ⊢ Polynomial.eval x (∑ j, f (u j) • Lagrange.nodal (univ.erase j) fun j => ζ j * (ζ j - l)) = …
    · simp [Polynomial.eval_finset_sum, Lagrange.eval_nodal, pe, mul_comm]
  --> x : ℝ  ⊢ (s.Q x) (∑ j, pe (fun j => ζ j * (ζ j - l)) j (x * (x - l)) • u j) = -pp ζ x • J
  · have k (j) : s.Q x (pe (fun j => ζ j * (ζ j - l)) j (x * (x - l)) • u j) =
        (∏ m, (ζ m - x)) • ((l * (wt l ζ j * pe ζ j (l - x))) • J - (∏ m, (l - x - ζ m)) • u j) := by
      have : pe (fun j => ζ j * (ζ j - l)) j (x * (x - l)) = (∏ m ∈ univ.erase j, (ζ m - x)) * pe ζ j (l - x) := by
        rw [pe, pe, ← prod_mul_distrib]; /-> ⊢ ∏ b ∈ univ.erase j, (x * (x - l) - ζ b * (ζ b - l)) = ∏ x_1 ∈ univ.erase j, (ζ x_1 - x) * (l - x - ζ x_1) -/ exact prod_congr rfl fun m _ => by ring
      rw [map_smul, s.Qdiff x (ζ j), h1, h2, this, ← mul_prod_erase univ _ (mem_univ j),
        ← mul_prod_erase univ _ (mem_univ j), pe]
      --> ⊢ ((∏ m ∈ univ.erase j, (ζ m - x)) * ∏ b ∈ univ.erase j, (l - x - ζ b)) • (0 + (ζ j - x) • ((ζ j + x - l) • u j + l • wt l ζ j • J)) = ((ζ j - x) * ∏ x_1 ∈ univ.erase j, (ζ x_1 - x)) • ((l * (wt l ζ j * ∏ b ∈ univ.erase j, (l - x - ζ b))) • J - ((l - x - ζ j) * ∏ x_1 ∈ univ.erase j, (l - x - ζ x_1)) • u j)
      module
    have : pp ζ x = (∏ m, (ζ m - x)) * ∏ m, (l - x - l - ζ m) := by
      rw [← prod_mul_distrib]; /-> ⊢ pp ζ x = ∏ x_1, (ζ x_1 - x) * (l - x - l - ζ x_1) -/ exact prod_congr rfl fun m _ => by ring
    simp only [map_sum, k]
    --> ⊢ ∑ x_1, (∏ m, (ζ m - x)) • ((l * (wt l ζ x_1 * pe ζ x_1 (l - x))) • J - (∏ m, (l - x - ζ m)) • u x_1) = -pp ζ x • J
    rw [← smul_sum, sum_sub_distrib, ← smul_sum, ← h3, ← sum_smul, ← mul_sum, ← wt_id l r.inj, this]
    --> ⊢ (∏ m, (ζ m - x)) • ((∏ m, (l - x - ζ m) - ∏ m, (l - x - l - ζ m)) • J - (∏ m, (l - x - ζ m)) • J) = -((∏ m, (ζ m - x)) * ∏ m, (l - x - l - ζ m)) • J
    module
  --> j : Fin N  ⊢ ∃ c, u j = c • (fun t => ∑ j, pe (fun j => ζ j * (ζ j - l)) j t • u j) (ζ j * (ζ j - l))
  · refine ⟨(pe (fun j => ζ j * (ζ j - l)) j (ζ j * (ζ j - l)))⁻¹, ?_⟩
    --> ⊢ u j = (pe (fun j => ζ j * (ζ j - l)) j (ζ j * (ζ j - l)))⁻¹ • …
    beta_reduce
    --> ⊢ u j = … • ∑ j_1, pe (fun j => ζ j * (ζ j - l)) j_1 (ζ j * (ζ j - l)) • u j_1
    rw [Fintype.sum_eq_single j, inv_smul_smul₀ (pe_ne r.sinj j)]
    --> ⊢ ∀ (x : Fin N), x ≠ j → pe (fun j => ζ j * (ζ j - l)) x (ζ j * (ζ j - l)) • u x = 0
    intro m hm
    --> m : Fin N;  hm : m ≠ j  ⊢ pe (fun j => ζ j * (ζ j - l)) m (ζ j * (ζ j - l)) • u m = 0
    rw [pe, prod_eq_zero (mem_erase.2 ⟨hm.symm, mem_univ j⟩) (by simp), zero_smul]

namespace Typ
variable {s} {ζ : Fin N → ℝ} {J : V} {Φ : ℝ → V} (t : s.Typ ζ J Φ) (r : Reg l ζ)
include t

lemma neg : s.Typ (-ζ) J Φ := ⟨t.vp, t.sc, by simpa [pp] using t.eq⟩

lemma map (T : Module.End ℝ V) (hP : ∀ v, T (s.P v) = s.P (T v)) (hQ : ∀ x v, T (s.Q x v) = s.Q x (T v)) :
    s.Typ ζ (T J) fun x => T (Φ x) :=
  ⟨fun f => t.vp (f ∘ₗ T), by rw [← hP, t.sc, map_smul], fun x => by rw [← hQ, t.eq, map_smul]⟩

lemma smul (c : ℝ) : s.Typ ζ (c • J) fun x => c • Φ x := t.map (c • 1) (by simp) (by simp)

lemma sub {J' : V} {Φ' : ℝ → V} (t' : s.Typ ζ J' Φ') : s.Typ ζ (J - J') fun x => Φ x - Φ' x := by
  refine ⟨fun f => ?_, by simp [t.sc, t'.sc, smul_sub], fun x => by rw [map_sub, t.eq, t'.eq, smul_sub]⟩
  --> f : V →ₗ[ℝ] ℝ
  --> ⊢ ∃ g, g.natDegree ≤ N - 1 ∧ g.coeff (N - 1) = f (J - J') ∧ ∀ (x : ℝ), Polynomial.eval x g = f (Φ x - Φ' x)
  obtain ⟨g, h1, h2, h3⟩ := t.vp f
  --> g : Polynomial ℝ;  h1 : g.natDegree ≤ N - 1;  h2 : g.coeff (N - 1) = f J
  --> h3 : ∀ (x : ℝ), Polynomial.eval x g = f (Φ x)
  obtain ⟨g', k1, k2, k3⟩ := t'.vp f
  --> g' : Polynomial ℝ;  k1 : g'.natDegree ≤ N - 1;  k2 : g'.coeff (N - 1) = f J'
  --> k3 : ∀ (x : ℝ), Polynomial.eval x g' = f (Φ' x)
  exact ⟨g - g', (Polynomial.natDegree_sub_le _ _).trans (max_le h1 k1), by simp [*], by simp [*]⟩

lemma trace (x : ℝ) : (l * (2 * x - l)) • s.P (Φ (x * (x - l))) = (pp ζ x - pp ζ (x - l)) • J := by
  have h := t.eq (l - x)
  --> h : (s.Q (l - x)) (Φ ((l - x) * (l - x - l))) = -pp ζ (l - x) • J
  rw [show (l - x) * (l - x - l) = x * (x - l) by ring, s.Qdiff _ x, t.eq,
    show pp ζ (l - x) = pp ζ (x - l) by simp only [pp, ← neg_sub x l, neg_sq]] at h
  --> h : -pp ζ x • J + (x - (l - x)) • ((x + (l - x) - l) • Φ (x * (x - l)) + l • s.P (Φ (x * (x - l)))) = -pp ζ (x - l) • J
  linear_combination (norm := module) h

lemma Qz (a : Dir N) : s.Q (zt ζ a) (Φ (zt ζ a * (zt ζ a - l))) = 0 := by simp [t.eq, pp_zt]
lemma QU (a : Dir N) : s.Q (zt ζ a) (Uv l ζ Φ a) = 0 := by rw [Uv, map_smul, t.Qz, smul_zero]

include r
lemma Pz (a : Dir N) : s.P (Φ (zt ζ a * (zt ζ a - l))) = pj ζ a.1 (zt ζ a - l) • J := by
  refine smul_right_injective V (mul_ne_zero (by linarith [s.hl] : l ≠ 0) (r.zne a)) ?_
  --> ⊢ (fun x => (l * (2 * zt ζ a - l)) • x) (s.P (Φ (zt ζ a * (zt ζ a - l)))) = (fun x => (l * (2 * zt ζ a - l)) • x) (pj ζ a.1 (zt ζ a - l) • J)
  simp only [t.trace, pp_zt]
  --> ⊢ (0 - pp ζ (zt ζ a - l)) • J = (l * (2 * zt ζ a - l)) • pj ζ a.1 (zt ζ a - l) • J
  rw [pp_eq ζ a.1, zt_sq]; /-> ⊢ (0 - ((zt ζ a - l) ^ 2 - zt ζ a ^ 2) * pj ζ a.1 (zt ζ a - l)) • J = … -/ module

lemma PU (a : Dir N) : s.P (Uv l ζ Φ a) = Aw l ζ a • J := by
  rw [Uv, map_smul, t.Pz r, smul_smul, Aw, inv_mul_eq_div]

lemma null (a : Dir N) (h : s.P (Φ (zt ζ a * (zt ζ a - l))) = 0) : Φ (zt ζ a * (zt ζ a - l)) = 0 := by
  have key {ζ} (t : s.Typ ζ J Φ) (r : Reg l ζ) (j) (h : s.P (Φ (ζ j * (ζ j - l))) = 0) : Φ (ζ j * (ζ j - l)) = 0 := by
    have k := s.inner_scalar t.sc (Φ (ζ j * (ζ j - l)))
    --> k : ⟪Φ (ζ j * (ζ j - l)), J⟫ = ⟪s.P (Φ (ζ j * (ζ j - l))), J⟫ / ↑N
    rw [h, inner_zero_left, (t.vp.interp r.sinj (by have := s.hN; simp; omega)).2, inner_sum, Fintype.sum_eq_single j] at k
    --> k : ⟪Φ (ζ j * (ζ j - l)), (pe (fun j => ζ j * (ζ j - l)) j (ζ j * (ζ j - l)))⁻¹ • Φ (ζ j * (ζ j - l))⟫ = 0 / ↑N
    · simpa [inner_smul_right, pe_ne r.sinj j] using k
    --> k : ∑ i, ⟪Φ (ζ j * (ζ j - l)), (pe (fun j => ζ j * (ζ j - l)) i (ζ i * (ζ i - l)))⁻¹ • Φ (ζ i * (ζ i - l))⟫ = 0 / ↑N
    --> ⊢ ∀ (x : Fin N), x ≠ j → ⟪Φ (ζ j * (ζ j - l)), (pe (fun j => ζ j * (ζ j - l)) x (ζ x * (ζ x - l)))⁻¹ • Φ (ζ x * (ζ x - l))⟫ = 0
    · intro m hm
      --> m : Fin N;  hm : m ≠ j
      --> ⊢ ⟪Φ (ζ j * (ζ j - l)), (pe (fun j => ζ j * (ζ j - l)) m (ζ m * (ζ m - l)))⁻¹ • Φ (ζ m * (ζ m - l))⟫ = 0
      rw [inner_smul_right]
      --> ⊢ (pe (fun j => ζ j * (ζ j - l)) m (ζ m * (ζ m - l)))⁻¹ * ⟪Φ (ζ j * (ζ j - l)), Φ (ζ m * (ζ m - l))⟫ = 0
      exact mul_eq_zero_of_right _ (s.null_orth (t.Qz (j, false)) (t.Qz (m, false)) (r.inj.ne hm.symm) (r.ne j m) h)
  obtain ⟨j, _ | _⟩ := a
  --> j : Fin N;  h : s.P (Φ (zt ζ (j, false) * (zt ζ (j, false) - l))) = 0
  --> ⊢ Φ (zt ζ (j, false) * (zt ζ (j, false) - l)) = 0
  exacts [key t r j h, key t.neg r.neg j h]

lemma zero (h : J = 0) (x : ℝ) : Φ x = 0 := by
  rw [(t.vp.interp r.sinj (by have := s.hN; simp; omega)).1 x]
  --> ⊢ ∑ a, (pe (fun j => ζ j * (ζ j - l)) a x / pe (fun j => ζ j * (ζ j - l)) a (ζ a * (ζ a - l))) • Φ (ζ a * (ζ a - l)) = 0
  exact sum_eq_zero fun j _ => smul_eq_zero_of_right _ (t.null r (j, false) (by rw [t.Pz r, h, smul_zero]))

lemma CΦ {e : ℝ} (h : s.C J = e • J) (x : ℝ) : s.C (Φ x) = e • Φ x :=
  sub_eq_zero.1 (((t.map s.C s.CP s.CQ).sub (t.smul e)).zero r (sub_eq_zero.2 h) x)

lemma U0 {a : Dir N} (h : Aw l ζ a = 0) : Uv l ζ Φ a = 0 :=
  smul_eq_zero_of_right _ (t.null r a (by rw [t.Pz r, (div_eq_zero_iff.1 h).resolve_right (r.den a), zero_smul]))

lemma sums : ∑ a, Uv l ζ Φ a = 0 ∧ ∑ a, zt ζ a • Uv l ζ Φ a = J ∧
    ∀ x, Φ (x * (x - l)) = ∑ a, ((x + zt ζ a) * pj ζ a.1 x) • Uv l ζ Φ a := by
  have c : Fintype.card (Dir N) = 2 * (N - 1) + 1 + 1 := by have := s.hN; simp; /-> this : 0 < N  ⊢ N * 2 = 2 * (N - 1) + 1 + 1 -/ omega
  obtain ⟨h1, h2⟩ := (t.vp.comp l).1.interp r.zinj c
  --> h1 : ∀ (x : ℝ), Φ (x * (x - l)) = ∑ a, (pe (zt ζ) a x / pe (zt ζ) a (zt ζ a)) • Φ (zt ζ a * (zt ζ a - l))
  --> h2 : 0 = ∑ a, (pe (zt ζ) a (zt ζ a))⁻¹ • Φ (zt ζ a * (zt ζ a - l))
  have h3 := ((t.vp.comp l).2.interp r.zinj c).2
  --> h3 : J = ∑ a, (pe (zt ζ) a (zt ζ a))⁻¹ • zt ζ a • Φ (zt ζ a * (zt ζ a - l))
  simp only [pe_zt, ← two_mul] at h1 h2 h3
  --> h1 : ∀ (x : ℝ), Φ (x * (x - l)) = ∑ x_1, ((x + zt ζ x_1) * pj ζ x_1.1 x / (2 * zt ζ x_1 * pj ζ x_1.1 (zt ζ x_1))) • Φ (zt ζ x_1 * (zt ζ x_1 - l))
  --> h2 : 0 = ∑ x, (2 * zt ζ x * pj ζ x.1 (zt ζ x))⁻¹ • Φ (zt ζ x * (zt ζ x - l))
  --> h3 : J = ∑ x, (2 * zt ζ x * pj ζ x.1 (zt ζ x))⁻¹ • zt ζ x • Φ (zt ζ x * (zt ζ x - l))
  refine ⟨h2.symm, ?_, fun x => ?_⟩
  --> ⊢ ∑ a, zt ζ a • Uv l ζ Φ a = J
  · rw [h3]; /-> ⊢ ∑ a, zt ζ a • Uv l ζ Φ a = ∑ x, (2 * zt ζ x * pj ζ x.1 (zt ζ x))⁻¹ • zt ζ x • Φ (zt ζ x * (zt ζ x - l)) -/ exact sum_congr rfl fun a _ => smul_comm _ _ _
  --> x : ℝ
  · rw [h1]; /-> ⊢ ∑ x_1, ((x + zt ζ x_1) * pj ζ x_1.1 x / (2 * zt ζ x_1 * pj ζ x_1.1 (zt ζ x_1))) • Φ (zt ζ x_1 * (zt ζ x_1 - l)) = … -/ exact sum_congr rfl fun a _ => mul_smul _ _ _

lemma frame (b : Dir N) (c : ℝ) : ∑ a, Gam l ζ a b • Uv l ζ Φ a = 0 ∧
    ∑ a, (Gam l ζ a b * (zt ζ a - c)) • Uv l ζ Φ a = Uv l ζ Φ b := by
  by_cases hb : Aw l ζ b = 0
  --> hb : Aw l ζ b = 0
  · simp [Gam, hb, ite_div, ite_smul, t.U0 r hb]
  --> hb : ¬Aw l ζ b = 0
  obtain ⟨h1, -, h3⟩ := t.sums r
  --> h1 : ∑ a, Uv l ζ Φ a = 0
  --> h3 : ∀ (x : ℝ), Φ (x * (x - l)) = ∑ a, ((x + zt ζ a) * pj ζ a.1 x) • Uv l ζ Φ a
  have hp : pj ζ b.1 (zt ζ b - l) ≠ 0 := left_ne_zero_of_mul hb
  have hl : l ≠ 0 := by linarith [s.hl]
  have k (a : Dir N) : (zt ζ a + zt ζ b - l) * ((l - zt ζ b + zt ζ a) * pj ζ a.1 (l - zt ζ b)) =
      l * (2 * zt ζ b - l) * pj ζ b.1 (zt ζ b - l) := by
    have : pp ζ (l - zt ζ b) = pp ζ (zt ζ b - l) := by simp only [pp, ← neg_sub _ l, neg_sq]
    rw [pp_eq ζ a.1, pp_eq ζ b.1, zt_sq, zt_sq] at this
    --> this : ((l - zt ζ b) ^ 2 - zt ζ a ^ 2) * pj ζ a.1 (l - zt ζ b) = ((zt ζ b - l) ^ 2 - zt ζ b ^ 2) * pj ζ b.1 (zt ζ b - l)
    linear_combination -this
  have d (a) : zt ζ a + zt ζ b - l ≠ 0 :=
    left_ne_zero_of_mul (k a ▸ mul_ne_zero (mul_ne_zero hl (r.zne b)) hp)
  have e : Uv l ζ Φ b = ∑ a, (l * (2 * zt ζ b - l) * Aw l ζ b / (zt ζ a + zt ζ b - l)) • Uv l ζ Φ a := by
    rw [Uv, show zt ζ b * (zt ζ b - l) = (l - zt ζ b) * (l - zt ζ b - l) by ring, h3, smul_sum]
    --> ⊢ ∑ x, (2 * zt ζ b * pj ζ b.1 (zt ζ b))⁻¹ • ((l - zt ζ b + zt ζ x) * pj ζ x.1 (l - zt ζ b)) • Uv l ζ Φ x = …
    refine sum_congr rfl fun a _ => ?_
    --> a : Dir N;  x✝ : a ∈ univ
    --> ⊢ (2 * zt ζ b * pj ζ b.1 (zt ζ b))⁻¹ • ((l - zt ζ b + zt ζ a) * pj ζ a.1 (l - zt ζ b)) • Uv l ζ Φ a = …
    rw [smul_smul]; congr 1
    --> ⊢ (2 * zt ζ b * pj ζ b.1 (zt ζ b))⁻¹ * … = l * (2 * zt ζ b - l) * Aw l ζ b / (zt ζ a + zt ζ b - l)
    rw [eq_div_iff (d a), Aw]; /-> ⊢ … * (zt ζ a + zt ζ b - l) = l * (2 * zt ζ b - l) * (pj ζ b.1 (zt ζ b - l) / (2 * zt ζ b * pj ζ b.1 (zt ζ b))) -/ linear_combination (2 * zt ζ b * pj ζ b.1 (zt ζ b))⁻¹ * k a
  have f : ∑ a, Gam l ζ a b • Uv l ζ Φ a = 0 := by
    simp only [Gam, sub_div, sub_smul, sum_sub_distrib, ite_div, zero_div, ite_smul, zero_smul, sum_ite_eq', mem_univ, if_true]
    --> ⊢ (1 / (zt ζ b + zt ζ b - l)) • Uv l ζ Φ b - ∑ x, (l * Aw l ζ b / (zt ζ x + zt ζ b - l)) • Uv l ζ Φ x = 0
    rw [sub_eq_zero, e, smul_sum, ← two_mul]
    --> ⊢ ∑ x, (1 / (2 * zt ζ b - l)) • (l * (2 * zt ζ b - l) * Aw l ζ b / (zt ζ x + zt ζ b - l)) • Uv l ζ Φ x = …
    exact sum_congr rfl fun a _ => by rw [smul_smul]; congr 1; /-> a : Dir N;  x✝ : a ∈ univ  ⊢ 1 / (2 * zt ζ b - l) * (l * (2 * zt ζ b - l) * Aw l ζ b / (zt ζ a + zt ζ b - l)) = l * Aw l ζ b / (zt ζ a + zt ζ b - l) -/ field_simp [r.zne b]
  refine ⟨f, ?_⟩
  --> ⊢ ∑ a, (Gam l ζ a b * (zt ζ a - c)) • Uv l ζ Φ a = Uv l ζ Φ b
  have g (a) : Gam l ζ a b * (zt ζ a - c) = (if a = b then 1 else 0) + -(l * Aw l ζ b) + (l - zt ζ b - c) * Gam l ζ a b := by
    rw [Gam]; field_simp [d a]; /-> ⊢ ((if a = b then 1 else 0) - l * Aw l ζ b) * (zt ζ a - c) = (zt ζ a + zt ζ b - l) * ((if a = b then 1 else 0) + -(l * Aw l ζ b)) + ((if a = b then 1 else 0) - l * Aw l ζ b) * (l - zt ζ b - c) -/ ring
  simp only [g, add_smul, mul_smul, sum_add_distrib, ← smul_sum, f, h1]
  --> ⊢ ∑ x, (if x = b then 1 else 0) • Uv l ζ Φ x + -(l * Aw l ζ b) • 0 + (l - zt ζ b - c) • 0 = Uv l ζ Φ b
  simp

lemma XU (b : Dir N) : s.X (Uv l ζ Φ b) = ∑ a, Gam l ζ a b • s.S (zt ζ a) (Uv l ζ Φ a) := by
  obtain ⟨h1, h2⟩ := t.frame r b (α + 1 / 2)
  --> h1 : ∑ a, Gam l ζ a b • Uv l ζ Φ a = 0
  --> h2 : ∑ a, (Gam l ζ a b * (zt ζ a - (α + 1 / 2))) • Uv l ζ Φ a = Uv l ζ Φ b
  have := congr((s.D - s.X * s.X * s.D) $h1 + s.X $h2)
  --> this : (s.D - s.X * s.X * s.D) (∑ a, Gam l ζ a b • Uv l ζ Φ a) + s.X (∑ a, (Gam l ζ a b * (zt ζ a - (α + 1 / 2))) • Uv l ζ Φ a) = (s.D - s.X * s.X * s.D) 0 + s.X (Uv l ζ Φ b)
  rw [map_zero, zero_add] at this
  --> this : … = s.X (Uv l ζ Φ b)
  rw [← this, map_sum, map_sum, ← sum_add_distrib]
  --> ⊢ ∑ x, ((s.D - s.X * s.X * s.D) (Gam l ζ x b • Uv l ζ Φ x) + s.X ((Gam l ζ x b * (zt ζ x - (α + 1 / 2))) • Uv l ζ Φ x)) = …
  exact sum_congr rfl fun a _ => by opsimp [S]; /-> a : Dir N;  x✝ : a ∈ univ  ⊢ Gam l ζ a b • (s.D (Uv l ζ Φ a) - s.X (s.X (s.D (Uv l ζ Φ a)))) + (Gam l ζ a b * (zt ζ a - (α + 1 / 2))) • s.X (Uv l ζ Φ a) = Gam l ζ a b • (s.D (Uv l ζ Φ a) - s.X (s.X (s.D (Uv l ζ Φ a))) + (zt ζ a - (α + 1 / 2)) • s.X (Uv l ζ Φ a)) -/ module

lemma sumz : ∑ a, (zt ζ a - (α + 1 / 2)) • Uv l ζ Φ a = J := by
  simp [sub_smul, ← smul_sum, (t.sums r).1, (t.sums r).2.1]

lemma XJ : s.X J = ∑ a, s.S (zt ζ a) (Uv l ζ Φ a) := by
  have := congr((s.D - s.X * s.X * s.D) $((t.sums r).1) + s.X $(t.sumz r))
  --> this : (s.D - s.X * s.X * s.D) (∑ a, Uv l ζ Φ a) + s.X (∑ a, (zt ζ a - (α + 1 / 2)) • Uv l ζ Φ a) = (s.D - s.X * s.X * s.D) 0 + s.X J
  rw [map_zero, zero_add] at this
  --> this : (s.D - s.X * s.X * s.D) (∑ a, Uv l ζ Φ a) + s.X (∑ a, (zt ζ a - (α + 1 / 2)) • Uv l ζ Φ a) = s.X J
  rw [← this, map_sum, map_sum, ← sum_add_distrib]
  --> ⊢ ∑ x, ((s.D - s.X * s.X * s.D) (Uv l ζ Φ x) + s.X ((zt ζ x - (α + 1 / 2)) • Uv l ζ Φ x)) = ∑ a, (s.S (zt ζ a)) (Uv l ζ Φ a)
  exact sum_congr rfl fun a _ => by opsimp [S]

/-- The ladder operator raises one quantum number. -/
lemma step {e : ℝ} (he : s.C J = e • J) (i : Fin N) (r' : Reg l (Function.update ζ i (ζ i + 1)))
    (hz : -ζ i - (α + 1 / 2) ≠ 0) : pj ζ i (-ζ i - l) ≠ 0 ∧
    ∃ Y Φ', s.Typ (Function.update ζ i (ζ i + 1)) Y Φ' ∧ s.C Y = (e + 1 - 2 * -ζ i) • Y ∧ s.ev Y = s.ev J ∧
      ∃ c : ℝ, s.S (-ζ i) (Uv l ζ Φ (i, true)) = c • Φ' ((ζ i + 1) * (ζ i + 1 - l)) := by
  have hl := s.hl
  --> hl : 1 < l
  have d1 (j) : ζ i + 1 - ζ j ≠ 0 := by have := r.sep i j; /-> this : i ≠ j → l ≤ |ζ i - ζ j| -/ grind
  have d2 (j) : ζ i + l - ζ j ≠ 0 := by have := r'.sep i j; simp only [Function.update_apply] at this; /-> this : i ≠ j → l ≤ |(if True then ζ i + 1 else ζ i) - if j = i then ζ i + 1 else ζ j| -/ grind
  have hp : pj ζ i (-ζ i - l) ≠ 0 := prod_ne_zero_iff.2 fun j _ h =>
    mul_ne_zero (d2 j) (r.neg.ne i j) (by simp only [Pi.neg_apply]; /-> j : Fin N;  x✝ : j ∈ univ.erase i;  h : (-ζ i - l) ^ 2 - ζ j ^ 2 = 0  ⊢ (ζ i + l - ζ j) * (-ζ i + -ζ j - l) = 0 -/ linear_combination -h)
  refine ⟨hp, ?_⟩
  --> ⊢ ∃ Y Φ', s.Typ (Function.update ζ i (ζ i + 1)) Y Φ' ∧ s.C Y = (e + 1 - 2 * -ζ i) • Y ∧ s.ev Y = s.ev J ∧ ∃ c, (s.S (-ζ i)) (Uv l ζ Φ (i, true)) = c • Φ' ((ζ i + 1) * (ζ i + 1 - l))
  set ζ' := Function.update ζ i (ζ i + 1) with hζ
  --> ⊢ ∃ Y Φ', s.Typ ζ' Y Φ' ∧ …
  set y := s.S (-ζ i) (Uv l ζ Φ (i, true))
  --> ⊢ ∃ Y Φ', s.Typ ζ' Y Φ' ∧ s.C Y = (e + 1 - 2 * -ζ i) • Y ∧ s.ev Y = s.ev J ∧ ∃ c, y = c • Φ' ((ζ i + 1) * (ζ i + 1 - l))
  have Cy (a) := s.CS (zt ζ a) (t.QU a) (e := e) (by rw [Uv, map_smul, t.CΦ r he, smul_comm])
  --> Cy : ∀ (a : Dir N), s.C ((s.S (zt ζ a)) (Uv l ζ Φ a)) = (e + 1 - 2 * zt ζ a) • (s.S (zt ζ a)) (Uv l ζ Φ a)
  obtain ⟨q, qc, qy⟩ := exists_proj s.C (E := fun a => e + 1 - 2 * zt ζ a)
    (fun a b h => r.zinj (by simpa using h)) (i, true)
  --> q : Module.End ℝ V
  --> qc : ∀ (T : Module.End ℝ V), (∀ (v : V), s.C (T v) = T (s.C v)) → ∀ (v : V), T (q v) = q (T v)
  --> qy : ∀ (b : Dir N) (v : V), s.C v = (e + 1 - 2 * zt ζ b) • v → q v = if b = (i, true) then v else 0
  replace qy (a) := qy a _ (Cy a)
  --> qy : ∀ (a : Dir N), q ((s.S (zt ζ a)) (Uv l ζ Φ a)) = if a = (i, true) then (s.S (zt ζ a)) (Uv l ζ Φ a) else 0
  have qP := qc s.P s.CP
  --> qP : ∀ (v : V), s.P (q v) = q (s.P v)
  have Qy : s.Q (ζ i + 1) y = 0 := by simpa [zt, add_comm] using s.QS _ (t.QU (i, true))
  have qXJ : q (s.X J) = y := by rw [t.XJ r]; simp only [map_sum, qy, sum_ite_eq', mem_univ, if_true]; /-> ⊢ (s.S (zt ζ (i, true))) (Uv l ζ Φ (i, true)) = y -/ rfl
  have qBJ : q (s.B J) = s.P y := by
    have := s.PXP J
    --> this : s.P (s.X (s.P J)) = s.B (s.P J)
    simp only [t.sc, map_smul] at this
    --> this : ↑N • s.P (s.X J) = ↑N • s.B J
    rw [← smul_right_injective V s.Npos.ne' this, ← qP, qXJ]
  obtain ⟨u, hJ, hu⟩ : ∃ u : Fin N → V, J = ∑ j, u j ∧
      ∀ j, ∃ c : ℝ, u j = c • Uv l ζ Φ (j, false) ∧ c * Aw l ζ (j, false) = wt l ζ j := by
    refine ⟨_, (t.vp.interp r.sinj (by have := s.hN; simp; omega)).2, fun j => ?_⟩
    --> j : Fin N
    --> ⊢ ∃ c, (pe (fun j => ζ j * (ζ j - l)) j (ζ j * (ζ j - l)))⁻¹ • Φ (ζ j * (ζ j - l)) = c • Uv l ζ Φ (j, false) ∧ c * Aw l ζ (j, false) = wt l ζ j
    have := r.den (j, false)
    --> this : 2 * zt ζ (j, false) * pj ζ (j, false).1 (zt ζ (j, false)) ≠ 0
    refine ⟨(pe (fun j => ζ j * (ζ j - l)) j (ζ j * (ζ j - l)))⁻¹ * (2 * zt ζ (j, false) * pj ζ j (zt ζ (j, false))), ?_, ?_⟩
    --> ⊢ … = ((pe (fun j => ζ j * (ζ j - l)) j (ζ j * (ζ j - l)))⁻¹ * (2 * zt ζ (j, false) * pj ζ j (zt ζ (j, false)))) • Uv l ζ Φ (j, false)
    · rw [Uv, mul_smul, smul_inv_smul₀ this]; /-> ⊢ … = … • Φ (zt ζ (j, false) * (zt ζ (j, false) - l)) -/ rfl
    --> ⊢ … * (2 * zt ζ (j, false) * pj ζ j (zt ζ (j, false))) * Aw l ζ (j, false) = wt l ζ j
    · rw [Aw, mul_assoc, mul_div_cancel₀ _ this]; /-> ⊢ (pe (fun j => ζ j * (ζ j - l)) j (ζ j * (ζ j - l)))⁻¹ * pj ζ (j, false).1 (zt ζ (j, false) - l) = wt l ζ j -/ exact r.wt_eq j
  set γ : Fin N → ℝ := fun j => l * wt l ζ j / (ζ i + l - ζ j) / (ζ i + 1 - ζ j) with hγ
  set n : Fin N → V := fun j => q (s.B (u j)) - γ j • y with hn
  have key (j) : s.Q (ζ j) (n j) = 0 ∧ s.P (n j) = (wt l ζ j - γ j) • s.P y := by
    obtain ⟨c, h1, h2⟩ := hu j
    --> c : ℝ;  h1 : u j = c • Uv l ζ Φ (j, false);  h2 : c * Aw l ζ (j, false) = wt l ζ j
    have Qu : s.Q (ζ j) (u j) = 0 := by rw [h1, map_smul]; /-> ⊢ c • (s.Q (ζ j)) (Uv l ζ Φ (j, false)) = 0 -/ exact smul_eq_zero_of_right _ (t.QU (j, false))
    have Pu : s.P (u j) = wt l ζ j • J := by rw [h1, map_smul, t.PU r, smul_smul, h2]
    have qS : q (s.S (ζ j) (u j)) = 0 := by
      rw [h1, map_smul, map_smul]; /-> ⊢ c • q ((s.S (ζ j)) (Uv l ζ Φ (j, false))) = 0 -/ exact smul_eq_zero_of_right _ ((qy (j, false)).trans (by simp))
    have qX : q (s.X (u j)) = (l * wt l ζ j / (ζ i + l - ζ j)) • y := by
      rw [h1, map_smul, t.XU r, ← h2]
      --> ⊢ q (c • ∑ a, Gam l ζ a (j, false) • (s.S (zt ζ a)) (Uv l ζ Φ a)) = (l * (c * Aw l ζ (j, false)) / (ζ i + l - ζ j)) • y
      simp only [map_sum, map_smul, qy, smul_ite, smul_zero, sum_ite_eq', mem_univ, if_true, smul_smul]
      --> ⊢ (c * Gam l ζ (i, true) (j, false)) • (s.S (zt ζ (i, true))) (Uv l ζ Φ (i, true)) = …
      congr 1
      --> ⊢ c * Gam l ζ (i, true) (j, false) = l * (c * Aw l ζ (j, false)) / (ζ i + l - ζ j)
      rw [Gam, show zt ζ (i, true) + zt ζ (j, false) - l = -(ζ i + l - ζ j) by simp [zt]; ring, div_neg]
      --> ⊢ c * -(((if (i, true) = (j, false) then 1 else 0) - l * Aw l ζ (j, false)) / (ζ i + l - ζ j)) = …
      simp; /-> ⊢ -(c * (-(l * Aw l ζ (j, false)) / (ζ i + l - ζ j))) = l * (c * Aw l ζ (j, false)) / (ζ i + l - ζ j) -/ ring
    constructor
    --> ⊢ (s.Q (ζ j)) (n j) = 0
    · simp only [hn, map_sub, map_smul, qc _ (s.CQ _), s.QB, Qu, map_add, qS, Pu, ← qP, qX, qXJ, map_zero]
      --> ⊢ 0 - 2 • 0 + (2 * ζ j + 1 - 2 * l) • (l * wt l ζ j / (ζ i + l - ζ j)) • y + l • (wt l ζ j • y + (l * wt l ζ j / (ζ i + l - ζ j)) • s.P y) - γ j • (s.Q (ζ j)) y = 0
      rw [s.Qdiff _ (ζ i + 1), Qy, hγ]
      --> ⊢ … - (fun j => l * wt l ζ j / (ζ i + l - ζ j) / (ζ i + 1 - ζ j)) j • (0 + (ζ i + 1 - ζ j) • ((ζ i + 1 + ζ j - l) • y + l • s.P y)) = 0
      have := d1 j; have := d2 j
      --> this✝ : ζ i + 1 - ζ j ≠ 0;  this : ζ i + l - ζ j ≠ 0
      match_scalars <;> field_simp <;> ring
    --> ⊢ s.P (n j) = (wt l ζ j - γ j) • s.P y
    · simp only [hn, map_sub, map_smul, qP, s.PB, Pu, qBJ, sub_smul]
  have sγ : ∑ j, γ j = wt l ζ' i := by
    have : ∑ j, γ j = (∑ j, l * wt l ζ j / (ζ i + 1 - ζ j) - ∑ j, l * wt l ζ j / (ζ i + l - ζ j)) / (l - 1) := by
      rw [← sum_sub_distrib, sum_div]
      --> ⊢ ∑ j, γ j = ∑ i_1, (l * wt l ζ i_1 / (ζ i + 1 - ζ i_1) - l * wt l ζ i_1 / (ζ i + l - ζ i_1)) / (l - 1)
      refine sum_congr rfl fun j _ => ?_
      --> j : Fin N;  x✝ : j ∈ univ
      --> ⊢ γ j = (l * wt l ζ j / (ζ i + 1 - ζ j) - l * wt l ζ j / (ζ i + l - ζ j)) / (l - 1)
      have := d1 j; have := d2 j; have : l - 1 ≠ 0 := by linarith
      simp only [hγ]; field_simp; /-> ⊢ wt l ζ j * (l - 1) = wt l ζ j * (ζ i + l - ζ j - (ζ i + 1 - ζ j)) -/ ring
    have w : wt l ζ' i = ∏ m ∈ univ.erase i, (ζ i + 1 - l - ζ m) / (ζ i + 1 - ζ m) :=
      prod_congr rfl fun m hm => by simp [hζ, ne_of_mem_erase hm]
    rw [this, wt_frac l r.inj d1, wt_frac l r.inj d2, ← mul_prod_erase univ _ (mem_univ i),
      ← mul_prod_erase univ _ (mem_univ i), ← w, div_eq_iff (by linarith)]
    --> ⊢ 1 - (ζ i + 1 - l - ζ i) / (ζ i + 1 - ζ i) * wt l ζ' i - (1 - (ζ i + l - l - ζ i) / (ζ i + l - ζ i) * ∏ x ∈ univ.erase i, (ζ i + l - l - ζ x) / (ζ i + l - ζ x)) = wt l ζ' i * (l - 1)
    simp; /-> ⊢ -((ζ i + 1 - l - ζ i) * wt l ζ' i) = wt l ζ' i * (l - 1) -/ ring
  have hY : s.P y = ∑ j, n j + wt l ζ' i • y := by
    simp only [hn, sum_sub_distrib, ← sum_smul, sγ, ← map_sum, ← hJ, qBJ, sub_add_cancel]
  have ni : n i = 0 := by
    have P0 : s.P (n i) = 0 := by rw [(key i).2]; /-> ⊢ (wt l ζ i - γ i) • s.P y = 0 -/ simp [hγ, show l ≠ 0 by linarith]
    have k := s.Ps (n i) y
    --> k : ⟪s.P (n i), y⟫ = ⟪n i, s.P y⟫
    rw [P0, hY, inner_add_right, inner_smul_right, inner_sum, Fintype.sum_eq_single i,
      s.null_orth (key i).1 Qy (by simp) (by have := r.big i i; grind) P0] at k
    --> k : ⟪0, y⟫ = ⟪n i, n i⟫ + wt l ζ' i * 0
    · simpa using k.symm
    --> k : ⟪0, y⟫ = ∑ i_1, ⟪n i, n i_1⟫ + wt l ζ' i * ⟪n i, y⟫  ⊢ ∀ (x : Fin N), x ≠ i → ⟪n i, n x⟫ = 0
    · exact fun j hj => s.null_orth (key i).1 (key j).1 (r.inj.ne hj.symm) (r.ne i j) P0
  obtain ⟨Φ', t', hc⟩ := s.typ_of r' (u := fun j => n j + if j = i then wt l ζ' i • y else 0) (s.PP y)
    (fun j => by by_cases h : j = i <;> simp [h, ni, hζ, Qy, (key j).1])
    (fun j => by
      --> j : Fin N  ⊢ s.P (n j + if j = i then wt l ζ' i • y else 0) = wt l ζ' j • s.P y
      by_cases h : j = i
      --> h : j = i
      · simp [h, ni]
      --> h : ¬j = i
      simp only [h, if_false, add_zero, (key j).2, hγ]; congr 1
      --> ⊢ wt l ζ j - l * wt l ζ j / (ζ i + l - ζ j) / (ζ i + 1 - ζ j) = wt l ζ' j
      have m : i ∈ univ.erase j := by simp [Ne.symm h]
      have w : ∏ m ∈ (univ.erase j).erase i, (ζ' j - l - ζ' m) / (ζ' j - ζ' m) =
          ∏ m ∈ (univ.erase j).erase i, (ζ j - l - ζ m) / (ζ j - ζ m) :=
        prod_congr rfl fun m hm => by simp [hζ, h, ne_of_mem_erase hm]
      rw [wt, wt, ← mul_prod_erase _ _ m, ← mul_prod_erase (univ.erase j) _ m, w]
      --> ⊢ (ζ j - l - ζ i) / (ζ j - ζ i) * ∏ x ∈ (univ.erase j).erase i, (ζ j - l - ζ x) / (ζ j - ζ x) - l * ((ζ j - l - ζ i) / (ζ j - ζ i) * ∏ x ∈ (univ.erase j).erase i, (ζ j - l - ζ x) / (ζ j - ζ x)) / (ζ i + l - ζ j) / (ζ i + 1 - ζ j) = (ζ' j - l - ζ' i) / (ζ' j - ζ' i) * ∏ m ∈ (univ.erase j).erase i, (ζ j - l - ζ m) / (ζ j - ζ m)
      generalize ∏ m ∈ (univ.erase j).erase i, (ζ j - l - ζ m) / (ζ j - ζ m) = p
      --> p : ℝ
      --> ⊢ (ζ j - l - ζ i) / (ζ j - ζ i) * p - l * ((ζ j - l - ζ i) / (ζ j - ζ i) * p) / (ζ i + l - ζ j) / (ζ i + 1 - ζ j) = (ζ' j - l - ζ' i) / (ζ' j - ζ' i) * p
      have := d1 j; have := d2 j; have := sub_ne_zero.2 (r.inj.ne h); have : ζ j - (ζ i + 1) ≠ 0 := by grind
      simp only [hζ, Function.update_self, Function.update_of_ne h]; field_simp; /-> ⊢ (ζ j - l - ζ i) * p * ((ζ i + l - ζ j) * (ζ i + 1 - ζ j) - l) * (ζ j - (ζ i + 1)) = (ζ j - ζ i) * p * (ζ i + l - ζ j) * (ζ i + 1 - ζ j) * (ζ j - l - (ζ i + 1)) -/ ring)
    (by simp [sum_add_distrib, hY])
  --> Φ' : ℝ → V;  t' : s.Typ ζ' (s.P y) Φ'
  --> hc : ∀ (j : Fin N), ∃ c, (n j + if j = i then wt l ζ' i • y else 0) = c • Φ' (ζ' j * (ζ' j - l))
  have w0 : wt l ζ' i ≠ 0 := prod_ne_zero_iff.2 fun j hj => by
    --> j : Fin N;  hj : j ∈ univ.erase i  ⊢ (ζ' i - l - ζ' j) / (ζ' i - ζ' j) ≠ 0
    have h := ne_of_mem_erase hj
    --> h : j ≠ i
    simp only [hζ, Function.update_self, Function.update_of_ne h]
    --> ⊢ (ζ i + 1 - l - ζ j) / (ζ i + 1 - ζ j) ≠ 0
    exact div_ne_zero (by have := r.sep i j h.symm; grind) (d1 j)
  have A0 : Aw l ζ (i, true) ≠ 0 := div_ne_zero hp (r.den _)
  have k0 := mul_ne_zero hz A0
  --> k0 : (-ζ i - (α + 1 / 2)) * Aw l ζ (i, true) ≠ 0
  obtain ⟨c, hc⟩ := hc i
  --> c : ℝ;  hc : (n i + if i = i then wt l ζ' i • y else 0) = c • Φ' (ζ' i * (ζ' i - l))
  refine ⟨_, _, t'.smul ((-ζ i - (α + 1 / 2)) * Aw l ζ (i, true))⁻¹, ?_, ?_,
    (wt l ζ' i)⁻¹ * c * ((-ζ i - (α + 1 / 2)) * Aw l ζ (i, true)), ?_⟩
  --> ⊢ s.C (((-ζ i - (α + 1 / 2)) * Aw l ζ (i, true))⁻¹ • s.P y) = (e + 1 - 2 * -ζ i) • ((-ζ i - (α + 1 / 2)) * Aw l ζ (i, true))⁻¹ • s.P y
  · rw [map_smul, s.CP, show s.C y = _ • y from Cy (i, true), map_smul, smul_comm]; /-> ⊢ (e + 1 - 2 * zt ζ (i, true)) • … = (e + 1 - 2 * -ζ i) • ((-ζ i - (α + 1 / 2)) * Aw l ζ (i, true))⁻¹ • s.P y -/ rfl
  --> ⊢ s.ev (((-ζ i - (α + 1 / 2)) * Aw l ζ (i, true))⁻¹ • s.P y) = s.ev J
  · have := congrArg s.ev (t.PU r (i, true))
    --> this : s.ev (s.P (Uv l ζ Φ (i, true))) = s.ev (Aw l ζ (i, true) • J)
    simp only [map_smul, s.evP, smul_eq_mul, y, s.evS] at this ⊢
    --> this : ↑N * s.ev (Uv l ζ Φ (i, true)) = Aw l ζ (i, true) * s.ev J
    --> ⊢ … * (↑N * ((-ζ i - (α + 1 / 2)) * s.ev (Uv l ζ Φ (i, true)))) = s.ev J
    rw [inv_mul_eq_iff_eq_mul₀ k0]; /-> ⊢ ↑N * ((-ζ i - (α + 1 / 2)) * s.ev (Uv l ζ Φ (i, true))) = (-ζ i - (α + 1 / 2)) * Aw l ζ (i, true) * s.ev J -/ linear_combination (-ζ i - (α + 1 / 2)) * this
  --> ⊢ y = ((wt l ζ' i)⁻¹ * c * ((-ζ i - (α + 1 / 2)) * Aw l ζ (i, true))) • ((-ζ i - (α + 1 / 2)) * Aw l ζ (i, true))⁻¹ • Φ' ((ζ i + 1) * (ζ i + 1 - l))
  · simp only [ni, if_true, zero_add, show ζ' i = ζ i + 1 by simp [hζ]] at hc
    --> hc : wt l ζ' i • y = c • Φ' ((ζ i + 1) * (ζ i + 1 - l))
    rw [mul_smul, smul_inv_smul₀ k0, mul_smul, ← hc, inv_smul_smul₀ w0]

end Typ
end Sys
end Cal
end

/-! ## The multivariate Jacobi polynomials, and the frame on the edges of Young's lattice -/
noncomputable section
namespace Cal
open Finset
open scoped RealInnerProductSpace
variable {N : ℕ} {l α : ℝ} {V : Type*} [NormedAddCommGroup V] [InnerProductSpace ℝ V]

def Part (κ : Fin N → ℤ) : Prop := (∀ i j, i < j → κ j ≤ κ i) ∧ ∀ i, 0 ≤ κ i
def mv (κ : Fin N → ℤ) (a : Dir N) : Fin N → ℤ := fun j => if j = a.1 then κ j + (if a.2 then 1 else -1) else κ j
def op (a : Dir N) : Dir N := (a.1, !a.2)
def ze (l α : ℝ) (κ : Fin N → ℤ) (i : Fin N) : ℝ := κ i + l * (N - 1 - (i : ℕ)) + (α + 1 / 2)

@[simp] lemma op_op (a : Dir N) : op (op a) = a := by simp [op]
@[simp] lemma mv_op (κ : Fin N → ℤ) (a : Dir N) : mv (mv κ a) (op a) = κ := by
  ext j; simp only [mv, op]; /-> j : Fin N  ⊢ (if j = a.1 then (if j = a.1 then κ j + if a.2 = true then 1 else -1 else κ j) + if (!a.2) = true then 1 else -1 else if j = a.1 then κ j + if a.2 = true then 1 else -1 else κ j) = κ j -/ grind
lemma mv_inj (κ : Fin N → ℤ) : Function.Injective (mv κ) := fun a b h => by
  --> ⊢ a = b
  have := congrFun h a.1; simp only [mv] at this; /-> this : (if True then κ a.1 + if a.2 = true then 1 else -1 else κ a.1) = if a.1 = b.1 then κ a.1 + if b.2 = true then 1 else -1 else κ a.1 -/ grind
lemma zt_op (κ : Fin N → ℤ) (a : Dir N) : zt (ze l α (mv κ a)) (op a) = 1 - zt (ze l α κ) a := by
  obtain ⟨i, _ | _⟩ := a <;> simp [zt, ze, mv, op] <;> ring

lemma ze_ge (hl : 1 < l) (κ : Fin N → ℤ) (i : Fin N) : κ i + (α + 1 / 2) ≤ ze l α κ i := by
  have : ((i : ℕ) : ℝ) + 1 ≤ N := by exact_mod_cast i.2
  unfold ze; /-> ⊢ ↑(κ i) + (α + 1 / 2) ≤ ↑(κ i) + l * (↑N - 1 - ↑↑i) + (α + 1 / 2) -/ nlinarith

namespace Part
variable {κ : Fin N → ℤ} (h : Part κ)
include h
lemma low (hl : 1 < l) (α : ℝ) (i) : α + 1 / 2 ≤ ze l α κ i := by
  have : (0 : ℝ) ≤ κ i := by exact_mod_cast h.2 i
  linarith [ze_ge (α := α) hl κ i]
lemma gap (hl : 1 < l) (α : ℝ) {i j} (hij : i < j) : ze l α κ j + l ≤ ze l α κ i := by
  have : (κ j : ℝ) ≤ κ i := by exact_mod_cast h.1 i j hij
  have : ((i : ℕ) : ℝ) + 1 ≤ (j : ℕ) := by exact_mod_cast hij
  unfold ze; /-> ⊢ ↑(κ j) + l * (↑N - 1 - ↑↑j) + (α + 1 / 2) + l ≤ ↑(κ i) + l * (↑N - 1 - ↑↑i) + (α + 1 / 2) -/ nlinarith
lemma reg (hl : 1 < l) (hα : l < α) : Reg l (ze l α κ) := by
  refine ⟨hl, fun i j hij => ?_, fun i j => lt_abs.2 (.inl (by linarith [h.low hl α i, h.low hl α j]))⟩
  --> i j : Fin N;  hij : i ≠ j  ⊢ l ≤ |ze l α κ i - ze l α κ j|
  rcases hij.lt_or_gt with k | k <;> have := h.gap hl α k <;> grind
lemma induction {p : (Fin N → ℤ) → Prop} (h0 : p 0)
    (hs : ∀ κ a, Part κ → Part (mv κ a) → p (mv κ a) → p κ) : p κ := by
  induction hn : ∑ i, (κ i).toNat using Nat.strong_induction_on generalizing κ with | _ n ih =>
  --> n : ℕ;  ih : ∀ m < n, ∀ {κ : Fin N → ℤ}, Part κ → ∑ i, (κ i).toNat = m → p κ
  --> hn : ∑ i, (κ i).toNat = n
  by_cases hz : κ = 0
  --> hz : κ = 0
  · rwa [hz]
  --> hz : ¬κ = 0
  obtain ⟨i, hi, hm⟩ := exists_max_image (univ.filter fun i => κ i ≠ 0) id
    (by obtain ⟨i, hi⟩ := Function.ne_iff.1 hz; /-> i : Fin N;  hi : κ i ≠ 0 i  ⊢ {i | κ i ≠ 0}.Nonempty -/ exact ⟨i, by simpa using hi⟩)
  --> i : Fin N;  hi : i ∈ {i | κ i ≠ 0};  hm : ∀ x' ∈ {i | κ i ≠ 0}, id x' ≤ id i
  simp only [mem_filter, mem_univ, true_and, id] at hi hm
  --> hi : κ i ≠ 0;  hm : ∀ (x' : Fin N), κ x' ≠ 0 → x' ≤ i
  have hp : Part (mv κ (i, false)) := ⟨fun a b hab => by
    --> a b : Fin N;  hab : a < b  ⊢ mv κ (i, false) b ≤ mv κ (i, false) a
    have := h.1 a b hab; have := hm b; have := h.2 i; simp only [mv]; grind, fun a => by
    --> a : Fin N  ⊢ 0 ≤ mv κ (i, false) a
    have := h.2 a; simp only [mv]; /-> this : 0 ≤ κ a  ⊢ 0 ≤ if a = i then κ a + if false = true then 1 else -1 else κ a -/ grind⟩
  refine hs κ _ h hp (ih _ (hn ▸ sum_lt_sum (fun j _ => ?_) ⟨i, mem_univ _, ?_⟩) hp rfl) <;>
    (have := h.2 i; simp only [mv]; grind)

open Polynomial in
lemma eq_of_pp (hl : 1 < l) (hα : l < α) {κ' : Fin N → ℤ} (h' : Part κ')
    (e : ∀ x, pp (ze l α κ) x * pp (ze l α κ') (x - l) = pp (ze l α κ') x * pp (ze l α κ) (x - l)) : κ = κ' := by
  by_contra hne
  --> hne : ¬κ = κ'  ⊢ False
  obtain ⟨i, hi, hm⟩ := exists_min_image (univ.filter fun i => κ i ≠ κ' i) id
    (by obtain ⟨i, hi⟩ := Function.ne_iff.1 hne; /-> i : Fin N;  hi : κ i ≠ κ' i  ⊢ {i | κ i ≠ κ' i}.Nonempty -/ exact ⟨i, by simpa using hi⟩)
  --> i : Fin N;  hi : i ∈ {i | κ i ≠ κ' i};  hm : ∀ x' ∈ {i | κ i ≠ κ' i}, id i ≤ id x'
  simp only [mem_filter, mem_univ, true_and, id] at hi hm
  --> hi : κ i ≠ κ' i;  hm : ∀ (x' : Fin N), κ x' ≠ κ' x' → i ≤ x'
  wlog lt : κ i < κ' i generalizing κ κ'
  --> this : ∀ {κ : Fin N → ℤ}, Part κ → ∀ {κ' : Fin N → ℤ}, Part κ' → (∀ (x : ℝ), pp (ze l α κ) x * pp (ze l α κ') (x - l) = pp (ze l α κ') x * pp (ze l α κ) (x - l)) → ¬κ = κ' → κ i ≠ κ' i → (∀ (x' : Fin N), κ x' ≠ κ' x' → i ≤ x') → κ i < κ' i → False
  --> lt : ¬κ i < κ' i
  · exact this h' h (fun x => (e x).symm) (Ne.symm hne) hi.symm (fun j hj => hm j hj.symm) (by omega)
  --> lt : κ i < κ' i
  let F (κ κ' : Fin N → ℤ) (m : Fin N) : ℝ[X] := (X ^ 2 - C (ze l α κ m ^ 2)) * ((X - C l) ^ 2 - C (ze l α κ' m ^ 2))
  have e1 : ∏ m, F κ κ' m = ∏ m, F κ' κ m := Polynomial.funext fun x => by
    --> x : ℝ  ⊢ eval x (∏ m, F κ κ' m) = eval x (∏ m, F κ' κ m)
    simpa [F, eval_prod, pp, prod_mul_distrib] using e x
  rw [← prod_filter_mul_prod_filter_not univ (· < i), ← prod_filter_mul_prod_filter_not univ (· < i) (F κ' κ),
    prod_congr (f := F κ κ') (g := F κ' κ) (s₁ := univ.filter (· < i)) rfl fun m k => by
      --> e1 : (∏ x with x < i, F κ κ' x) * ∏ x with ¬x < i, F κ κ' x = (∏ x with x < i, F κ' κ x) * ∏ x with ¬x < i, F κ' κ x
      --> m : Fin N;  k : m ∈ {x | x < i}  ⊢ F κ κ' m = F κ' κ m
      have : κ m = κ' m := by have := hm m; /-> this : κ m ≠ κ' m → i ≤ m -/ grind
      simp only [F, ze, this]] at e1
  --> e1 : {x | x < i}.prod (F κ' κ) * ∏ x with ¬x < i, F κ κ' x = (∏ x with x < i, F κ' κ x) * ∏ x with ¬x < i, F κ' κ x
  have e2 := congrArg (eval (ze l α κ' i + l)) (mul_left_cancel₀ (prod_ne_zero_iff.2 fun m _ =>
    Monic.ne_zero (by monicity!)) e1)
  --> e2 : eval (ze l α κ' i + l) (∏ x with ¬x < i, F κ κ' x) = eval (ze l α κ' i + l) (∏ x with ¬x < i, F κ' κ x)
  simp only [eval_prod] at e2
  --> e2 : ∏ j with ¬j < i, eval (ze l α κ' i + l) (F κ κ' j) = ∏ j with ¬j < i, eval (ze l α κ' i + l) (F κ' κ j)
  rw [prod_eq_zero (i := i) (by simp) (by simp [F])] at e2
  --> e2 : 0 = ∏ j with ¬j < i, eval (ze l α κ' i + l) (F κ' κ j)
  refine (prod_pos fun m k => ?_).ne e2
  --> m : Fin N;  k : m ∈ {x | ¬x < i}  ⊢ 0 < eval (ze l α κ' i + l) (F κ' κ m)
  have k : i ≤ m := by simpa using k
  have a1 : ze l α κ i < ze l α κ' i := by simpa [ze] using lt
  have a2 {κ} (h : Part κ) : ze l α κ m ≤ ze l α κ i := by
    rcases k.eq_or_lt with k | k
    --> k : i = m
    · rw [k]
    --> k : i < m
    · linarith [h.gap hl α k]
  have := a2 h; have := a2 h'; have := h.low hl α m; have := h'.low hl α m
  --> this✝² : ze l α κ m ≤ ze l α κ i;  this✝¹ : ze l α κ' m ≤ ze l α κ' i;  this✝ : α + 1 / 2 ≤ ze l α κ m
  --> this : α + 1 / 2 ≤ ze l α κ' m
  simp only [F, eval_mul, eval_sub, eval_pow, eval_X, eval_C]
  --> ⊢ 0 < ((ze l α κ' i + l) ^ 2 - ze l α κ' m ^ 2) * ((ze l α κ' i + l - l) ^ 2 - ze l α κ m ^ 2)
  apply mul_pos <;> nlinarith

lemma Aw_sign (hl : 1 < l) (hα : l < α) (a : Dir N) : 0 ≤ (if a.2 then -1 else 1) * Aw l (ze l α κ) a := by
  have lo := h.low hl α
  --> lo : ∀ (i : Fin N), α + 1 / 2 ≤ ze l α κ i
  have : (if a.2 then -1 else 1) * Aw l (ze l α κ) a =
      pj (ze l α κ) a.1 (zt (ze l α κ) a - l) / pj (ze l α κ) a.1 (zt (ze l α κ) a) / (2 * ze l α κ a.1) := by
    unfold Aw zt; /-> ⊢ (if a.2 = true then -1 else 1) * (pj (ze l α κ) a.1 ((if a.2 = true then -ze l α κ a.1 else ze l α κ a.1) - l) / ((2 * if a.2 = true then -ze l α κ a.1 else ze l α κ a.1) * pj (ze l α κ) a.1 (if a.2 = true then -ze l α κ a.1 else ze l α κ a.1))) = pj (ze l α κ) a.1 ((if a.2 = true then -ze l α κ a.1 else ze l α κ a.1) - l) / pj (ze l α κ) a.1 (if a.2 = true then -ze l α κ a.1 else ze l α κ a.1) / (2 * ze l α κ a.1) -/ split_ifs <;> ring
  rw [this, pj, pj, ← prod_div_distrib]
  --> ⊢ 0 ≤ (∏ x ∈ univ.erase a.1, ((zt (ze l α κ) a - l) ^ 2 - ze l α κ x ^ 2) / (zt (ze l α κ) a ^ 2 - ze l α κ x ^ 2)) / (2 * ze l α κ a.1)
  refine div_nonneg (prod_nonneg fun j hj => ?_) (by linarith [lo a.1])
  --> j : Fin N;  hj : j ∈ univ.erase a.1
  --> ⊢ 0 ≤ ((zt (ze l α κ) a - l) ^ 2 - ze l α κ j ^ 2) / (zt (ze l α κ) a ^ 2 - ze l α κ j ^ 2)
  have := lo j; have := lo a.1
  --> this✝ : α + 1 / 2 ≤ ze l α κ j;  this : α + 1 / 2 ≤ ze l α κ a.1
  rcases (ne_of_mem_erase hj).lt_or_gt with k | k <;> have := h.gap hl α k
  --> k : j < a.1;  this : ze l α κ a.1 + l ≤ ze l α κ j
  · apply div_nonneg_of_nonpos <;> unfold zt <;> split_ifs <;> nlinarith
  --> k : a.1 < j;  this : ze l α κ j + l ≤ ze l α κ a.1
  · apply div_nonneg <;> unfold zt <;> split_ifs <;> nlinarith

lemma rate_nonneg (hl : 1 < l) (hα : l < α) (a : Dir N) {t : ℝ} (h0 : 0 ≤ t) (h1 : t ≤ 2 * α) :
    0 ≤ Aw l (ze l α κ) a * (zt (ze l α κ) a - (α + 1 / 2) + t) := by
  have := h.Aw_sign hl hα a; have := h.low hl α a.1
  --> this✝ : 0 ≤ (if a.2 = true then -1 else 1) * Aw l (ze l α κ) a;  this : α + 1 / 2 ≤ ze l α κ a.1
  unfold zt; /-> ⊢ 0 ≤ Aw l (ze l α κ) a * ((if a.2 = true then -ze l α κ a.1 else ze l α κ a.1) - (α + 1 / 2) + t) -/ split_ifs at * <;> nlinarith

lemma invalid {a : Dir N} (ha : ¬Part (mv κ a)) : Aw l (ze l α κ) a = 0 ∨ zt (ze l α κ) a = α + 1 / 2 := by
  by_contra! k
  --> k : Aw l (ze l α κ) a ≠ 0 ∧ zt (ze l α κ) a ≠ α + 1 / 2  ⊢ False
  have k1 := prod_ne_zero_iff.1 (left_ne_zero_of_mul k.1)
  --> k1 : ∀ a_1 ∈ univ.erase a.1, (zt (ze l α κ) a - l) ^ 2 - ze l α κ a_1 ^ 2 ≠ 0
  have k2 := k.2
  --> k2 : zt (ze l α κ) a ≠ α + 1 / 2
  obtain ⟨i, b⟩ := a
  --> i : Fin N;  b : Bool;  ha : ¬Part (mv κ (i, b))
  --> k : Aw l (ze l α κ) (i, b) ≠ 0 ∧ zt (ze l α κ) (i, b) ≠ α + 1 / 2
  --> k1 : ∀ a ∈ univ.erase (i, b).1, (zt (ze l α κ) (i, b) - l) ^ 2 - ze l α κ a ^ 2 ≠ 0
  --> k2 : zt (ze l α κ) (i, b) ≠ α + 1 / 2
  apply ha
  --> ⊢ Part (mv κ (i, b))
  cases b
  --> ha : ¬Part (mv κ (i, false))
  --> k : Aw l (ze l α κ) (i, false) ≠ 0 ∧ zt (ze l α κ) (i, false) ≠ α + 1 / 2
  --> k1 : ∀ a ∈ univ.erase (i, false).1, (zt (ze l α κ) (i, false) - l) ^ 2 - ze l α κ a ^ 2 ≠ 0
  --> k2 : zt (ze l α κ) (i, false) ≠ α + 1 / 2  ⊢ Part (mv κ (i, false))
  · have c : 0 < κ i ∧ ∀ j, i < j → κ j < κ i := by
      by_cases hi : (i : ℕ) + 1 < N
      --> hi : ↑i + 1 < N
      · have : κ ⟨i + 1, hi⟩ ≠ κ i := fun e => k1 ⟨i + 1, hi⟩ (by simp [Fin.ext_iff]) (by simp [zt, ze, e]; /-> e : κ ⟨↑i + 1, hi⟩ = κ i  ⊢ (↑(κ i) + l * (↑N - 1 - ↑↑i) + (α + 2⁻¹) - l) ^ 2 - (↑(κ i) + l * (↑N - 1 - (↑↑i + 1)) + (α + 2⁻¹)) ^ 2 = 0 -/ ring)
        have := h.1 i ⟨i + 1, hi⟩ (by simp [Fin.lt_def]); have := h.2 ⟨i + 1, hi⟩
        --> this✝ : κ ⟨↑i + 1, hi⟩ ≤ κ i;  this : 0 ≤ κ ⟨↑i + 1, hi⟩
        exact ⟨by omega, fun j hj => by have := h.1 ⟨i + 1, hi⟩ j; /-> j : Fin N;  hj : i < j;  this : ⟨↑i + 1, hi⟩ < j → κ j ≤ κ ⟨↑i + 1, hi⟩ -/ grind⟩
      --> hi : ¬↑i + 1 < N
      · have n : (N : ℝ) = (i : ℕ) + 1 := by exact_mod_cast (by omega)
        exact ⟨(h.2 i).lt_of_ne' fun e => k2 (by simp [zt, ze, e, n]), fun j hj => by omega⟩
    exact ⟨fun a b hab => by have := h.1 a b hab; have := c.2 b; simp only [mv]; clear k k1 k2; /-> a b : Fin N;  hab : a < b;  this✝ : κ b ≤ κ a;  this : i < b → κ b < κ i  ⊢ (if b = i then κ b + if false = true then 1 else -1 else κ b) ≤ if a = i then κ a + if false = true then 1 else -1 else κ a -/ grind,
      fun a => by have := h.2 a; simp only [mv]; clear k k1 k2; /-> a : Fin N;  this : 0 ≤ κ a  ⊢ 0 ≤ if a = i then κ a + if false = true then 1 else -1 else κ a -/ grind⟩
  --> ha : ¬Part (mv κ (i, true));  k : Aw l (ze l α κ) (i, true) ≠ 0 ∧ zt (ze l α κ) (i, true) ≠ α + 1 / 2
  --> k1 : ∀ a ∈ univ.erase (i, true).1, (zt (ze l α κ) (i, true) - l) ^ 2 - ze l α κ a ^ 2 ≠ 0
  --> k2 : zt (ze l α κ) (i, true) ≠ α + 1 / 2  ⊢ Part (mv κ (i, true))
  · have c (j) (hj : j < i) : κ i < κ j := by
      obtain ⟨m, hm⟩ : ∃ m : Fin N, (i : ℕ) = m + 1 := ⟨⟨i - 1, by omega⟩, by simp; /-> ⊢ ↑i = ↑i - 1 + 1 -/ omega⟩
      have : κ m ≠ κ i := fun e => k1 m (by simp; omega) (by simp [zt, ze, e, hm]; /-> e : κ m = κ i  ⊢ (-2⁻¹ + -α + (-(l * (↑N - 1 - (↑↑m + 1))) + -↑(κ i)) - l) ^ 2 - (↑(κ i) + l * (↑N - 1 - ↑↑m) + (α + 2⁻¹)) ^ 2 = 0 -/ ring)
      have := h.1 m i (by omega); have := h.1 j m; clear k k1 k2; /-> this✝ : κ i ≤ κ m;  this : j < m → κ m ≤ κ j -/ grind
    exact ⟨fun a b hab => by have := h.1 a b hab; have := c a; simp only [mv]; clear k k1 k2; /-> a b : Fin N;  hab : a < b;  this✝ : κ b ≤ κ a;  this : a < i → κ i < κ a  ⊢ (if b = i then κ b + if True then 1 else -1 else κ b) ≤ if a = i then κ a + if True then 1 else -1 else κ a -/ grind,
      fun a => by have := h.2 a; simp only [mv]; clear k k1 k2; /-> a : Fin N;  this : 0 ≤ κ a  ⊢ 0 ≤ if a = i then κ a + if True then 1 else -1 else κ a -/ grind⟩
end Part

/-- The rate at which a box is added or removed. -/
def rate (l α : ℝ) (κ : Fin N → ℤ) (a : Dir N) : ℝ := Aw l (ze l α κ) a * (zt (ze l α κ) a - (α + 1 / 2))

lemma rate_invalid {κ : Fin N → ℤ} (h : Part κ) {a : Dir N} (ha : ¬Part (mv κ a)) : rate l α κ a = 0 :=
  mul_eq_zero.2 ((h.invalid ha).imp id sub_eq_zero.2)

lemma z_valid (hl : 1 < l) {κ : Fin N → ℤ} (h : Part κ) {a : Dir N} (ha : Part (mv κ a)) :
    1 ≤ zt (ze l α κ) a - (α + 1 / 2) ∨ zt (ze l α κ) a ≤ -(α + 1 / 2) := by
  obtain ⟨i, _ | _⟩ := a
  --> i : Fin N;  ha : Part (mv κ (i, false))
  --> ⊢ 1 ≤ zt (ze l α κ) (i, false) - (α + 1 / 2) ∨ zt (ze l α κ) (i, false) ≤ -(α + 1 / 2)
  · have : (1 : ℝ) ≤ κ i := by have := ha.2 i; simp [mv] at this; /-> this : 1 ≤ κ i -/ exact_mod_cast this
    have := ze_ge (α := α) hl κ i
    --> this : ↑(κ i) + (α + 1 / 2) ≤ ze l α κ i
    left; simp only [zt]; /-> ⊢ 1 ≤ (if false = true then -ze l α κ i else ze l α κ i) - (α + 1 / 2) -/ grind
  --> i : Fin N;  ha : Part (mv κ (i, true))
  --> ⊢ 1 ≤ zt (ze l α κ) (i, true) - (α + 1 / 2) ∨ zt (ze l α κ) (i, true) ≤ -(α + 1 / 2)
  · have := h.low hl α i
    --> this : α + 1 / 2 ≤ ze l α κ i
    right; simp only [zt]; /-> ⊢ (if True then -ze l α κ i else ze l α κ i) ≤ -(α + 1 / 2) -/ grind

namespace Sys
variable (s : Sys N l α V) {κ κ' : Fin N → ℤ} {J J' : V} {Φ Φ' : ℝ → V}

lemma move (h : Part κ) {a : Dir N} (ha : Part (mv κ a)) (t : s.Typ (ze l α κ) J Φ) {e : ℝ} (he : s.C J = e • J) :
    rate l α κ a ≠ 0 ∧ ∃ Y Φ', s.Typ (ze l α (mv κ a)) Y Φ' ∧ s.C Y = (e + 1 - 2 * zt (ze l α κ) a) • Y ∧ s.ev Y = s.ev J ∧
      ∃ c : ℝ, s.S (zt (ze l α κ) a) (Uv l (ze l α κ) Φ a) = c • Uv l (ze l α (mv κ a)) Φ' (op a) := by
  have r := h.reg s.hl s.hα
  --> r : Reg l (ze l α κ)
  have r' := ha.reg s.hl s.hα
  --> r' : Reg l (ze l α (mv κ a))
  have hz : zt (ze l α κ) a - (α + 1 / 2) ≠ 0 := by
    have := z_valid (α := α) s.hl h ha; have := s.hl; have := s.hα; /-> this✝¹ : 1 ≤ zt (ze l α κ) a - (α + 1 / 2) ∨ zt (ze l α κ) a ≤ -(α + 1 / 2);  this✝ : 1 < l;  this : l < α -/ grind
  suffices pj (ze l α κ) a.1 (zt (ze l α κ) a - l) ≠ 0 ∧ ∃ Y Φ', s.Typ (ze l α (mv κ a)) Y Φ' ∧ s.C Y = (e + 1 - 2 * zt (ze l α κ) a) • Y ∧
      s.ev Y = s.ev J ∧ ∃ c : ℝ, s.S (zt (ze l α κ) a) (Uv l (ze l α κ) Φ a) =
        c • Φ' ((-zt (ze l α κ) a + 1) * (-zt (ze l α κ) a + 1 - l)) by
    --> this : pj (ze l α κ) a.1 (zt (ze l α κ) a - l) ≠ 0 ∧ ∃ Y Φ', s.Typ (ze l α (mv κ a)) Y Φ' ∧ s.C Y = (e + 1 - 2 * zt (ze l α κ) a) • Y ∧ s.ev Y = s.ev J ∧ ∃ c, (s.S (zt (ze l α κ) a)) (Uv l (ze l α κ) Φ a) = c • Φ' ((-zt (ze l α κ) a + 1) * (-zt (ze l α κ) a + 1 - l))
    obtain ⟨h1, Y, Φ', h2, h3, h4, c, h5⟩ := this
    --> h1 : pj (ze l α κ) a.1 (zt (ze l α κ) a - l) ≠ 0;  Y : V;  Φ' : ℝ → V
    --> h2 : s.Typ (ze l α (mv κ a)) Y Φ';  h3 : s.C Y = (e + 1 - 2 * zt (ze l α κ) a) • Y
    --> h4 : s.ev Y = s.ev J;  c : ℝ
    --> h5 : (s.S (zt (ze l α κ) a)) (Uv l (ze l α κ) Φ a) = c • Φ' ((-zt (ze l α κ) a + 1) * (-zt (ze l α κ) a + 1 - l))
    refine ⟨mul_ne_zero (div_ne_zero h1 (r.den a)) hz, Y, Φ', h2, h3, h4,
      c * (2 * zt (ze l α (mv κ a)) (op a) * pj (ze l α (mv κ a)) (op a).1 (zt (ze l α (mv κ a)) (op a))), ?_⟩
    --> ⊢ … = (c * (2 * zt (ze l α (mv κ a)) (op a) * pj (ze l α (mv κ a)) (op a).1 (zt (ze l α (mv κ a)) (op a)))) • Uv l (ze l α (mv κ a)) Φ' (op a)
    rw [h5, mul_smul, Uv, smul_inv_smul₀ (r'.den _), zt_op, neg_add_eq_sub]
  obtain ⟨i, _ | _⟩ := a
  --> i : Fin N;  ha : Part (mv κ (i, false));  r' : Reg l (ze l α (mv κ (i, false)))
  --> hz : zt (ze l α κ) (i, false) - (α + 1 / 2) ≠ 0
  --> ⊢ pj (ze l α κ) (i, false).1 (zt (ze l α κ) (i, false) - l) ≠ 0 ∧ ∃ Y Φ', s.Typ (ze l α (mv κ (i, false))) Y Φ' ∧ s.C Y = (e + 1 - 2 * zt (ze l α κ) (i, false)) • Y ∧ s.ev Y = s.ev J ∧ ∃ c, (s.S (zt (ze l α κ) (i, false))) (Uv l (ze l α κ) Φ (i, false)) = c • Φ' ((-zt (ze l α κ) (i, false) + 1) * (-zt (ze l α κ) (i, false) + 1 - l))
  · have u : Function.update (-ze l α κ) i ((-ze l α κ) i + 1) = -ze l α (mv κ (i, false)) := by
      ext j; by_cases k : j = i <;> simp [k, ze, mv]; /-> j : Fin N;  k : j = i  ⊢ -2⁻¹ + -α + (-(l * (↑N - 1 - ↑↑i)) + -↑(κ i)) + 1 = -2⁻¹ + -α + (-(l * (↑N - 1 - ↑↑i)) + (1 + -↑(κ i))) -/ ring
    obtain ⟨h1, Y, Φ', h2, h3, h4, c, h5⟩ := t.neg.step r.neg he i (u ▸ r'.neg) (by simpa [zt] using hz)
    --> h1 : pj (-ze l α κ) i (-(-ze l α κ) i - l) ≠ 0;  Y : V;  Φ' : ℝ → V
    --> h2 : s.Typ (Function.update (-ze l α κ) i ((-ze l α κ) i + 1)) Y Φ'
    --> h3 : s.C Y = (e + 1 - 2 * -(-ze l α κ) i) • Y;  h4 : s.ev Y = s.ev J;  c : ℝ
    --> h5 : (s.S (-(-ze l α κ) i)) (Uv l (-ze l α κ) Φ (i, true)) = c • Φ' (((-ze l α κ) i + 1) * ((-ze l α κ) i + 1 - l))
    rw [u] at h2
    --> h2 : s.Typ (-ze l α (mv κ (i, false))) Y Φ'
    exact ⟨by simpa [zt, pj] using h1, Y, Φ', by simpa using h2.neg, by simpa [zt] using h3, h4, c, by simpa [zt, Uv, pj] using h5⟩
  --> i : Fin N;  ha : Part (mv κ (i, true));  r' : Reg l (ze l α (mv κ (i, true)))
  --> hz : zt (ze l α κ) (i, true) - (α + 1 / 2) ≠ 0
  --> ⊢ pj (ze l α κ) (i, true).1 (zt (ze l α κ) (i, true) - l) ≠ 0 ∧ ∃ Y Φ', s.Typ (ze l α (mv κ (i, true))) Y Φ' ∧ s.C Y = (e + 1 - 2 * zt (ze l α κ) (i, true)) • Y ∧ s.ev Y = s.ev J ∧ ∃ c, (s.S (zt (ze l α κ) (i, true))) (Uv l (ze l α κ) Φ (i, true)) = c • Φ' ((-zt (ze l α κ) (i, true) + 1) * (-zt (ze l α κ) (i, true) + 1 - l))
  · have u : Function.update (ze l α κ) i (ze l α κ i + 1) = ze l α (mv κ (i, true)) := by
      ext j; by_cases k : j = i <;> simp [k, ze, mv]; /-> j : Fin N;  k : j = i  ⊢ ↑(κ i) + l * (↑N - 1 - ↑↑i) + (α + 2⁻¹) + 1 = ↑(κ i) + 1 + l * (↑N - 1 - ↑↑i) + (α + 2⁻¹) -/ ring
    simpa only [u, zt, if_true, neg_neg] using t.step r he i (u ▸ r') hz

lemma vac (s : Sys N l α V) : ∃ j : Fin N, ze l α 0 j = α + 1 / 2 ∧ ∀ m, m ≠ j → wt l (ze l α 0) m = 0 := by
  have := s.hN
  --> this : 0 < N
  refine ⟨⟨N - 1, by omega⟩, by simp [ze, Nat.cast_sub this], fun m hm => ?_⟩
  --> m : Fin N;  hm : m ≠ ⟨N - 1, ⋯⟩
  have : (m : ℕ) + 1 < N := by simp [Fin.ext_iff] at hm; /-> hm : ¬↑m = N - 1 -/ omega
  exact prod_eq_zero (i := ⟨m + 1, this⟩) (by simp [Fin.ext_iff]) (div_eq_zero_iff.2 (.inl (by simp [ze]; /-> ⊢ l * (↑N - 1 - ↑↑m) + (α + 2⁻¹) - l - (l * (↑N - 1 - (↑↑m + 1)) + (α + 2⁻¹)) = 0 -/ ring)))

lemma part0 : Part (0 : Fin N → ℤ) := by simp [Part]

lemma const' (hP : s.P J = (N : ℝ) • J) (hD : s.D J = 0) : J = s.ev J • s.one := by
  have := s.const (J - s.ev J • s.one) (by simp [hP, s.P1, hD, s.D1]) (by simp [s.ev1])
  --> this : s.P (J - s.ev J • s.one) = 0
  rw [map_sub, map_smul, hP, s.P1, smul_comm, sub_eq_zero] at this
  --> this : ↑N • J = ↑N • s.ev J • s.one
  exact smul_right_injective V s.Npos.ne' this

def en (κ : Fin N → ℤ) : ℝ := s.ev (s.C s.one) + ∑ i, (ze l α κ i ^ 2 - ze l α 0 i ^ 2)

lemma en_mv (a : Dir N) : s.en κ + 1 - 2 * zt (ze l α κ) a = s.en (mv κ a) := by
  have : s.en (mv κ a) - s.en κ = 1 - 2 * zt (ze l α κ) a := by
    rw [en, en, add_sub_add_left_eq_sub, ← sum_sub_distrib, Fintype.sum_eq_single a.1 fun j h => by simp [ze, mv, h]]
    --> ⊢ ze l α (mv κ a) a.1 ^ 2 - ze l α 0 a.1 ^ 2 - (ze l α κ a.1 ^ 2 - ze l α 0 a.1 ^ 2) = 1 - 2 * zt (ze l α κ) a
    obtain ⟨i, _ | _⟩ := a <;> simp [zt, ze, mv] <;> ring
  linarith

lemma exists_typ (h : Part κ) : ∃ J Φ, s.Typ (ze l α κ) J Φ ∧ s.C J = s.en κ • J ∧ s.ev J = 1 := by
  apply h.induction
  --> ⊢ ∃ J Φ, s.Typ (ze l α 0) J Φ ∧ s.C J = s.en 0 • J ∧ s.ev J = 1
  · obtain ⟨j, h1, h2⟩ := s.vac
    --> j : Fin N;  h1 : ze l α 0 j = α + 1 / 2;  h2 : ∀ (m : Fin N), m ≠ j → wt l (ze l α 0) m = 0
    have r := (part0 (N := N)).reg s.hl s.hα
    --> r : Reg l (ze l α 0)
    have w : wt l (ze l α 0) j = N := by
      have hj : (N : ℝ) = (j : ℕ) + 1 := by have := s.hl; simp [ze] at h1; /-> this : 1 < l;  h1 : l = 0 ∨ ↑N - 1 - ↑↑j = 0 -/ grind
      have hl : l ≠ 0 := by linarith [s.hl]
      have tel (n : ℕ) : ∏ m ∈ range n, ((n : ℝ) + 1 - m) / (n - m) = n + 1 := by
        induction n with
        --> ⊢ ∏ m ∈ range 0, (↑0 + 1 - ↑m) / (↑0 - ↑m) = ↑0 + 1
        | zero => simp
        | succ n ih =>
          --> ih : ∏ m ∈ range n, (↑n + 1 - ↑m) / (↑n - ↑m) = ↑n + 1
          --> ⊢ ∏ m ∈ range (n + 1), (↑(n + 1) + 1 - ↑m) / (↑(n + 1) - ↑m) = ↑(n + 1) + 1
          rw [prod_range_succ']; push_cast
          --> ⊢ (∏ x ∈ range n, (↑n + 1 + 1 - (↑x + 1)) / (↑n + 1 - (↑x + 1))) * ((↑n + 1 + 1 - 0) / (↑n + 1 - 0)) = ↑n + 1 + 1
          simp only [add_sub_add_right_eq_sub, ih, sub_zero]; /-> ⊢ (↑n + 1) * ((↑n + 1 + 1) / (↑n + 1)) = ↑n + 1 + 1 -/ field_simp
      rw [hj, ← tel]
      --> ⊢ wt l (ze l α 0) j = ∏ m ∈ range ↑j, (↑↑j + 1 - ↑m) / (↑↑j - ↑m)
      have hj : N = j + 1 := by exact_mod_cast hj
      refine prod_bij (fun m _ => (m : ℕ)) (fun m hm => by simp at hm ⊢; omega) (fun _ _ _ _ => Fin.ext)
        (fun m hm => ⟨⟨m, by simp at hm; omega⟩, by simp [Fin.ext_iff] at hm ⊢; omega, rfl⟩) fun m _ => ?_
      --> m : Fin N;  x✝ : m ∈ univ.erase j
      --> ⊢ (ze l α 0 j - l - ze l α 0 m) / (ze l α 0 j - ze l α 0 m) = (↑↑j + 1 - ↑↑m) / (↑↑j - ↑↑m)
      rw [← mul_div_mul_left (((j : ℕ) : ℝ) + 1 - _) _ (neg_ne_zero.2 hl)]; /-> ⊢ (ze l α 0 j - l - ze l α 0 m) / (ze l α 0 j - ze l α 0 m) = -l * (↑↑j + 1 - ↑↑m) / (-l * (↑↑j - ↑↑m)) -/ congr 1 <;> simp [ze] <;> ring
    obtain ⟨Φ, t, -⟩ := s.typ_of r (u := fun m => if m = j then s.one else 0) s.P1
      (fun m => by by_cases k : m = j <;> simp [k, h1, Q, Sys.h, s.D1])
      (fun m => by by_cases k : m = j <;> simp [k, h2, w, s.P1]) (by simp)
    --> Φ : ℝ → V;  t : s.Typ (ze l α 0) s.one Φ
    exact ⟨_, Φ, t, by
      --> ⊢ s.C s.one = s.en 0 • s.one
      simpa [en] using s.const' (J := s.C s.one) (by rw [← s.CP, s.P1, map_smul]) (by simpa [s.D1] using (s.CD s.one).symm), s.ev1⟩
  --> ⊢ ∀ (κ : Fin N → ℤ) (a : Dir N), Part κ → Part (mv κ a) → (∃ J Φ, s.Typ (ze l α (mv κ a)) J Φ ∧ s.C J = s.en (mv κ a) • J ∧ s.ev J = 1) → …
  · rintro κ a h ha ⟨J, Φ, t, he, h1⟩
    --> h✝ : Part κ✝;  a : Dir N;  ha : Part (mv κ a);  J : V;  Φ : ℝ → V;  t : s.Typ (ze l α (mv κ a)) J Φ
    --> he : s.C J = s.en (mv κ a) • J;  h1 : s.ev J = 1
    obtain ⟨-, Y, Φ', h2, h3, h4, -⟩ := s.move (a := op a) ha (by simpa) t he
    --> Y : V;  Φ' : ℝ → V;  h2 : s.Typ (ze l α (mv (mv κ a) (op a))) Y Φ'
    --> h3 : s.C Y = (s.en (mv κ a) + 1 - 2 * zt (ze l α (mv κ a)) (op a)) • Y;  h4 : s.ev Y = s.ev J
    exact ⟨Y, Φ', by simpa using h2, by rwa [en_mv, mv_op] at h3, h4.trans h1⟩

lemma unique0 (h : Part κ) : ∀ J Φ (e : ℝ), s.Typ (ze l α κ) J Φ → s.C J = e • J → s.ev J = 0 → J = 0 := by
  apply h.induction
  --> ⊢ ∀ (J : V) (Φ : ℝ → V) (e : ℝ), s.Typ (ze l α 0) J Φ → s.C J = e • J → s.ev J = 0 → J = 0
  · intro J Φ e t _ h0
    --> J : V;  Φ : ℝ → V;  e : ℝ;  t : s.Typ (ze l α 0) J Φ;  a✝ : s.C J = e • J;  h0 : s.ev J = 0
    obtain ⟨j, h1, h2⟩ := s.vac
    --> j : Fin N;  h1 : ze l α 0 j = α + 1 / 2;  h2 : ∀ (m : Fin N), m ≠ j → wt l (ze l α 0) m = 0
    have r := (part0 (N := N)).reg s.hl s.hα
    --> r : Reg l (ze l α 0)
    rw [s.const' t.sc, h0, zero_smul]
    --> ⊢ s.D J = 0
    rw [(t.vp.interp r.sinj (by have := s.hN; simp; omega)).2, map_sum]
    --> ⊢ ∑ x, s.D ((pe (fun j => ze l α 0 j * (ze l α 0 j - l)) x (ze l α 0 x * (ze l α 0 x - l)))⁻¹ • Φ (ze l α 0 x * (ze l α 0 x - l))) = 0
    refine sum_eq_zero fun m _ => ?_
    --> m : Fin N;  x✝ : m ∈ univ
    --> ⊢ s.D ((pe … m (ze l α 0 m * (ze l α 0 m - l)))⁻¹ • Φ (ze l α 0 m * (ze l α 0 m - l))) = 0
    rw [map_smul]; apply smul_eq_zero_of_right
    --> ⊢ s.D (Φ (ze l α 0 m * (ze l α 0 m - l))) = 0
    by_cases k : m = j
    --> k : m = j
    · apply s.Q0; rw [← h1, k]; /-> ⊢ (s.Q (ze l α 0 j)) (Φ (ze l α 0 j * (ze l α 0 j - l))) = 0 -/ exact t.Qz (j, false)
    --> k : ¬m = j
    · have := (mul_eq_zero.1 ((r.wt_eq m).trans (h2 m k))).resolve_left (inv_ne_zero (pe_ne r.sinj m))
      --> this : pj (ze l α 0) m (ze l α 0 m - l) = 0
      exact (congrArg s.D (t.null r (m, false) (by rw [t.Pz r]; exact smul_eq_zero_of_left this _))).trans (map_zero _)
  --> ⊢ ∀ (κ : Fin N → ℤ) (a : Dir N), Part κ → Part (mv κ a) → (∀ (J : V) (Φ : ℝ → V) (e : ℝ), s.Typ (ze l α (mv κ a)) J Φ → s.C J = e • J → s.ev J = 0 → J = 0) → …
  · intro κ a h ha ih J Φ e t he h0
    --> h✝ : Part κ✝;  a : Dir N;  ha : Part (mv κ a)
    --> ih : ∀ (J : V) (Φ : ℝ → V) (e : ℝ), s.Typ (ze l α (mv κ a)) J Φ → s.C J = e • J → s.ev J = 0 → J = 0
    --> J : V;  Φ : ℝ → V;  e : ℝ;  t : s.Typ (ze l α κ) J Φ;  he : s.C J = e • J;  h0 : s.ev J = 0
    obtain ⟨h1, Y, Φ', t', h3, h4, c, h5⟩ := s.move h ha t he
    --> h1 : rate l α κ a ≠ 0;  Y : V;  Φ' : ℝ → V;  t' : s.Typ (ze l α (mv κ a)) Y Φ'
    --> h3 : s.C Y = (e + 1 - 2 * zt (ze l α κ) a) • Y;  h4 : s.ev Y = s.ev J;  c : ℝ
    --> h5 : (s.S (zt (ze l α κ) a)) (Uv l (ze l α κ) Φ a) = c • Uv l (ze l α (mv κ a)) Φ' (op a)
    have k := s.SS _ (t.QU a)
    --> k : (s.S (1 - zt (ze l α κ) a)) ((s.S (zt (ze l α κ) a)) (Uv l (ze l α κ) Φ a)) = ((zt (ze l α κ) a - (α + 1 / 2)) * (1 - zt (ze l α κ) a - (α + 1 / 2))) • Uv l (ze l α κ) Φ a
    rw [h5, Uv, t'.zero (ha.reg s.hl s.hα) (ih Y Φ' _ t' h3 (h4.trans h0))] at k
    --> k : (s.S (1 - zt (ze l α κ) a)) (c • (2 * zt (ze l α (mv κ a)) (op a) * pj (ze l α (mv κ a)) (op a).1 (zt (ze l α (mv κ a)) (op a)))⁻¹ • 0) = …
    have k := congrArg s.P k
    --> k : s.P ((s.S (1 - zt (ze l α κ) a)) …) = s.P (… • Uv l (ze l α κ) Φ a)
    simp only [smul_zero, map_zero, map_smul, t.PU (h.reg s.hl s.hα), smul_smul] at k
    --> k : 0 = ((zt (ze l α κ) a - (α + 1 / 2)) * (1 - zt (ze l α κ) a - (α + 1 / 2)) * Aw l (ze l α κ) a) • J
    refine (smul_eq_zero.1 k.symm).resolve_left (mul_ne_zero (mul_ne_zero (right_ne_zero_of_mul h1) ?_) (left_ne_zero_of_mul h1))
    --> ⊢ 1 - zt (ze l α κ) a - (α + 1 / 2) ≠ 0
    have z := z_valid (α := α) (a := op a) s.hl ha (by simpa)
    --> z : 1 ≤ zt (ze l α (mv κ a)) (op a) - (α + 1 / 2) ∨ zt (ze l α (mv κ a)) (op a) ≤ -(α + 1 / 2)
    rw [zt_op] at z
    --> z : 1 ≤ 1 - zt (ze l α κ) a - (α + 1 / 2) ∨ 1 - zt (ze l α κ) a ≤ -(α + 1 / 2)
    rcases z with z | z <;> intro _ <;> linarith [s.hl, s.hα]

lemma unique (h : Part κ) (t : s.Typ (ze l α κ) J Φ) (t' : s.Typ (ze l α κ) J' Φ') {e : ℝ}
    (he : s.C J = e • J) (he' : s.C J' = e • J') (hv : s.ev J = s.ev J') : Φ = Φ' :=
  funext fun x => sub_eq_zero.1 ((t.sub t').zero (h.reg s.hl s.hα)
    (s.unique0 h _ _ e (t.sub t') (by simp [he, he', smul_sub]) (by simp [hv])) x)

lemma orth (h : Part κ) (h' : Part κ') (hne : κ ≠ κ') (t : s.Typ (ze l α κ) J Φ) (t' : s.Typ (ze l α κ') J' Φ')
    (a b : Dir N) : ⟪Uv l (ze l α κ) Φ a, Uv l (ze l α κ') Φ' b⟫ = 0 := by
  have h1 : ⟪J, J'⟫ = 0 := by
    by_contra k
    --> k : ¬⟪J, J'⟫ = 0  ⊢ False
    refine hne (h.eq_of_pp s.hl s.hα h' fun x => mul_right_cancel₀ k ?_)
    --> x : ℝ
    --> ⊢ pp (ze l α κ) x * pp (ze l α κ') (x - l) * ⟪J, J'⟫ = pp (ze l α κ') x * pp (ze l α κ) (x - l) * ⟪J, J'⟫
    have e1 := s.Qs x (Φ (x * (x - l))) (Φ' (x * (x - l)))
    --> e1 : ⟪(s.Q x) (Φ (x * (x - l))), Φ' (x * (x - l))⟫ = ⟪Φ (x * (x - l)), (s.Q x) (Φ' (x * (x - l)))⟫
    have e2 := congr(⟪$(t.trace x), J'⟫)
    --> e2 : ⟪(l * (2 * x - l)) • s.P (Φ (x * (x - l))), J'⟫ = ⟪(pp (ze l α κ) x - pp (ze l α κ) (x - l)) • J, J'⟫
    have e3 := congr(⟪J, $(t'.trace x)⟫)
    --> e3 : ⟪J, (l * (2 * x - l)) • s.P (Φ' (x * (x - l)))⟫ = ⟪J, (pp (ze l α κ') x - pp (ze l α κ') (x - l)) • J'⟫
    simp only [real_inner_smul_left, real_inner_smul_right, t.eq, t'.eq, s.Ps, t'.sc] at e1 e2
    --> e1 : -pp (ze l α κ) x * ⟪J, Φ' (x * (x - l))⟫ = -pp (ze l α κ') x * ⟪Φ (x * (x - l)), J'⟫
    --> e2 : l * (2 * x - l) * (↑N * ⟪Φ (x * (x - l)), J'⟫) = (pp (ze l α κ) x - pp (ze l α κ) (x - l)) * ⟪J, J'⟫
    simp only [real_inner_smul_left, real_inner_smul_right, ← s.Ps, t.sc] at e3
    --> e3 : l * (2 * x - l) * (↑N * ⟪J, Φ' (x * (x - l))⟫) = (pp (ze l α κ') x - pp (ze l α κ') (x - l)) * ⟪J, J'⟫
    linear_combination l * (2 * x - l) * N * e1 - pp (ze l α κ') x * e2 + pp (ze l α κ) x * e3
  have h2 : ⟪Uv l (ze l α κ) Φ a, J'⟫ = 0 := by
    simp [s.inner_scalar t'.sc (Uv _ _ _ _), t.PU (h.reg s.hl s.hα), real_inner_smul_left, h1]
  have h3 : ⟪Uv l (ze l α κ) Φ a, s.P (Uv l (ze l α κ') Φ' b)⟫ = 0 := by
    simp [t'.PU (h'.reg s.hl s.hα), inner_smul_right, h2]
  obtain ⟨g, -, -, hg⟩ := (t'.vp.comp l).1 (innerₗ V (Uv l (ze l α κ) Φ a))
  --> g : Polynomial ℝ
  --> hg : ∀ (x : ℝ), Polynomial.eval x g = ((innerₗ V) (Uv l (ze l α κ) Φ a)) ((fun x => Φ' (x * (x - l))) x)
  have : g = 0 := g.eq_zero_of_infinite_isRoot <|
    (Set.toFinite {zt (ze l α κ) a, l - zt (ze l α κ) a, l / 2}).infinite_compl.mono fun x hx => by
      --> x : ℝ;  hx : x ∈ {zt (ze l α κ) a, l - zt (ze l α κ) a, l / 2}ᶜ  ⊢ x ∈ {x | g.IsRoot x}
      simp only [Set.mem_compl_iff, Set.mem_insert_iff, Set.mem_singleton_iff, not_or] at hx
      --> hx : ¬x = zt (ze l α κ) a ∧ ¬x = l - zt (ze l α κ) a ∧ ¬x = l / 2
      have e1 := s.Qs (zt (ze l α κ) a) (Uv l (ze l α κ) Φ a) (Φ' (x * (x - l)))
      --> e1 : ⟪(s.Q (zt (ze l α κ) a)) (Uv l (ze l α κ) Φ a), Φ' (x * (x - l))⟫ = ⟪Uv l (ze l α κ) Φ a, (s.Q (zt (ze l α κ) a)) (Φ' (x * (x - l)))⟫
      have e3 := congr(⟪Uv l (ze l α κ) Φ a, $(t'.trace x)⟫)
      --> e3 : ⟪Uv l (ze l α κ) Φ a, (l * (2 * x - l)) • s.P (Φ' (x * (x - l)))⟫ = ⟪Uv l (ze l α κ) Φ a, (pp (ze l α κ') x - pp (ze l α κ') (x - l)) • J'⟫
      rw [t.QU, s.Qdiff _ x, t'.eq] at e1
      --> e1 : ⟪0, Φ' (x * (x - l))⟫ = ⟪Uv l (ze l α κ) Φ a, -pp (ze l α κ') x • J' + (x - zt (ze l α κ) a) • ((x + zt (ze l α κ) a - l) • Φ' (x * (x - l)) + l • s.P (Φ' (x * (x - l))))⟫
      simp only [inner_add_right, inner_smul_right, h2, mul_zero, inner_zero_left] at e1 e3
      --> e1 : 0 = 0 + (x - zt (ze l α κ) a) * ((x + zt (ze l α κ) a - l) * ⟪Uv l (ze l α κ) Φ a, Φ' (x * (x - l))⟫ + l * ⟪Uv l (ze l α κ) Φ a, s.P (Φ' (x * (x - l)))⟫)
      --> e3 : l * (2 * x - l) * ⟪Uv l (ze l α κ) Φ a, s.P (Φ' (x * (x - l)))⟫ = 0
      rw [(mul_eq_zero.1 e3).resolve_left (mul_ne_zero (by linarith [s.hl]) (by grind))] at e1
      --> e1 : 0 = 0 + (x - zt (ze l α κ) a) * ((x + zt (ze l α κ) a - l) * ⟪Uv l (ze l α κ) Φ a, Φ' (x * (x - l))⟫ + l * 0)
      refine (hg x).trans ?_
      --> ⊢ ((innerₗ V) (Uv l (ze l α κ) Φ a)) ((fun x => Φ' (x * (x - l))) x) = 0
      simpa [sub_ne_zero.2 hx.1, show x + zt (ze l α κ) a - l ≠ 0 by grind] using e1.symm
  have := this ▸ hg (zt (ze l α κ') b)
  --> this : Polynomial.eval (zt (ze l α κ') b) 0 = ((innerₗ V) (Uv l (ze l α κ) Φ a)) ((fun x => Φ' (x * (x - l))) (zt (ze l α κ') b))
  rw [Uv.eq_1 l (ze l α κ'), inner_smul_right]
  --> ⊢ (2 * zt (ze l α κ') b * pj (ze l α κ') b.1 (zt (ze l α κ') b))⁻¹ * ⟪Uv l (ze l α κ) Φ a, Φ' (zt (ze l α κ') b * (zt (ze l α κ') b - l))⟫ = 0
  exact mul_eq_zero_of_right _ (by simpa using this.symm)

/-- The normalized polynomials `J`, and a tight frame `f` indexed by the edges of Young's lattice. -/
structure Basis where
  J : (Fin N → ℤ) → V
  f : (Fin N → ℤ) → Dir N → V
  f0 : ∀ κ a, Part κ → ¬Part (mv κ a) → f κ a = 0
  Jf : ∀ κ, Part κ → J κ = ∑ a, √(rate l α κ a) • f κ a
  Pf : ∀ κ a, Part κ → s.P (f κ a) = √(rate l α κ a) • J κ
  PJ : ∀ κ, Part κ → s.P (J κ) = (N : ℝ) • J κ
  JJ : ∀ κ, Part κ → ⟪J κ, J κ⟫ = N
  Qf : ∀ κ a, Part κ → s.Q (zt (ze l α κ) a) (f κ a) = 0
  zf : ∀ κ, Part κ → ∑ a, (√(rate l α κ a) * (zt (ze l α κ) a - (α + 1 / 2))) • f κ a = -(2 * α + 1 - l + l * N) • J κ
  orth : ∀ κ κ' a b, Part κ → Part κ' → κ ≠ κ' → ⟪f κ a, f κ' b⟫ = 0
  gram : ∀ κ a b, Part κ → Part (mv κ b) → ⟪f κ a, f κ b⟫ =
    ((if a = b then zt (ze l α κ) a - (α + 1 / 2) else 0) - l * √(rate l α κ a) * √(rate l α κ b)) /
      (zt (ze l α κ) a + zt (ze l α κ) b - l)
  Xf : ∀ κ b, Part κ → s.X (f κ b) = ∑ a, ⟪f κ a, f κ b⟫ • f (mv κ a) (op a)
  Sf : ∀ κ a, Part κ → Part (mv κ a) →
    s.S (zt (ze l α κ) a) (f κ a) = (zt (ze l α κ) a - (α + 1 / 2)) • f (mv κ a) (op a)
  tight : ∀ κ (c : Dir N → ℝ) t, Part κ → 0 ≤ t → t ≤ 2 * α →
    ∑ a, (zt (ze l α κ) a - (α + 1 / 2) + t) / (zt (ze l α κ) a - (α + 1 / 2)) * ⟪f κ a, ∑ b, c b • f κ b⟫ ^ 2 ≤
      ⟪∑ b, c b • f κ b, ∑ b, c b • f κ b⟫

lemma Typ.gram {s : Sys N l α V} {ζ} (t : s.Typ ζ J Φ) (r : Reg l ζ) (a b : Dir N) :
    ⟪Uv l ζ Φ a, Uv l ζ Φ b⟫ = ⟪J, J⟫ / N * Aw l ζ a * Gam l ζ a b := by
  have k : ⟪J, Uv l ζ Φ b⟫ = Aw l ζ b * (⟪J, J⟫ / N) := by
    rw [real_inner_comm, s.inner_scalar t.sc, t.PU r, real_inner_smul_left]; /-> ⊢ Aw l ζ b * ⟪J, J⟫ / ↑N = Aw l ζ b * (⟪J, J⟫ / ↑N) -/ ring
  have off (a) (h : a ≠ b) := s.pencil (t.QU a) (t.QU b) (r.zinj.ne h)
  --> off : ∀ (a : Dir N), a ≠ b → (zt ζ a + zt ζ b - l) * ⟪Uv l ζ Φ a, Uv l ζ Φ b⟫ + l * ⟪s.P (Uv l ζ Φ a), Uv l ζ Φ b⟫ = 0
  have e : (zt ζ a + zt ζ b - l) * ⟪Uv l ζ Φ a, Uv l ζ Φ b⟫ + l * ⟪s.P (Uv l ζ Φ a), Uv l ζ Φ b⟫ =
      (if a = b then 1 else 0) * Aw l ζ a * (⟪J, J⟫ / N) := by
    split_ifs with h
    --> h : a = b  ⊢ … = 1 * Aw l ζ a * (⟪J, J⟫ / ↑N)
    · obtain ⟨h1, h2, -⟩ := t.sums r
      --> h1 : ∑ a, Uv l ζ Φ a = 0;  h2 : ∑ a, zt ζ a • Uv l ζ Φ a = J
      have := congr(⟪$h2 + (zt ζ b - l) • $h1 + l • s.P $h1, Uv l ζ Φ b⟫)
      --> this : ⟪∑ a, zt ζ a • Uv l ζ Φ a + (zt ζ b - l) • ∑ a, Uv l ζ Φ a + l • s.P (∑ a, Uv l ζ Φ a), Uv l ζ Φ b⟫ = ⟪J + (zt ζ b - l) • 0 + l • s.P 0, Uv l ζ Φ b⟫
      simp only [map_zero, smul_zero, add_zero, map_sum, smul_sum, ← sum_add_distrib, sum_inner] at this
      --> this : ∑ i, ⟪zt ζ i • Uv l ζ Φ i + (zt ζ b - l) • Uv l ζ Φ i + l • s.P (Uv l ζ Φ i), Uv l ζ Φ b⟫ = ⟪J, Uv l ζ Φ b⟫
      simp only [inner_add_left, real_inner_smul_left] at this
      --> this : ∑ x, (zt ζ x * ⟪Uv l ζ Φ x, Uv l ζ Φ b⟫ + (zt ζ b - l) * ⟪Uv l ζ Φ x, Uv l ζ Φ b⟫ + l * ⟪s.P (Uv l ζ Φ x), Uv l ζ Φ b⟫) = ⟪J, Uv l ζ Φ b⟫
      rw [Fintype.sum_eq_single b fun a h => by linear_combination off a h] at this
      --> this : zt ζ b * ⟪Uv l ζ Φ b, Uv l ζ Φ b⟫ + (zt ζ b - l) * ⟪Uv l ζ Φ b, Uv l ζ Φ b⟫ + l * ⟪s.P (Uv l ζ Φ b), Uv l ζ Φ b⟫ = ⟪J, Uv l ζ Φ b⟫
      rw [h]; /-> ⊢ (zt ζ b + zt ζ b - l) * ⟪Uv l ζ Φ b, Uv l ζ Φ b⟫ + l * ⟪s.P (Uv l ζ Φ b), Uv l ζ Φ b⟫ = 1 * Aw l ζ b * (⟪J, J⟫ / ↑N) -/ linear_combination this + k
    --> h : ¬a = b  ⊢ … = 0 * Aw l ζ a * (⟪J, J⟫ / ↑N)
    · simpa using off a h
  rw [t.PU r, real_inner_smul_left, k] at e
  --> e : … + l * (Aw l ζ a * (Aw l ζ b * (⟪J, J⟫ / ↑N))) = …
  by_cases d : zt ζ a + zt ζ b - l = 0
  --> d : zt ζ a + zt ζ b - l = 0
  · have : pp ζ (zt ζ b - l) = 0 := by rw [pp_eq ζ a.1, zt_sq, show zt ζ b - l = -zt ζ a by linarith]; /-> ⊢ ((-zt ζ a) ^ 2 - zt ζ a ^ 2) * pj ζ a.1 (-zt ζ a) = 0 -/ ring
    rw [pp_eq ζ b.1, zt_sq] at this
    --> this : ((zt ζ b - l) ^ 2 - zt ζ b ^ 2) * pj ζ b.1 (zt ζ b - l) = 0
    have : pj ζ b.1 (zt ζ b - l) = 0 := mul_left_cancel₀ (mul_ne_zero (by linarith [s.hl] : l ≠ 0) (r.zne b))
      (by linear_combination -this)
    simp [Gam, d, t.U0 r (a := b) (by simp [Aw, this])]
  --> d : ¬zt ζ a + zt ζ b - l = 0
  · rw [Gam, ← mul_div_assoc, eq_div_iff d]; /-> ⊢ ⟪Uv l ζ Φ a, Uv l ζ Φ b⟫ * (zt ζ a + zt ζ b - l) = ⟪J, J⟫ / ↑N * Aw l ζ a * ((if a = b then 1 else 0) - l * Aw l ζ b) -/ linear_combination e

set_option maxHeartbeats 2000000 in
theorem exists_basis : Nonempty s.Basis := by
  have ex (κ : Fin N → ℤ) (h : Part κ) := s.exists_typ h
  --> ex : ∀ (κ : Fin N → ℤ), Part κ → ∃ J Φ, s.Typ (ze l α κ) J Φ ∧ s.C J = s.en κ • J ∧ s.ev J = 1
  choose! J Φ t he hv using ex
  --> J : (Fin N → ℤ) → V;  Φ : (Fin N → ℤ) → ℝ → V
  --> t : ∀ (κ : Fin N → ℤ), Part κ → s.Typ (ze l α κ) (J κ) (Φ κ)
  --> he : ∀ (κ : Fin N → ℤ), Part κ → s.C (J κ) = s.en κ • J κ
  --> hv : ∀ (κ : Fin N → ℤ), Part κ → s.ev (J κ) = 1
  replace t {κ} := t κ; replace he {κ} := he κ; replace hv {κ} := hv κ
  --> t : ∀ {κ : Fin N → ℤ}, Part κ → s.Typ (ze l α κ) (J κ) (Φ κ)
  --> he : ∀ {κ : Fin N → ℤ}, Part κ → s.C (J κ) = s.en κ • J κ
  --> hv : ∀ {κ : Fin N → ℤ}, Part κ → s.ev (J κ) = 1
  have r {κ : Fin N → ℤ} (h : Part κ) := h.reg s.hl s.hα
  --> r : ∀ {κ : Fin N → ℤ}, Part κ → Reg l (ze l α κ)
  set U := fun κ => Uv l (ze l α κ) (Φ κ) with hU
  set A := fun κ : Fin N → ℤ => Aw l (ze l α κ) with hA
  obtain ⟨z, hz⟩ : ∃ z : (Fin N → ℤ) → Dir N → ℝ, ∀ κ a, zt (ze l α κ) a - (α + 1 / 2) = z κ a := ⟨_, fun _ _ => rfl⟩
  obtain ⟨p, hp⟩ : ∃ p : (Fin N → ℤ) → Dir N → ℝ, ∀ κ a, √(rate l α κ a) = p κ a := ⟨_, fun _ _ => rfl⟩
  have ex (κ) (h : Part κ) : ∃ n : ℝ, 0 < n ∧ ⟪J κ, J κ⟫ / N = n ^ 2 := by
    have : 0 < ⟪J κ, J κ⟫ / N := div_pos (real_inner_self_pos.2 fun e => by simpa [e] using hv h) s.Npos
    exact ⟨_, Real.sqrt_pos.2 this, (Real.sq_sqrt this.le).symm⟩
  choose! n n0 hn using ex
  --> n : (Fin N → ℤ) → ℝ;  n0 : ∀ (κ : Fin N → ℤ), Part κ → 0 < n κ
  --> hn : ∀ (κ : Fin N → ℤ), Part κ → ⟪J κ, J κ⟫ / ↑N = n κ ^ 2
  replace n0 {κ} := n0 κ; replace hn {κ} := hn κ
  --> n0 : ∀ {κ : Fin N → ℤ}, Part κ → 0 < n κ;  hn : ∀ {κ : Fin N → ℤ}, Part κ → ⟪J κ, J κ⟫ / ↑N = n κ ^ 2
  have p2 {κ} (h : Part κ) (a) : p κ a ^ 2 = A κ a * z κ a := by
    rw [← hp, ← hz]; /-> ⊢ √(rate l α κ a) ^ 2 = A κ a * (zt (ze l α κ) a - (α + 1 / 2)) -/ exact Real.sq_sqrt (by simpa [rate] using h.rate_nonneg s.hl s.hα a le_rfl (by linarith [s.hl, s.hα]))
  have p0 {κ a} (h : Part κ) (ha : ¬Part (mv κ a)) : p κ a = 0 := by rw [← hp, rate_invalid h ha]; /-> ⊢ √0 = 0 -/ simp
  have p1 {κ a} (h : Part κ) (ha : Part (mv κ a)) : 0 < p κ a ∧ A κ a ≠ 0 ∧ z κ a ≠ 0 := by
    have k := (s.move h ha (t h) (he h)).1
    --> k : rate l α κ a ≠ 0
    rw [rate, hz] at k
    --> k : Aw l (ze l α κ) a * z κ a ≠ 0
    exact ⟨(hp κ a ▸ Real.sqrt_nonneg _).lt_of_ne' fun e => k ((p2 h a).symm.trans (by simp [e])), mul_ne_zero_iff.1 k⟩
  have PU {κ} (h : Part κ) (a) : s.P (U κ a) = A κ a • J κ := (t h).PU (r h) a
  have sz {κ} (h : Part κ) : ∑ a, z κ a • U κ a = J κ := by simpa only [hz] using (t h).sumz (r h)
  have gram {κ} (h : Part κ) (a b) : ⟪U κ a, U κ b⟫ = n κ ^ 2 * A κ a * Gam l (ze l α κ) a b := hn h ▸ (t h).gram (r h) a b
  have orth {κ κ'} (h : Part κ) (h' : Part κ') (k : κ ≠ κ') (a b) : ⟪U κ a, U κ' b⟫ = 0 := s.orth h h' k (t h) (t h') a b
  have S0 {κ a} (h : Part κ) (ha : ¬Part (mv κ a)) : s.S (zt (ze l α κ) a) (U κ a) = 0 := by
    rcases h.invalid (l := l) (α := α) ha with k | k
    --> k : Aw l (ze l α κ) a = 0
    · exact (congrArg _ ((t h).U0 (r h) k)).trans (map_zero _)
    --> k : zt (ze l α κ) a = α + 1 / 2
    · have : s.D (U κ a) = 0 := s.Q0 (k ▸ (t h).QU a)
      simp [S, k, this]
  have S1 {κ a} (h : Part κ) (ha : Part (mv κ a)) :
      s.S (zt (ze l α κ) a) (U κ a) = (p κ a ^ 2 / A (mv κ a) (op a)) • U (mv κ a) (op a) := by
    obtain ⟨-, Y, Φ', t', h3, h4, c, h5⟩ := s.move h ha (t h) (he h)
    --> Y : V;  Φ' : ℝ → V;  t' : s.Typ (ze l α (mv κ a)) Y Φ'
    --> h3 : s.C Y = (s.en κ + 1 - 2 * zt (ze l α κ) a) • Y;  h4 : s.ev Y = s.ev (J κ);  c : ℝ
    --> h5 : (s.S (zt (ze l α κ) a)) (Uv l (ze l α κ) (Φ κ) a) = c • Uv l (ze l α (mv κ a)) Φ' (op a)
    rw [s.unique ha t' (t ha) (s.en_mv a ▸ h3) (he ha) (by rw [h4, hv h, hv ha])] at h5
    --> h5 : (s.S (zt (ze l α κ) a)) (Uv l (ze l α κ) (Φ κ) a) = c • Uv l (ze l α (mv κ a)) (Φ (mv κ a)) (op a)
    change s.S _ (U κ a) = c • U _ _ at h5
    --> h5 : (s.S (zt (ze l α κ) a)) (U κ a) = c • U (mv κ a) (op a)
    have e1 := congrArg s.ev h5
    --> e1 : s.ev ((s.S (zt (ze l α κ) a)) (U κ a)) = s.ev (c • U (mv κ a) (op a))
    have e2 := congrArg s.ev (PU h a)
    --> e2 : s.ev (s.P (U κ a)) = s.ev (A κ a • J κ)
    have e3 := congrArg s.ev (PU ha (op a))
    --> e3 : s.ev (s.P (U (mv κ a) (op a))) = s.ev (A (mv κ a) (op a) • J (mv κ a))
    simp only [s.evS, s.evP, map_smul, hv h, hv ha, smul_eq_mul, hz] at e1 e2 e3
    --> e1 : z κ a * s.ev (U κ a) = c * s.ev (U (mv κ a) (op a));  e2 : ↑N * s.ev (U κ a) = A κ a * 1
    --> e3 : ↑N * s.ev (U (mv κ a) (op a)) = A (mv κ a) (op a) * 1
    rw [h5]; congr 1
    --> ⊢ c = p κ a ^ 2 / A (mv κ a) (op a)
    rw [eq_div_iff (p1 ha (by simpa)).2.1, p2 h]; /-> ⊢ c * A (mv κ a) (op a) = A κ a * z κ a -/ linear_combination -N * e1 + z κ a * e2 - c * e3
  have XJ {κ a} (h : Part κ) (ha : Part (mv κ a)) : ⟪s.X (J κ), J (mv κ a)⟫ = (p κ a * n (mv κ a)) ^ 2 := by
    rw [(t h).XJ (r h), sum_inner, Fintype.sum_eq_single a]
    --> ⊢ ⟪(s.S (zt (ze l α κ) a)) (Uv l (ze l α κ) (Φ κ) a), J (mv κ a)⟫ = (p κ a * n (mv κ a)) ^ 2
    · rw [S1 h ha, s.inner_scalar (t ha).sc, map_smul, PU ha, smul_smul, real_inner_smul_left, mul_div_assoc, hn ha]
      --> ⊢ p κ a ^ 2 / A (mv κ a) (op a) * A (mv κ a) (op a) * n (mv κ a) ^ 2 = (p κ a * n (mv κ a)) ^ 2
      field_simp [(p1 (a := op a) ha (by simpa)).2.1]
    --> ⊢ ∀ (x : Dir N), x ≠ a → ⟪(s.S (zt (ze l α κ) x)) (Uv l (ze l α κ) (Φ κ) x), J (mv κ a)⟫ = 0
    · intro b hb
      --> b : Dir N;  hb : b ≠ a  ⊢ ⟪(s.S (zt (ze l α κ) b)) (Uv l (ze l α κ) (Φ κ) b), J (mv κ a)⟫ = 0
      by_cases k : Part (mv κ b)
      --> k : Part (mv κ b)
      · rw [S1 h k, ← sz ha]
        --> ⊢ ⟪(p κ b ^ 2 / A (mv κ b) (op b)) • U (mv κ b) (op b), ∑ a_1, z (mv κ a) a_1 • U (mv κ a) a_1⟫ = 0
        simp [inner_sum, inner_smul_right, inner_smul_left, orth k ha ((mv_inj κ).ne hb)]
      --> k : ¬Part (mv κ b)
      · rw [S0 h k, inner_zero_left]
  have bal {κ a} (h : Part κ) (ha : Part (mv κ a)) : p (mv κ a) (op a) = p κ a * n (mv κ a) / n κ := by
    have k := XJ (a := op a) ha (by simpa)
    --> k : ⟪s.X (J (mv κ a)), J (mv (mv κ a) (op a))⟫ = (p (mv κ a) (op a) * n (mv (mv κ a) (op a))) ^ 2
    rw [mv_op, s.Xs, real_inner_comm, XJ h ha] at k
    --> k : (p κ a * n (mv κ a)) ^ 2 = (p (mv κ a) (op a) * n κ) ^ 2
    rw [eq_div_iff (n0 h).ne']
    --> ⊢ p (mv κ a) (op a) * n κ = p κ a * n (mv κ a)
    exact ((sq_eq_sq₀ (mul_pos (p1 h ha).1 (n0 ha)).le (mul_pos (p1 ha (by simpa)).1 (n0 h)).le).1 k).symm
  obtain ⟨f, hf⟩ : ∃ f : (Fin N → ℤ) → Dir N → V, ∀ κ a, f κ a = (p κ a / (n κ * A κ a)) • U κ a := ⟨_, fun _ _ => rfl⟩
  have pf {κ} (h : Part κ) (a) : p κ a • f κ a = (n κ)⁻¹ • z κ a • U κ a := by
    by_cases k : A κ a = 0
    --> k : A κ a = 0
    · simp [hf, show U κ a = 0 from (t h).U0 (r h) k]
    --> k : ¬A κ a = 0
    · rw [hf, smul_smul, smul_smul, ← mul_div_assoc, ← sq, p2 h]; congr 1; /-> ⊢ A κ a * z κ a / (n κ * A κ a) = (n κ)⁻¹ * z κ a -/ field_simp
  have S2 {κ} (h : Part κ) (a) : s.S (zt (ze l α κ) a) (U κ a) = (p κ a * n κ) • f (mv κ a) (op a) := by
    by_cases ha : Part (mv κ a)
    --> ha : Part (mv κ a)
    · rw [S1 h ha, hf, bal h ha, smul_smul]; congr 1; /-> ⊢ p κ a ^ 2 / A (mv κ a) (op a) = p κ a * n κ * (p κ a * n (mv κ a) / n κ / (n (mv κ a) * A (mv κ a) (op a))) -/ field_simp [(n0 h).ne', (n0 ha).ne']
    --> ha : ¬Part (mv κ a)
    · simp [S0 h ha, p0 h ha]
  have fU {κ} (h : Part κ) (a b) : ⟪f κ a, U κ b⟫ = Gam l (ze l α κ) a b * (p κ a * n κ) := by
    by_cases ha : Part (mv κ a)
    --> ha : Part (mv κ a)
    · rw [hf, real_inner_smul_left, gram h]; /-> ⊢ p κ a / (n κ * A κ a) * (n κ ^ 2 * A κ a * Gam l (ze l α κ) a b) = Gam l (ze l α κ) a b * (p κ a * n κ) -/ field_simp [(n0 h).ne', (p1 h ha).2.1]
    --> ha : ¬Part (mv κ a)
    · simp [hf, p0 h ha]
  refine ⟨fun κ => (n κ)⁻¹ • J κ, f, fun κ a h ha => by simp [hf, p0 h ha], fun κ h => ?_, fun κ a h => ?_,
    fun κ h => by rw [map_smul, (t h).sc, smul_comm], fun κ h => ?_,
    fun κ a h => by rw [hf, map_smul, (t h).QU, smul_zero], fun κ h => ?_,
    fun κ κ' a b h h' k => by simp [hf, inner_smul_left, inner_smul_right, orth h h' k],
    fun κ a b h hb => ?_, fun κ b h => ?_, fun κ a h ha => ?_, fun κ c τ h h0 h1 => ?_⟩ <;> try simp only [hp, hz]
  --> κ : Fin N → ℤ;  h : Part κ  ⊢ (n κ)⁻¹ • J κ = ∑ x, p κ x • f κ x
  · simp only [pf h, ← smul_sum, sz h]
  --> κ : Fin N → ℤ;  a : Dir N;  h : Part κ  ⊢ s.P (f κ a) = p κ a • (n κ)⁻¹ • J κ
  · by_cases ha : Part (mv κ a)
    --> ha : Part (mv κ a)
    · rw [hf, map_smul, PU h, smul_smul, smul_smul]; congr 1; /-> ⊢ p κ a / (n κ * A κ a) * A κ a = p κ a * (n κ)⁻¹ -/ field_simp [(p1 h ha).2.1]
    --> ha : ¬Part (mv κ a)
    · simp [hf, p0 h ha]
  --> κ : Fin N → ℤ;  h : Part κ  ⊢ ⟪(n κ)⁻¹ • J κ, (n κ)⁻¹ • J κ⟫ = ↑N
  · rw [real_inner_smul_left, real_inner_smul_right, (div_eq_iff s.Npos.ne').1 (hn h)]; /-> ⊢ (n κ)⁻¹ * ((n κ)⁻¹ * (n κ ^ 2 * ↑N)) = ↑N -/ field_simp [(n0 h).ne']
  --> κ : Fin N → ℤ;  h : Part κ
  --> ⊢ ∑ x, (p κ x * z κ x) • f κ x = -(2 * α + 1 - l + l * ↑N) • (n κ)⁻¹ • J κ
  · have k (a) : (p κ a * z κ a) • f κ a = (n κ)⁻¹ • (s.h (U κ a) - (2 * α + 1 - l) • z κ a • U κ a - l • s.P (z κ a • U κ a)) := by
      have : s.Q _ (U κ a) = 0 := (t h).QU a
      --> this : (s.Q (zt (ze l α κ) a)) (U κ a) = 0
      rw [mul_comm, mul_smul, pf h, ← hz, map_smul]
      --> ⊢ (zt (ze l α κ) a - (α + 1 / 2)) • (n κ)⁻¹ • (zt (ze l α κ) a - (α + 1 / 2)) • U κ a = (n κ)⁻¹ • (s.h (U κ a) - (2 * α + 1 - l) • (zt (ze l α κ) a - (α + 1 / 2)) • U κ a - l • (zt (ze l α κ) a - (α + 1 / 2)) • s.P (U κ a))
      simp only [Q, LinearMap.sub_apply, LinearMap.smul_apply, Module.End.one_apply] at this
      --> this : s.h (U κ a) - ((zt (ze l α κ) a - (α + 1 / 2)) * (zt (ze l α κ) a + (α + 1 / 2) - l)) • U κ a - (l * (zt (ze l α κ) a - (α + 1 / 2))) • s.P (U κ a) = 0
      linear_combination (norm := module) -(n κ)⁻¹ • this
    simp only [k, ← smul_sum, sum_sub_distrib, ← map_sum, sz h, (t h).sc, show ∑ a, U κ a = 0 from ((t h).sums (r h)).1, map_zero]
    --> ⊢ (n κ)⁻¹ • (0 - (2 * α + 1 - l) • J κ - l • ↑N • J κ) = -(2 * α + 1 - l + l * ↑N) • (n κ)⁻¹ • J κ
    module
  --> κ : Fin N → ℤ;  a b : Dir N;  h : Part κ;  hb : Part (mv κ b)
  --> ⊢ ⟪f κ a, f κ b⟫ = ((if a = b then z κ a else 0) - l * p κ a * p κ b) / (zt (ze l α κ) a + zt (ze l α κ) b - l)
  · obtain ⟨-, k, -⟩ := p1 h hb
    --> k : A κ b ≠ 0
    rw [hf κ b, inner_smul_right, fU h, Gam, div_mul_eq_mul_div _ _ (p κ a * n κ), ← mul_div_assoc]; congr 1
    --> ⊢ p κ b / (n κ * A κ b) * (((if a = b then 1 else 0) - l * Aw l (ze l α κ) b) * (p κ a * n κ)) = (if a = b then z κ a else 0) - l * p κ a * p κ b
    change _ * ((_ - l * A κ b) * _) = _
    --> ⊢ p κ b / (n κ * A κ b) * (((if a = b then 1 else 0) - l * A κ b) * (p κ a * n κ)) = …
    split_ifs with e
    --> e : a = b  ⊢ p κ b / (n κ * A κ b) * ((1 - l * A κ b) * (p κ a * n κ)) = z κ a - l * p κ a * p κ b
    · rw [e]; field_simp [(n0 h).ne']; /-> ⊢ p κ b ^ 2 * (1 - A κ b * l) = A κ b * (z κ b - p κ b ^ 2 * l) -/ linear_combination p2 h b
    --> e : ¬a = b  ⊢ p κ b / (n κ * A κ b) * ((0 - l * A κ b) * (p κ a * n κ)) = 0 - l * p κ a * p κ b
    · field_simp [(n0 h).ne']; /-> ⊢ p κ b * (0 - A κ b * l) * p κ a = A κ b * (0 - p κ b * l * p κ a) -/ ring
  --> κ : Fin N → ℤ;  b : Dir N;  h : Part κ  ⊢ s.X (f κ b) = ∑ a, ⟪f κ a, f κ b⟫ • f (mv κ a) (op a)
  · rw [hf κ b, map_smul, (t h).XU (r h), smul_sum]
    --> ⊢ ∑ x, (p κ b / (n κ * A κ b)) • Gam l (ze l α κ) x b • (s.S (zt (ze l α κ) x)) (Uv l (ze l α κ) (Φ κ) x) = ∑ a, ⟪f κ a, (p κ b / (n κ * A κ b)) • U κ b⟫ • f (mv κ a) (op a)
    exact sum_congr rfl fun a _ => by rw [S2 h, inner_smul_right, fU h]; /-> a : Dir N;  x✝ : a ∈ univ  ⊢ (p κ b / (n κ * A κ b)) • Gam l (ze l α κ) a b • (p κ a * n κ) • f (mv κ a) (op a) = (p κ b / (n κ * A κ b) * (Gam l (ze l α κ) a b * (p κ a * n κ))) • f (mv κ a) (op a) -/ module
  --> κ : Fin N → ℤ;  a : Dir N;  h : Part κ;  ha : Part (mv κ a)
  --> ⊢ (s.S (zt (ze l α κ) a)) (f κ a) = z κ a • f (mv κ a) (op a)
  · rw [hf κ a, map_smul, S2 h, smul_smul]; congr 1
    --> ⊢ p κ a / (n κ * A κ a) * (p κ a * n κ) = z κ a
    field_simp [(n0 h).ne', (p1 h ha).2.1]; /-> ⊢ p κ a ^ 2 = A κ a * z κ a -/ exact p2 h a
  --> κ : Fin N → ℤ;  c : Dir N → ℝ;  τ : ℝ;  h : Part κ;  h0 : 0 ≤ τ;  h1 : τ ≤ 2 * α
  --> ⊢ ∑ x, (z κ x + τ) / z κ x * ⟪f κ x, ∑ b, c b • f κ b⟫ ^ 2 ≤ ⟪∑ b, c b • f κ b, ∑ b, c b • f κ b⟫
  · set v := ∑ b, c b • f κ b with hv
    --> ⊢ ∑ x, (z κ x + τ) / z κ x * ⟪f κ x, v⟫ ^ 2 ≤ ⟪v, v⟫
    obtain ⟨d, hd⟩ : ∃ d : Dir N → ℝ, v = ∑ b, d b • U κ b := ⟨_, by simp only [hv, hf, smul_smul]; /-> ⊢ ∑ x, (c x * (p κ x / (n κ * A κ x))) • U κ x = ∑ b, ?m.2223 b • U κ b -/ rfl⟩
    set γ := fun a => ∑ b, d b * Gam l (ze l α κ) a b with hγ
    have e : v = ∑ a, (γ a * (z κ a + τ)) • U κ a := by
      simp only [hd, hγ, sum_mul, sum_smul]
      --> ⊢ ∑ b, d b • U κ b = ∑ x, ∑ i, (d i * Gam l (ze l α κ) x i * (z κ x + τ)) • U κ x
      rw [sum_comm]
      --> ⊢ ∑ b, d b • U κ b = ∑ y, ∑ x, (d y * Gam l (ze l α κ) x y * (z κ x + τ)) • U κ x
      refine sum_congr rfl fun b _ => ?_
      --> b : Dir N;  x✝ : b ∈ univ  ⊢ d b • U κ b = ∑ x, (d b * Gam l (ze l α κ) x b * (z κ x + τ)) • U κ x
      rw [show U κ b = _ from ((t h).frame (r h) b (α + 1 / 2 - τ)).2.symm, smul_sum]
      --> ⊢ ∑ x, d b • (Gam l (ze l α κ) x b * (zt (ze l α κ) x - (α + 1 / 2 - τ))) • Uv l (ze l α κ) (Φ κ) x = …
      exact sum_congr rfl fun a _ => by rw [← hz]; /-> a : Dir N;  x✝ : a ∈ univ  ⊢ d b • (Gam l (ze l α κ) a b * (zt (ze l α κ) a - (α + 1 / 2 - τ))) • Uv l (ze l α κ) (Φ κ) a = (d b * Gam l (ze l α κ) a b * (zt (ze l α κ) a - (α + 1 / 2) + τ)) • U κ a -/ module
    have e1 (a) : ⟪U κ a, v⟫ = n κ ^ 2 * A κ a * γ a := by
      simp only [hd, inner_sum, inner_smul_right, gram h, hγ, mul_sum]; /-> ⊢ ∑ x, d x * (n κ ^ 2 * A κ a * Gam l (ze l α κ) a x) = ∑ i, n κ ^ 2 * A κ a * (d i * Gam l (ze l α κ) a i) -/ exact sum_congr rfl fun _ _ => by ring
    have e2 (a) : ⟪f κ a, v⟫ = n κ * p κ a * γ a := by
      simp only [hd, inner_sum, inner_smul_right, fU h, hγ, mul_sum]; /-> ⊢ ∑ x, d x * (Gam l (ze l α κ) a x * (p κ a * n κ)) = ∑ i, n κ * p κ a * (d i * Gam l (ze l α κ) a i) -/ exact sum_congr rfl fun _ _ => by ring
    rw [congr(⟪$e, v⟫), sum_inner]
    --> ⊢ ∑ x, (z κ x + τ) / z κ x * ⟪f κ x, v⟫ ^ 2 ≤ ∑ i, ⟪(γ i * (z κ i + τ)) • U κ i, v⟫
    refine sum_le_sum fun a _ => ?_
    --> a : Dir N;  x✝ : a ∈ univ  ⊢ (z κ a + τ) / z κ a * ⟪f κ a, v⟫ ^ 2 ≤ ⟪(γ a * (z κ a + τ)) • U κ a, v⟫
    rw [real_inner_smul_left, e1, e2, mul_pow, mul_pow, p2 h]
    --> ⊢ (z κ a + τ) / z κ a * (n κ ^ 2 * (A κ a * z κ a) * γ a ^ 2) ≤ γ a * (z κ a + τ) * (n κ ^ 2 * A κ a * γ a)
    by_cases k : z κ a = 0
    --> k : z κ a = 0
    · have := mul_nonneg (hz κ a ▸ h.rate_nonneg s.hl s.hα a h0 h1) (sq_nonneg (n κ * γ a))
      --> this : 0 ≤ Aw l (ze l α κ) a * (z κ a + τ) * (n κ * γ a) ^ 2
      rw [k] at this ⊢; simp only [div_zero, hA]; /-> this : 0 ≤ Aw l (ze l α κ) a * (0 + τ) * (n κ * γ a) ^ 2  ⊢ 0 * (n κ ^ 2 * (Aw l (ze l α κ) a * 0) * γ a ^ 2) ≤ γ a * (0 + τ) * (n κ ^ 2 * Aw l (ze l α κ) a * γ a) -/ linarith
    --> k : ¬z κ a = 0
    · apply le_of_eq; /-> ⊢ (z κ a + τ) / z κ a * (n κ ^ 2 * (A κ a * z κ a) * γ a ^ 2) = γ a * (z κ a + τ) * (n κ ^ 2 * A κ a * γ a) -/ field_simp

end Sys
end Cal
end

/-! ## Dunkl's operators on polynomials -/
noncomputable section
namespace Cal
open Finset MvPolynomial
variable {N : ℕ} (l : ℝ)

abbrev Pol (N : ℕ) := MvPolynomial (Fin N) ℝ
def sw (i j : Fin N) : Module.End ℝ (Pol N) := (rename (Equiv.swap i j)).toLinearMap
lemma sw_comm (i j : Fin N) : sw i j = sw j i := by rw [sw, sw, Equiv.swap_comm]
lemma sw_self (i : Fin N) (f : Pol N) : sw i i f = f := by simp [sw]
def Xk (i : Fin N) : Module.End ℝ (Pol N) := LinearMap.mulLeft ℝ (X i)
lemma Xne {i j : Fin N} (h : i ≠ j) : (X i - X j : Pol N) ≠ 0 := sub_ne_zero.2 (X_injective.ne h)

lemma X_swap (i j k : Fin N) : (X (Equiv.swap i j k) : Pol N) =
    X k - (X i - X j) * ((if i = k then 1 else 0) - if j = k then 1 else 0) := by
  rw [Equiv.swap_apply_def]; /-> ⊢ X (if k = i then j else if k = j then i else k) = … -/ split_ifs <;> subst_vars <;> simp_all

lemma exists_dd (i j : Fin N) : ∃ d : Module.End ℝ (Pol N), (i = j → d = 0) ∧ ∀ f, (X i - X j) * d f = f - sw i j f := by
  by_cases h : i = j
  --> h : i = j
  · exact ⟨0, by simp [h, sw_self]⟩
  --> h : ¬i = j
  have (f : Pol N) : ∃ g, (X i - X j) * g = f - sw i j f := by
    induction f using MvPolynomial.induction_on with
    --> a : ℝ  ⊢ ∃ g, (X i - X j) * g = C a - (sw i j) (C a)
    | C a => exact ⟨0, by simp [sw]⟩
    --> p q : MvPolynomial (Fin N) ℝ;  hp : ∃ g, (X i - X j) * g = p - (sw i j) p
    --> hq : ∃ g, (X i - X j) * g = q - (sw i j) q  ⊢ ∃ g, (X i - X j) * g = p + q - (sw i j) (p + q)
    | add p q hp hq => obtain ⟨a, ha⟩ := hp; obtain ⟨b, hb⟩ := hq; /-> a : Pol N;  ha : (X i - X j) * a = p - (sw i j) p;  b : Pol N;  hb : (X i - X j) * b = q - (sw i j) q -/ exact ⟨a + b, by rw [map_add]; /-> ⊢ (X i - X j) * (a + b) = p + q - ((sw i j) p + (sw i j) q) -/ linear_combination ha + hb⟩
    | mul_X p k hp =>
      --> p : MvPolynomial (Fin N) ℝ;  k : Fin N;  hp : ∃ g, (X i - X j) * g = p - (sw i j) p
      --> ⊢ ∃ g, (X i - X j) * g = p * X k - (sw i j) (p * X k)
      obtain ⟨a, ha⟩ := hp
      --> a : Pol N;  ha : (X i - X j) * a = p - (sw i j) p
      refine ⟨a * X k + sw i j p * ((if i = k then 1 else 0) - if j = k then 1 else 0), ?_⟩
      --> ⊢ (X i - X j) * (a * X k + (sw i j) p * ((if i = k then 1 else 0) - if j = k then 1 else 0)) = p * X k - (sw i j) (p * X k)
      simp only [sw, AlgHom.toLinearMap_apply, map_mul, rename_X, X_swap] at ha ⊢
      --> ha : (X i - X j) * a = p - (rename ⇑(Equiv.swap i j)) p
      --> ⊢ (X i - X j) * (a * X k + (rename ⇑(Equiv.swap i j)) p * …) = p * X k - (rename ⇑(Equiv.swap i j)) p * (X k - (X i - X j) * ((if i = k then 1 else 0) - if j = k then 1 else 0))
      linear_combination X k * ha
  choose d hd using this
  --> d : Pol N → Pol N;  hd : ∀ (f : Pol N), (X i - X j) * d f = f - (sw i j) f
  exact ⟨⟨⟨d, fun p q => mul_left_cancel₀ (Xne h) (by simp only [mul_add, hd, map_add]; /-> p q : Pol N  ⊢ p + q - ((sw i j) p + (sw i j) q) = p - (sw i j) p + (q - (sw i j) q) -/ ring)⟩,
    fun c p => mul_left_cancel₀ (Xne h) (by simp [hd, smul_sub])⟩, fun k => (h k).elim, hd⟩

def dd (i j : Fin N) := (exists_dd i j).choose
lemma dd_self (i : Fin N) : dd i i = 0 := (exists_dd i i).choose_spec.1 rfl
lemma dd_spec (i j : Fin N) : ∀ f, (X i - X j) * dd i j f = f - sw i j f := (exists_dd i j).choose_spec.2

def Dk (i : Fin N) : Module.End ℝ (Pol N) := (pderiv i).toLinearMap + l • ∑ j, dd i j
lemma Dk_apply (i : Fin N) (f : Pol N) : Dk l i f = pderiv i f + l • ∑ j, dd i j f := by simp [Dk]
def Kk (i j : Fin N) (f : Pol N) : Pol N := (if i = j then f + l • ∑ m, sw j m f else 0) - l • sw j i f

lemma dd_sym {i j : Fin N} {f : Pol N} (hf : sw i j f = f) : dd i j f = 0 := by
  by_cases h : i = j
  --> h : i = j
  · simp [h, dd_self]
  --> h : ¬i = j
  · exact mul_left_cancel₀ (Xne h) (by simp [dd_spec, hf])

lemma DkX (i j : Fin N) (f : Pol N) : Dk l i (Xk j f) = Xk j (Dk l i f) + Kk l i j f := by
  have this (m) : dd i m (X j * f) = X j * dd i m f + ((if i = j then sw i m f else 0) - if m = j then sw i m f else 0) := by
    by_cases h : i = m
    --> h : i = m
    · simp [h, dd_self]
    --> h : ¬i = m
    refine mul_left_cancel₀ (Xne h) ?_
    --> ⊢ (X i - X m) * (dd i m) (X j * f) = (X i - X m) * (X j * (dd i m) f + …)
    rw [mul_add, mul_left_comm _ (X j), dd_spec, dd_spec]
    --> ⊢ X j * f - (sw i m) (X j * f) = X j * (f - (sw i m) f) + (X i - X m) * …
    simp only [sw, AlgHom.toLinearMap_apply, map_mul, rename_X, X_swap]; /-> ⊢ X j * f - (X j - (X i - X m) * ((if i = j then 1 else 0) - if m = j then 1 else 0)) * (rename ⇑(Equiv.swap i m)) f = X j * (f - (rename ⇑(Equiv.swap i m)) f) + (X i - X m) * ((if i = j then (rename ⇑(Equiv.swap i m)) f else 0) - if m = j then (rename ⇑(Equiv.swap i m)) f else 0) -/ split_ifs <;> ring
  simp only [Dk_apply, Xk, LinearMap.mulLeft_apply, this, sum_add_distrib, sum_sub_distrib, ← mul_sum, Kk, sw_comm j i]
  --> ⊢ (pderiv i) (X j * f) + l • (X j * ∑ i_1, (dd i i_1) f + ((∑ x, if i = j then (sw i x) f else 0) - ∑ x, if x = j then (sw i x) f else 0)) = X j * ((pderiv i) f + l • ∑ i_1, (dd i i_1) f) + ((if i = j then f + l • ∑ m, (sw j m) f else 0) - l • (sw i j) f)
  by_cases h : i = j
  --> h : i = j
  · simp [h, smul_eq_C_mul]; /-> ⊢ X j * (pderiv j) f + f + (C l * (X j * ∑ x, (dd j x) f) + C l * (∑ x, (sw j x) f - (sw j j) f)) = X j * ((pderiv j) f + C l * ∑ x, (dd j x) f) + (f + C l * ∑ x, (sw j x) f - C l * (sw j j) f) -/ ring
  --> h : ¬i = j
  · simp [h, Ne.symm h, smul_eq_C_mul]; /-> ⊢ X j * (pderiv i) f + (C l * (X j * ∑ i_1, (dd i i_1) f) + -(C l * (sw i j) f)) = X j * ((pderiv i) f + C l * ∑ i_1, (dd i i_1) f) + -(C l * (sw i j) f) -/ ring

lemma Dk_perm (σ : Equiv.Perm (Fin N)) (i : Fin N) (f : Pol N) : rename σ (Dk l i f) = Dk l (σ i) (rename σ f) := by
  rw [Dk_apply, Dk_apply, map_add, map_smul, map_sum, pderiv_rename σ.injective, ← Equiv.sum_comp σ fun j => dd (σ i) j _]
  --> ⊢ (rename ⇑σ) ((pderiv i) f) + l • ∑ x, (rename ⇑σ) ((dd i x) f) = (rename ⇑σ) ((pderiv i) f) + l • ∑ i_1, (dd (σ i) (σ i_1)) ((rename ⇑σ) f)
  congr 2; refine sum_congr rfl fun j _ => ?_
  --> j : Fin N;  x✝ : j ∈ univ  ⊢ (rename ⇑σ) ((dd i j) f) = (dd (σ i) (σ j)) ((rename ⇑σ) f)
  by_cases h : i = j
  --> h : i = j
  · simp [h, dd_self]
  --> h : ¬i = j
  refine mul_left_cancel₀ (Xne (σ.injective.ne h)) ?_
  --> ⊢ (X (σ i) - X (σ j)) * (rename ⇑σ) ((dd i j) f) = (X (σ i) - X (σ j)) * (dd (σ i) (σ j)) ((rename ⇑σ) f)
  simpa [dd_spec, sw, σ.injective.swap_comp] using (map_mul (rename σ) (X i - X j) (dd i j f)).symm.trans (congrArg _ (dd_spec i j f))

lemma Xk_perm (σ : Equiv.Perm (Fin N)) (i : Fin N) (f : Pol N) : rename σ (Xk i f) = Xk (σ i) (rename σ f) := by simp [Xk]
lemma Xk_comm (i j : Fin N) (f : Pol N) : Xk i (Xk j f) = Xk j (Xk i f) := mul_left_comm _ _ _

lemma Dk_comm (i j : Fin N) (f : Pol N) : Dk l i (Dk l j f) = Dk l j (Dk l i f) := by
  by_cases h : i = j
  --> h : i = j
  · rw [h]
  --> h : ¬i = j
  have sD (a b c f) : sw a b (Dk l c f) = Dk l (Equiv.swap a b c) (sw (N := N) a b f) := Dk_perm l _ c f
  have key {i j : Fin N} (h : i ≠ j) (p : Pol N) :
      Kk l i i (Dk l j p) + Dk l i (Kk l j i p) = Kk l j i (Dk l i p) + Dk l j (Kk l i i p) := by
    have this (m) : sw i m (Dk l j p) = Dk l j (sw i m p) + if m = j then Dk l i (sw i j p) - Dk l j (sw i j p) else 0 := by
      by_cases k : m = j
      --> k : m = j
      · simp [sD, k]
      --> k : ¬m = j
      · simp [sD, k, Equiv.swap_apply_of_ne_of_ne h.symm (Ne.symm k)]
    simp only [Kk, this]
    simp [h, h.symm, sum_add_distrib, sD]; /-> ⊢ (Dk l j) p + (l • ∑ x, (Dk l j) ((sw i x) p) + l • ((Dk l i) ((sw i j) p) - (Dk l j) ((sw i j) p))) - l • (Dk l j) ((sw i i) p) + -(l • (Dk l i) ((sw i j) p)) = -(l • (Dk l j) ((sw i j) p)) + ((Dk l j) p + l • ∑ x, (Dk l j) ((sw i x) p) - l • (Dk l j) ((sw i i) p)) -/ module
  induction f using MvPolynomial.induction_on with
  --> a : ℝ  ⊢ (Dk l i) ((Dk l j) (C a)) = (Dk l j) ((Dk l i) (C a))
  | C a => have (i : Fin N) : Dk l i (C a) = 0 := by simp [Dk_apply, dd_sym (f := C a) (rename_C _ a)]
           simp [this]
  --> p q : MvPolynomial (Fin N) ℝ;  hp : (Dk l i) ((Dk l j) p) = (Dk l j) ((Dk l i) p)
  --> hq : (Dk l i) ((Dk l j) q) = (Dk l j) ((Dk l i) q)
  --> ⊢ (Dk l i) ((Dk l j) (p + q)) = (Dk l j) ((Dk l i) (p + q))
  | add p q hp hq => simp only [map_add, hp, hq]
  | mul_X p k hp =>
    --> p : MvPolynomial (Fin N) ℝ;  k : Fin N;  hp : (Dk l i) ((Dk l j) p) = (Dk l j) ((Dk l i) p)
    --> ⊢ (Dk l i) ((Dk l j) (p * X k)) = (Dk l j) ((Dk l i) (p * X k))
    rw [show p * X k = Xk k p from mul_comm _ _]
    --> ⊢ (Dk l i) ((Dk l j) ((Xk k) p)) = (Dk l j) ((Dk l i) ((Xk k) p))
    simp only [DkX, map_add, hp, add_assoc, add_right_inj]
    --> ⊢ Kk l i k ((Dk l j) p) + (Dk l i) (Kk l j k p) = Kk l j k ((Dk l i) p) + (Dk l j) (Kk l i k p)
    by_cases hi : i = k
    --> hi : i = k
    · subst hi; /-> ⊢ Kk l i i ((Dk l j) p) + (Dk l i) (Kk l j i p) = Kk l j i ((Dk l i) p) + (Dk l j) (Kk l i i p) -/ exact key h p
    --> hi : ¬i = k
    by_cases hj : j = k
    --> hj : j = k
    · subst hj; /-> hi : ¬i = j  ⊢ Kk l i j ((Dk l j) p) + (Dk l i) (Kk l j j p) = Kk l j j ((Dk l i) p) + (Dk l j) (Kk l i j p) -/ exact (key (Ne.symm h) p).symm
    --> hj : ¬j = k
    simp [Kk, hi, hj, sD, Equiv.swap_apply_of_ne_of_ne hi h, Equiv.swap_apply_of_ne_of_ne hj (Ne.symm h), add_comm]

lemma power_sums (a : Fin N → Module.End ℝ (Pol N)) (b : Module.End ℝ (Pol N)) (j : Fin N)
    (hs : ∀ (σ : Equiv.Perm (Fin N)) i f, rename σ (a i f) = a (σ i) (rename σ f)) (hc : ∀ i j f, a i (a j f) = a j (a i f))
    (hb : ∀ i f, a i (b f) = b (a i f) + Kk l i j f) (f : Pol N) :
    ∑ i, a i (b f) = b (∑ i, a i f) + f ∧ ∑ i, a i (a i (b f)) = b (∑ i, a i (a i f)) + (2 : ℝ) • a j f ∧
      ∑ i, a i (a i (a i (b f))) = b (∑ i, a i (a i (a i f))) + (3 : ℝ) • a j (a j f) := by
  have sD (m c f) : sw j m (a c f) = a (Equiv.swap j m c) (sw j m f) := hs _ c f
  have k (F : Fin N → Module.End ℝ (Pol N)) (G : Fin N → Pol N) : ∑ i, F i (Kk l i j (G i)) =
      F j (G j) + l • ∑ m, F j (sw j m (G j)) - l • ∑ m, F m (sw j m (G m)) := by
    simp [Kk, apply_ite (F _), smul_sum]
  have k0 := k 1; have k1 := k a; have k2 := k (a * a)
  --> k0 : ∀ (G : Fin N → Pol N), ∑ i, (1 i) (Kk l i j (G i)) = (1 j) (G j) + l • ∑ m, (1 j) ((sw j m) (G j)) - l • ∑ m, (1 m) ((sw j m) (G m))
  --> k1 : ∀ (G : Fin N → Pol N), ∑ i, (a i) (Kk l i j (G i)) = (a j) (G j) + l • ∑ m, (a j) ((sw j m) (G j)) - l • ∑ m, (a m) ((sw j m) (G m))
  --> k2 : ∀ (G : Fin N → Pol N), ∑ i, ((a * a) i) (Kk l i j (G i)) = ((a * a) j) (G j) + l • ∑ m, ((a * a) j) ((sw j m) (G j)) - l • ∑ m, ((a * a) m) ((sw j m) (G m))
  simp only [Pi.one_apply, Module.End.one_apply, Pi.mul_apply, Module.End.mul_apply] at k0 k2
  --> k0 : ∀ (G : Fin N → Pol N), ∑ x, Kk l x j (G x) = G j + l • ∑ x, (sw j x) (G j) - l • ∑ x, (sw j x) (G x)
  --> k2 : ∀ (G : Fin N → Pol N), ∑ x, (a x) ((a x) (Kk l x j (G x))) = (a j) ((a j) (G j)) + l • ∑ x, (a j) ((a j) ((sw j x) (G j))) - l • ∑ x, (a x) ((a x) ((sw j x) (G x)))
  have c1 (m f) : a m (a j (sw j m f)) = a j (a m (sw j m f)) := hc _ _ _
  have c2 (m f) : a m (a j (a j (sw j m f))) = a j (a j (a m (sw j m f))) := by rw [hc m j, hc m j]
  have c3 (m f) : a m (a j (a m (sw j m f))) = a j (a m (a m (sw j m f))) := hc _ _ _
  simp only [hb, map_add, sum_add_distrib, map_sum, k0, k1, k2, sD, Equiv.swap_apply_left, Equiv.swap_apply_right, c1, c2, c3]
  refine ⟨?_, ?_, ?_⟩ <;> module

/-- Polynomial vector fields that are covariant under permutations. -/
def Cov (N : ℕ) : Submodule ℝ (Fin N → Pol N) where
  carrier := {v | ∀ (σ : Equiv.Perm (Fin N)) i, rename σ (v i) = v (σ i)}
  add_mem' h k σ i := by simp [h σ i, k σ i]
  zero_mem' := by simp
  smul_mem' c v h σ i := by simp [h σ i]

def lift (a : Fin N → Module.End ℝ (Pol N)) (hs : ∀ (σ : Equiv.Perm (Fin N)) i f, rename σ (a i f) = a (σ i) (rename σ f)) :
    Module.End ℝ (Cov N) where
  toFun v := ⟨fun i => a i (v.1 i), fun σ i => by simp only [hs, v.2 σ i]⟩
  map_add' v w := Subtype.ext (funext fun i => map_add _ _ _)
  map_smul' c v := Subtype.ext (funext fun i => map_smul (a i) _ _)

def liftSum (a : Fin N → Module.End ℝ (Pol N)) (hs : ∀ (σ : Equiv.Perm (Fin N)) i f, rename σ (a i f) = a (σ i) (rename σ f))
    (n : ℕ) : Module.End ℝ (Cov N) := lift (fun _ => ∑ i, a i ^ n) fun σ _ f => by
  --> ⊢ (rename ⇑σ) ((∑ i, a i ^ n) f) = (∑ i, a i ^ n) ((rename ⇑σ) f)
  rw [LinearMap.sum_apply, LinearMap.sum_apply, map_sum, ← Equiv.sum_comp σ fun i => (a i ^ n) _]
  --> ⊢ ∑ x, (rename ⇑σ) ((a x ^ n) f) = ∑ i, (a (σ i) ^ n) ((rename ⇑σ) f)
  refine sum_congr rfl fun i _ => ?_
  --> i : Fin N;  x✝ : i ∈ univ  ⊢ (rename ⇑σ) ((a i ^ n) f) = (a (σ i) ^ n) ((rename ⇑σ) f)
  induction n with
  --> ⊢ (rename ⇑σ) ((a i ^ 0) f) = (a (σ i) ^ 0) ((rename ⇑σ) f)
  | zero => rfl
  --> ih : (rename ⇑σ) ((a i ^ n) f) = (a (σ i) ^ n) ((rename ⇑σ) f)
  --> ⊢ (rename ⇑σ) ((a i ^ (n + 1)) f) = (a (σ i) ^ (n + 1)) ((rename ⇑σ) f)
  | succ n ih => simp [pow_succ', hs, ih]

def XV : Module.End ℝ (Cov N) := lift Xk Xk_perm
def DV : Module.End ℝ (Cov N) := lift (Dk l) (Dk_perm l)
def PV : Module.End ℝ (Cov N) where
  toFun v := ⟨fun _ => ∑ j, v.1 j, fun σ _ => by simp only [map_sum, v.2 σ, Equiv.sum_comp σ v.1]⟩
  map_add' v w := Subtype.ext (funext fun i => sum_add_distrib)
  map_smul' c v := Subtype.ext (funext fun i => by simp [smul_sum])

lemma DVX (v : Cov N) : DV l (XV v) = XV (DV l v) + (1 - l) • v + l • PV v := by
  refine Subtype.ext (funext fun i => ?_)
  --> i : Fin N  ⊢ ↑((DV l) (XV v)) i = ↑(XV ((DV l) v) + (1 - l) • v + l • PV v) i
  have this (m) : sw i m (v.1 i) = v.1 m := by simpa [sw] using v.2 (Equiv.swap i m) i
  simp [DV, XV, PV, lift, DkX, Kk, this]; /-> ⊢ (Xk i) ((Dk l i) (↑v i)) + (↑v i + l • ∑ x, ↑v x - l • ↑v i) = (Xk i) ((Dk l i) (↑v i)) + (1 - l) • ↑v i + l • ∑ x, ↑v x -/ module

lemma PVP (v : Cov N) : PV (PV v) = (N : ℝ) • PV v :=
  Subtype.ext (funext fun i => by simp [PV, Nat.cast_smul_eq_nsmul])

lemma liftSum_P (a hs n) (v : Cov N) : liftSum a hs n (PV v) = PV (liftSum a hs n v) :=
  Subtype.ext (funext fun _ => map_sum (∑ i, a i ^ n) v.1 univ)

lemma liftSum_comm (a hs n) (hc : ∀ i j f, a i (a j f) = a j (a i f)) (v : Cov N) :
    liftSum a hs n (lift a hs v) = lift a hs (liftSum a hs n v) :=
  Subtype.ext (funext fun j => LinearMap.congr_fun
    (Commute.sum_left univ (fun i => a i ^ n) (a j) fun i _ => Commute.pow_left (LinearMap.ext (hc i j)) n) _)

lemma sums_D (v : Cov N) : liftSum Xk Xk_perm 1 (DV l v) = DV l (liftSum Xk Xk_perm 1 v) - v ∧
    liftSum Xk Xk_perm 2 (DV l v) = DV l (liftSum Xk Xk_perm 2 v) - (2 : ℝ) • XV v ∧
    liftSum Xk Xk_perm 3 (DV l v) = DV l (liftSum Xk Xk_perm 3 v) - (3 : ℝ) • XV (XV v) := by
  have k (j) := power_sums l Xk (-Dk l j) j Xk_perm Xk_comm (fun i f => by
    --> j i : Fin N;  f : Pol N  ⊢ (Xk i) ((-Dk l j) f) = (-Dk l j) ((Xk i) f) + Kk l i j f
    have : Kk l j i f = Kk l i j f := by
      by_cases h : i = j
      --> h : i = j
      · rw [h]
      --> h : ¬i = j
      · simp [Kk, h, Ne.symm h, sw_comm j i]
    simp [DkX, this]) (v.1 j)
  --> k : ∀ (j : Fin N), ∑ i, (Xk i) ((-Dk l j) (↑v j)) = (-Dk l j) (∑ i, (Xk i) (↑v j)) + ↑v j ∧ ∑ i, (Xk i) ((Xk i) ((-Dk l j) (↑v j))) = (-Dk l j) (∑ i, (Xk i) ((Xk i) (↑v j))) + 2 • (Xk j) (↑v j) ∧ ∑ i, (Xk i) ((Xk i) ((Xk i) ((-Dk l j) (↑v j)))) = (-Dk l j) (∑ i, (Xk i) ((Xk i) ((Xk i) (↑v j)))) + 3 • (Xk j) ((Xk j) (↑v j))
  simp only [LinearMap.neg_apply, map_neg, sum_neg_distrib, neg_eq_iff_eq_neg] at k
  --> k : ∀ (j : Fin N), ∑ x, (Xk x) ((Dk l j) (↑v j)) = -(-(Dk l j) (∑ i, (Xk i) (↑v j)) + ↑v j) ∧ ∑ x, (Xk x) ((Xk x) ((Dk l j) (↑v j))) = -(-(Dk l j) (∑ i, (Xk i) ((Xk i) (↑v j))) + 2 • (Xk j) (↑v j)) ∧ ∑ x, (Xk x) ((Xk x) ((Xk x) ((Dk l j) (↑v j)))) = -(-(Dk l j) … + 3 • (Xk j) ((Xk j) (↑v j)))
  refine ⟨?_, ?_, ?_⟩ <;> refine Subtype.ext (funext fun j => ?_) <;>
    simp [liftSum, lift, DV, XV, pow_succ, k j] <;> abel

lemma sums_X (v : Cov N) : liftSum (Dk l) (Dk_perm l) 2 (XV v) = XV (liftSum (Dk l) (Dk_perm l) 2 v) + (2 : ℝ) • DV l v ∧
    liftSum (Dk l) (Dk_perm l) 3 (XV v) = XV (liftSum (Dk l) (Dk_perm l) 3 v) + (3 : ℝ) • DV l (DV l v) := by
  have k (j) := power_sums l (Dk l) (Xk j) j (Dk_perm l) (Dk_comm l) (fun i => DkX l i j) (v.1 j)
  --> k : ∀ (j : Fin N), ∑ i, (Dk l i) ((Xk j) (↑v j)) = (Xk j) (∑ i, (Dk l i) (↑v j)) + ↑v j ∧ ∑ i, (Dk l i) ((Dk l i) ((Xk j) (↑v j))) = (Xk j) (∑ i, (Dk l i) ((Dk l i) (↑v j))) + 2 • (Dk l j) (↑v j) ∧ ∑ i, (Dk l i) ((Dk l i) ((Dk l i) ((Xk j) (↑v j)))) = (Xk j) (∑ i, (Dk l i) ((Dk l i) ((Dk l i) (↑v j)))) + 3 • (Dk l j) ((Dk l j) (↑v j))
  refine ⟨?_, ?_⟩ <;> refine Subtype.ext (funext fun j => ?_) <;> simp [liftSum, lift, DV, XV, pow_succ, k j]

lemma exists_C' {V : Type*} [AddCommGroup V] [Module ℝ V] (α : ℝ) (X D P : Module.End ℝ V) (T p : ℕ → Module.End ℝ V)
    (h0 : ∀ v, D (X v) = X (D v) + (1 - l) • v + l • P v) (h1 : ∀ n v, T n (P v) = P (T n v)) (h2 : ∀ n v, p n (P v) = P (p n v))
    (h3 : ∀ n v, T n (D v) = D (T n v)) (h4 : ∀ n v, p n (X v) = X (p n v))
    (h5 : ∀ v, T 2 (X v) = X (T 2 v) + (2 : ℝ) • D v ∧ T 3 (X v) = X (T 3 v) + (3 : ℝ) • D (D v))
    (h6 : ∀ v, p 2 (D v) = D (p 2 v) - (2 : ℝ) • X v ∧ p 3 (D v) = D (p 3 v) - (3 : ℝ) • X (X v)) :
    ∃ C : Module.End ℝ V, (∀ v, C (P v) = P (C v)) ∧ (∀ v, C (X v) = X (C v) - (2 : ℝ) • (D v - X (D (X v)) - α • X v)) ∧
      ∀ v, C (D v) = D (C v) - (2 : ℝ) • (D (X (D v)) + α • D v) := by
  refine ⟨(1 / 9 : ℝ) • (T 3 * p 3 - p 3 * T 3) + (α / 2) • (T 2 * p 2 - p 2 * T 2) - T 2 - l • P, ?_, ?_, ?_⟩ <;> intro v <;>
    simp only [LinearMap.add_apply, LinearMap.sub_apply, LinearMap.smul_apply, Module.End.mul_apply, map_add, map_sub,
      map_smul, h1, h2, h3, h4, h5, h6] <;> simp only [h0, map_add, map_smul] <;> module

lemma exists_C (N : ℕ) (α : ℝ) : ∃ C : Module.End ℝ (Cov N), (∀ v, C (PV v) = PV (C v)) ∧
    (∀ v, C (XV v) = XV (C v) - (2 : ℝ) • (DV l v - XV (DV l (XV v)) - α • XV v)) ∧
    ∀ v, C (DV l v) = DV l (C v) - (2 : ℝ) • (DV l (XV (DV l v)) + α • DV l v) :=
  exists_C' l α XV (DV l) PV (liftSum (Dk l) (Dk_perm l)) (liftSum Xk Xk_perm) (DVX l) (liftSum_P _ _) (liftSum_P _ _)
    (fun n => liftSum_comm _ _ n (Dk_comm l)) (fun n => liftSum_comm _ _ n Xk_comm) (sums_X l) fun v => (sums_D l v).2

lemma PXPV (v : Cov N) : PV (XV (PV v)) = liftSum Xk Xk_perm 1 (PV v) :=
  Subtype.ext (funext fun i => by simp [PV, XV, liftSum, lift, -map_sum])

lemma DV_scalar {v : Cov N} (h : ∀ i j, v.1 i = v.1 j) (i) : (DV l v).1 i = pderiv i (v.1 i) := by
  have this (j) : dd i j (v.1 i) = 0 := dd_sym ((v.2 _ i).trans (h _ _))
  simp [DV, lift, Dk_apply, this]

def oneV : Cov N := ⟨fun _ => 1, fun _ _ => map_one _⟩
def evV : Cov N →ₗ[ℝ] ℝ where
  toFun v := (∑ i, eval (fun _ => 1) (v.1 i)) / N
  map_add' v w := by simp [sum_add_distrib, add_div]
  map_smul' c v := by simp [← mul_sum, mul_div_assoc]

lemma DV_eval (v : Cov N) {x : Fin N → ℝ} (hx : Function.Injective x) (i) :
    eval x ((DV l v).1 i) = eval x (pderiv i (v.1 i)) + l * ∑ j, (eval x (v.1 i) - eval x (v.1 j)) / (x i - x j) := by
  have this (j) : eval x (dd i j (v.1 i)) = (eval x (v.1 i) - eval x (v.1 j)) / (x i - x j) := by
    by_cases h : i = j
    --> h : i = j
    · simp [h, dd_self]
    --> h : ¬i = j
    rw [eq_div_iff (sub_ne_zero.2 (hx.ne h)), mul_comm]
    --> ⊢ (x i - x j) * (eval x) ((dd i j) (↑v i)) = (eval x) (↑v i) - (eval x) (↑v j)
    simpa [sw, v.2 (Equiv.swap i j) i] using congrArg (eval x) (dd_spec i j (v.1 i))
  simp [DV, lift, Dk_apply, this]

end Cal
end

/-! ## Integrals of polynomials against the Jacobi weight -/
noncomputable section
namespace Cal
open Finset MeasureTheory Filter Topology
open scoped ContDiff RealInnerProductSpace
variable {N : ℕ}

section closure
variable (U : Set (Pt N))
def Bd (F : ℕ → Pt N → ℝ) : Prop := ∃ M, ∀ k, ∀ x ∈ U, |F k x| ≤ M
structure Conv (F : ℕ → Pt N → ℝ) (f : Pt N → ℝ) : Prop where
  tf : ∀ k, TF (F k)
  off : ∀ k, ∀ x ∉ U, F k x = 0
  bd : Bd U F
  ev : ∀ x ∈ U, ∀ᶠ k in atTop, F k x = f x
def HI (f : Pt N → ℝ) (a : ℝ) : Prop := IntegrableOn f U ∧ ∫ x in U, f x = a
variable {U} {F G : ℕ → Pt N → ℝ} {f g : Pt N → ℝ} {a b : ℝ}

lemma Bd.const (c : ℝ) : Bd U fun _ _ => c := ⟨_, fun _ _ _ => le_rfl⟩
lemma Bd.add : Bd U F → Bd U G → Bd U fun k x => F k x + G k x :=
  fun ⟨a, h⟩ ⟨b, e⟩ => ⟨a + b, fun k x hx => (abs_add_le _ _).trans (add_le_add (h k x hx) (e k x hx))⟩
lemma Bd.mul : Bd U F → Bd U G → Bd U fun k x => F k x * G k x :=
  fun ⟨a, h⟩ ⟨b, e⟩ => ⟨a * b, fun k x hx => norm_mul_le_of_le (α := ℝ) (h k x hx) (e k x hx)⟩
lemma Bd.sum {ι : Type*} [Fintype ι] {F : ι → ℕ → Pt N → ℝ} (h : ∀ i, Bd U (F i)) : Bd U fun k x => ∑ i, F i k x := by
  choose M h using h
  --> M : ι → ℝ;  h : ∀ (i : ι) (k : ℕ), ∀ x ∈ U, |F i k x| ≤ M i
  exact ⟨∑ i, M i, fun k x hx => (abs_sum_le_sum_abs _ _).trans (sum_le_sum fun i _ => h i k x hx)⟩
lemma Bd.congr (h : Bd U F) (e : ∀ k, ∀ x ∈ U, F k x = G k x) : Bd U G := h.imp fun _ h k x hx => e k x hx ▸ h k x hx
lemma Bd.cont (hU : Bornology.IsBounded U) (h : Continuous f) : Bd U fun _ => f :=
  (hU.isCompact_closure.exists_bound_of_continuousOn h.continuousOn).imp fun _ h _ x hx => h x (subset_closure hx)

namespace Conv
lemma add (h : Conv U F f) (e : Conv U G g) : Conv U (fun k x => F k x + G k x) fun x => f x + g x :=
  ⟨fun k => (h.tf k).add (e.tf k), fun k x hx => by simp [h.off k x hx, e.off k x hx], h.bd.add e.bd,
    fun x hx => EventuallyEq.add (h.ev x hx) (e.ev x hx)⟩
lemma mul (h : Conv U F f) (e : Conv U G g) : Conv U (fun k x => F k x * G k x) fun x => f x * g x :=
  ⟨fun k => (h.tf k).mul' (e.tf k), fun k x hx => by simp [h.off k x hx], h.bd.mul e.bd,
    fun x hx => EventuallyEq.mul (h.ev x hx) (e.ev x hx)⟩
lemma sq (h : Conv U F f) : Conv U (fun k x => F k x ^ 2) fun x => f x ^ 2 := by simpa only [pow_two] using h.mul h
lemma smul (h : Conv U F f) (c : ContDiff ℝ ∞ g) (b : Bd U fun _ => g) : Conv U (fun k x => g x * F k x) fun x => g x * f x :=
  ⟨fun k => (h.tf k).lmul fun _ _ => c.contDiffAt, fun k x hx => by simp [h.off k x hx], b.mul h.bd,
    fun x hx => (h.ev x hx).mono fun _ e => congrArg _ e⟩
lemma cmul (h : Conv U F f) (c : ℝ) : Conv U (fun k x => c * F k x) fun x => c * f x := h.smul contDiff_const (.const c)
lemma sub (h : Conv U F f) (e : Conv U G g) : Conv U (fun k x => F k x - G k x) fun x => f x - g x := by
  simpa [sub_eq_add_neg] using h.add (e.cmul (-1))
lemma sum {F : Fin N → ℕ → Pt N → ℝ} {f : Fin N → Pt N → ℝ} (h : ∀ i, Conv U (F i) (f i)) :
    Conv U (fun k x => ∑ i, F i k x) fun x => ∑ i, f i x :=
  ⟨fun k => .sum fun i => (h i).tf k, fun k x hx => sum_eq_zero fun i _ => (h i).off k x hx, .sum fun i => (h i).bd,
    fun x hx => (eventually_all.2 fun i => (h i).ev x hx).mono fun _ e => sum_congr rfl fun i _ => e i⟩
lemma int (h : Conv U F f) (o : IsOpen U) (b : Bornology.IsBounded U) : IntegrableOn f U := by
  obtain ⟨M, hM⟩ := h.bd
  --> M : ℝ;  hM : ∀ (k : ℕ), ∀ x ∈ U, |F k x| ≤ M
  exact (integrableOn_const (C := M) b.measure_lt_top.ne).mono' (aestronglyMeasurable_of_tendsto_ae atTop
    (fun k => (h.tf k).cd.continuous.aestronglyMeasurable)
    (ae_restrict_of_forall_mem o.measurableSet fun x hx => tendsto_nhds_of_eventually_eq (h.ev x hx)))
    (ae_restrict_of_forall_mem o.measurableSet fun x hx => (h.ev x hx).exists.elim fun k e => e ▸ hM k x hx)
lemma lim (h : Conv U F f) (o : IsOpen U) (b : Bornology.IsBounded U) (hi : HI U g a) (e : ∀ x ∈ U, f x = g x) :
    Tendsto (fun k => ∫ x, F k x) atTop (𝓝 a) := by
  obtain ⟨M, hM⟩ := h.bd
  --> M : ℝ;  hM : ∀ (k : ℕ), ∀ x ∈ U, |F k x| ≤ M
  exact hi.2 ▸ tendsto_of_eventually o h.tf h.off (integrableOn_const (C := M) b.measure_lt_top.ne) hM fun x hx => e x hx ▸ h.ev x hx
end Conv

lemma HI.add (h : HI U f a) (k : HI U g b) : HI U (fun x => f x + g x) (a + b) := ⟨h.1.add k.1, by rw [integral_add h.1 k.1, h.2, k.2]⟩
lemma HI.sub (h : HI U f a) (k : HI U g b) : HI U (fun x => f x - g x) (a - b) := ⟨h.1.sub k.1, by rw [integral_sub h.1 k.1, h.2, k.2]⟩
lemma HI.cmul (h : HI U f a) (c : ℝ) : HI U (fun x => c * f x) (c * a) := ⟨h.1.const_mul c, by rw [integral_const_mul, h.2]⟩
lemma HI.le (h : HI U f a) (k : HI U g b) (o : IsOpen U) (e : ∀ x ∈ U, f x ≤ g x) : a ≤ b :=
  h.2 ▸ k.2 ▸ setIntegral_mono_on h.1 k.1 o.measurableSet e
lemma HI.eq (h : HI U f a) (k : HI U g b) (o : IsOpen U) (e : ∀ x ∈ U, f x = g x) : a = b :=
  h.2 ▸ k.2 ▸ setIntegral_congr_fun o.measurableSet e
end closure

/-- The parameters of the weight `Δ ^ l * ∏ (1 - (x / L) ^ 2) ^ (α / 2)`. -/
structure Par (N : ℕ) where
  (l α L : ℝ)
  hN : 0 < N
  hl : 1 < l
  hα : l + 3 < α
  hL : 0 < L

namespace Par
open MvPolynomial
variable (p : Par N)

abbrev Face (N : ℕ) := (Fin N × Fin N) ⊕ Dir N
def face : Face N → Pt N → ℝ := Sum.elim wall fun a x => 1 + (if a.2 then 1 else -1) / p.L * x a.1
def face' : Face N → Fin N → ℝ := Sum.elim wall' fun a i => 0 + (if a.2 then 1 else -1) / p.L * if a.1 = i then 1 else 0
lemma face_cd : ∀ m, ContDiff ℝ ∞ (p.face m) := Sum.forall.2 ⟨wall_cd, fun a => by simp only [face, Sum.elim_inr]; /-> ⊢ ContDiff ℝ ∞ fun x => 1 + (if a.2 = true then 1 else -1) / p.L * x a.1 -/ fun_prop⟩
lemma face_hp : ∀ m i x, HP i x (p.face m) (p.face' m i) :=
  Sum.forall.2 ⟨wall_hp, fun a i x => (HP.const i x 1).add ((HP.coord i x a.1).cmul _)⟩
def U : Set (Pt N) := {x | ∀ m, 0 < p.face m x}
lemma o : IsOpen p.U := open_pos p.face_cd
lemma ch {x} (hx : x ∈ p.U) : x ∈ Ch N := mem_Ch.2 fun m => hx (.inl m)
def xi (x : Pt N) (i : Fin N) : ℝ := x i / p.L
lemma face_inr (x i) : p.face (.inr (i, true)) x = 1 + p.xi x i ∧ p.face (.inr (i, false)) x = 1 - p.xi x i := by
  constructor <;> simp [face, xi] <;> ring
lemma box {x} (hx : x ∈ p.U) (i) : 0 < 1 + p.xi x i ∧ 0 < 1 - p.xi x i :=
  ⟨(p.face_inr x i).1 ▸ hx _, (p.face_inr x i).2 ▸ hx _⟩
lemma ypos {x} (hx : x ∈ p.U) (i) : 0 < 1 - p.xi x i ^ 2 := by nlinarith [p.box hx i]
lemma b : Bornology.IsBounded p.U := isBounded_iff_forall_norm_le.2 ⟨p.L, fun x hx => (pi_norm_le_iff_of_nonneg p.hL.le).2 fun i => by
  --> ⊢ ‖x i‖ ≤ p.L
  have := p.ypos hx i
  --> this : 0 < 1 - p.xi x i ^ 2
  rw [xi, sub_pos, sq_lt_one_iff_abs_lt_one, abs_div, abs_of_pos p.hL, div_lt_one p.hL] at this; /-> this : |x i| < p.L -/ exact this.le⟩
def η := (exists_cut p.face_cd p.face_hp).choose
lemma cut : Cut p.U (fun x => ∑ m, (p.face m x)⁻¹ ^ 2) p.η := (exists_cut p.face_cd p.face_hp).choose_spec

structure Nice (f : Pt N → ℝ) : Prop where
  val : Conv p.U (fun k x => p.η k x * f x) f
  der : ∀ i, Conv p.U (fun k => pd i fun x => p.η k x * f x) (pd i f)
  om : ∀ i, Conv p.U (fun k x => om i x * (p.η k x * f x)) fun x => om i x * f x

lemma Nice.ad {p : Par N} {f} (h : p.Nice f) (l i) : Conv p.U (fun k => Ad l i fun x => p.η k x * f x) (Ad l i f) :=
  (h.der i).sub ((h.om i).cmul l)

def pw (e : Face N → ℝ) (x : Pt N) : ℝ := Real.exp (∑ m, e m * Real.log (p.face m x))
lemma pw_cd (e) {x} (hx : x ∈ p.U) : ContDiffAt ℝ ∞ (p.pw e) x :=
  (ContDiffAt.sum fun m _ => contDiffAt_const.mul ((p.face_cd m).contDiffAt.log (hx m).ne')).exp
lemma pw_hp (e) {x} (hx : x ∈ p.U) (i) : HP i x (p.pw e) (p.pw e x * ∑ m, e m * ((p.face m x)⁻¹ * p.face' m i)) :=
  (HP.sum univ fun m => ((p.face_hp m i x).comp (Real.hasDerivAt_log (hx m).ne')).cmul (e m)).comp (Real.hasDerivAt_exp _)
lemma pw_bd {e} (h : ∀ m, 0 ≤ e m) : Bd p.U fun _ => p.pw e := by
  have := fun m => (p.face_cd m).continuous
  --> this : ∀ (m : Face N), Continuous (p.face m)
  refine (Bd.cont p.b (f := fun x => Real.exp (∑ m, e m * p.face m x)) (by fun_prop)).imp fun M k n x hx => le_trans ?_ (k n x hx)
  --> M : ℝ;  k : ∀ (k : ℕ), ∀ x ∈ p.U, |(fun x x_1 => Real.exp (∑ m, e m * p.face m x_1)) k x| ≤ M;  n : ℕ
  --> x : Pt N;  hx : x ∈ p.U
  --> ⊢ |(fun x => p.pw e) n x| ≤ |(fun x x_1 => Real.exp (∑ m, e m * p.face m x_1)) n x|
  simp only [pw, Real.abs_exp]; gcongr with m; /-> m : Face N;  a✝ : m ∈ univ  ⊢ 0 ≤ e m -/ exacts [h m, Real.log_le_self (hx m).le]

lemma nice {e} (h : ∀ m, 1 ≤ e m) {g} (hg : ContDiff ℝ ∞ g) : p.Nice fun x => p.pw e x * g x := by
  have c := p.cut
  --> c : Cut p.U (fun x => ∑ m, (p.face m x)⁻¹ ^ 2) p.η
  have b0 := p.pw_bd fun m => zero_le_one.trans (h m)
  --> b0 : Bd p.U fun x => p.pw e
  have b1 (m) : Bd p.U fun _ x => p.pw e x * (p.face m x)⁻¹ :=
    (p.pw_bd (e := fun n => e n - if n = m then 1 else 0) fun n => by have := h n; grind).congr fun _ x hx => by
      --> m : Face N;  x : Pt N;  hx : x ∈ p.U
      --> ⊢ p.pw (fun n => e n - if n = m then 1 else 0) x = p.pw e x * (p.face m x)⁻¹
      simp only [pw, sub_mul, sum_sub_distrib, Real.exp_sub, ite_mul, one_mul, zero_mul, sum_ite_eq', mem_univ, if_true,
        Real.exp_log (hx m), div_eq_mul_inv]
  --> b1 : ∀ (m : Face N), Bd p.U fun x x_1 => p.pw e x_1 * (p.face m x_1)⁻¹
  have bg := Bd.cont p.b hg.continuous
  --> bg : Bd p.U fun x => g
  have be : Bd p.U p.η := ⟨1, fun k x _ => (sq_le_one_iff_abs_le_one _).1 (c.le k x)⟩
  have su (k) : tsupport (fun x => p.η k x * (p.pw e x * g x)) ⊆ p.U := tsupport_mul_subset_left.trans (c.sub k)
  have tf (k) : TF fun x => p.η k x * (p.pw e x * g x) := ⟨cd_mul (c.cd k) fun x hx => (p.pw_cd e (c.sub k hx)).mul hg.contDiffAt,
    Metric.isCompact_of_isClosed_isBounded (isClosed_tsupport _) (p.b.subset (su k)), fun x hx => p.ch (su k hx)⟩
  have z (k x) (hx : x ∉ p.U) : p.η k x = 0 := image_eq_zero_of_notMem_tsupport fun h => hx (c.sub k h)
  refine ⟨⟨tf, fun k x hx => by simp [z k x hx], be.mul (b0.mul bg), fun x hx => (c.one x hx).mono fun k hk => by simp [hk]⟩,
    fun i => ?_, fun i => ⟨fun k => (tf k).lmul (om_cd i), fun k x hx => by simp [z k x hx], ?_,
      fun x hx => (c.one x hx).mono fun k hk => by simp [hk]⟩⟩
  --> i : Fin N
  --> ⊢ Conv p.U (fun k => pd i fun x => p.η k x * (p.pw e x * g x)) (pd i fun x => p.pw e x * g x)
  · have hp {x} (hx : x ∈ p.U) := (p.pw_hp e hx i).mul (.cd hg i x)
    --> hp : ∀ {x : Pt N}, x ∈ p.U → HP i x (fun x => p.pw e x * g x) ((p.pw e x * ∑ m, e m * ((p.face m x)⁻¹ * p.face' m i)) * g x + p.pw e x * pd i g x)
    have hp' (k) {x} (hx : x ∈ p.U) := ((HP.cd (c.cd k) i x).mul (hp hx)).2
    --> hp' : ∀ (k : ℕ) {x : Pt N}, x ∈ p.U → pd i (fun x => p.η k x * (p.pw e x * g x)) x = pd i (p.η k) x * (p.pw e x * g x) + p.η k x * ((p.pw e x * ∑ m, e m * ((p.face m x)⁻¹ * p.face' m i)) * g x + p.pw e x * pd i g x)
    refine ⟨fun k => (tf k).pd i, fun k x hx => pd_zero (fun h => hx (su k h)) i, ?_,
      fun x hx => (c.one x hx).mono fun k hk => by simp only [hp' k hx, (hp hx).2, hk, c.flat hk]; /-> x : Pt N;  hx : x ∈ p.U;  k : ℕ;  hk : p.η k x = 1  ⊢ 0 * (p.pw e x * g x) + 1 * ((p.pw e x * ∑ m, e m * ((p.face m x)⁻¹ * p.face' m i)) * g x + p.pw e x * pd i g x) = (p.pw e x * ∑ m, e m * ((p.face m x)⁻¹ * p.face' m i)) * g x + p.pw e x * pd i g x -/ ring⟩
    --> ⊢ Bd p.U fun k => pd i fun x => p.η k x * (p.pw e x * g x)
    obtain ⟨C, -, hC⟩ := c.der i
    --> C : ℝ;  hC : ∀ (k : ℕ), ∀ x ∈ p.U, pd i (p.η k) x ^ 2 ≤ C * ∑ m, (p.face m x)⁻¹ ^ 2
    obtain ⟨M, hM⟩ := (Bd.const C).mul (.sum fun m => (b1 m).mul (b1 m))
    --> M : ℝ
    --> hM : ∀ (k : ℕ), ∀ x ∈ p.U, |(fun k x => C * ∑ i, p.pw e x * (p.face i x)⁻¹ * (p.pw e x * (p.face i x)⁻¹)) k x| ≤ M
    have b2 : Bd p.U fun k x => pd i (p.η k) x * p.pw e x := ⟨√M, fun k x hx => Real.abs_le_sqrt <|
      le_trans (by simp only [← sq, mul_pow, ← mul_sum]; nlinarith [hC k x hx, sq_nonneg (p.pw e x)]) (le_of_abs_le (hM k x hx))⟩
    refine ((b2.mul bg).add (be.mul (((Bd.sum fun m => (b1 m).mul (.const (e m * p.face' m i))).mul bg).add
      (b0.mul (.cont p.b (cd_pd hg i).continuous))))).congr fun k x hx => ?_
    --> k : ℕ;  x : Pt N;  hx : x ∈ p.U
    --> ⊢ pd i (p.η k) x * p.pw e x * g x + p.η k x * ((∑ i_1, p.pw e x * (p.face i_1 x)⁻¹ * (e i_1 * p.face' i_1 i)) * g x + p.pw e x * pd i g x) = pd i (fun x => p.η k x * (p.pw e x * g x)) x
    simp only [hp' k hx, mul_assoc, ← mul_sum, mul_left_comm (p.face _ x)⁻¹]
  --> i : Fin N  ⊢ Bd p.U fun k x => om i x * (p.η k x * (p.pw e x * g x))
  · refine ((Bd.sum fun m => (b1 (.inl m)).mul (.const (wall' m i))).mul (be.mul bg)).congr fun k x _ => ?_
    --> k : ℕ;  x : Pt N;  x✝ : x ∈ p.U
    --> ⊢ (∑ i_1, p.pw e x * (p.face (Sum.inl i_1) x)⁻¹ * wall' i_1 i) * (p.η k x * g x) = …
    simp only [mul_assoc, ← mul_sum, face, Sum.elim_inl, om_eq]; /-> ⊢ p.pw e x * (om i x * (p.η k x * g x)) = om i x * (p.η k x * (p.pw e x * g x)) -/ ring

def ep (P : Pol N) (x : Pt N) : ℝ := eval (p.xi x) P
lemma ep_facts (P : Pol N) : ContDiff ℝ ∞ (p.ep P) ∧ ∀ i x, HP i x (p.ep P) (p.ep (pderiv i P) x / p.L) := by
  unfold ep
  --> ⊢ (ContDiff ℝ ∞ fun x => (eval (p.xi x)) P) ∧ ∀ (i : Fin N) (x : Pt N), HP i x (fun x => (eval (p.xi x)) P) ((eval (p.xi x)) ((pderiv i) P) / p.L)
  induction P using MvPolynomial.induction_on with
  --> a : ℝ
  --> ⊢ (ContDiff ℝ ∞ fun x => (eval (p.xi x)) (C a)) ∧ ∀ (i : Fin N) (x : Pt N), HP i x (fun x => (eval (p.xi x)) (C a)) ((eval (p.xi x)) ((pderiv i) (C a)) / p.L)
  | C a => exact ⟨by simpa using contDiff_const, fun i x => by simpa using HP.const i x a⟩
  --> P Q : MvPolynomial (Fin N) ℝ
  --> h : (ContDiff ℝ ∞ fun x => (eval (p.xi x)) P) ∧ ∀ (i : Fin N) (x : Pt N), HP i x (fun x => (eval (p.xi x)) P) ((eval (p.xi x)) ((pderiv i) P) / p.L)
  --> k : (ContDiff ℝ ∞ fun x => (eval (p.xi x)) Q) ∧ ∀ (i : Fin N) (x : Pt N), HP i x (fun x => (eval (p.xi x)) Q) ((eval (p.xi x)) ((pderiv i) Q) / p.L)
  --> ⊢ (ContDiff ℝ ∞ fun x => (eval (p.xi x)) (P + Q)) ∧ ∀ (i : Fin N) (x : Pt N), HP i x (fun x => (eval (p.xi x)) (P + Q)) ((eval (p.xi x)) ((pderiv i) (P + Q)) / p.L)
  | add P Q h k => exact ⟨by simpa using h.1.add k.1, fun i x => by simpa [add_div] using (h.2 i x).add (k.2 i x)⟩
  | mul_X P j h =>
    --> P : MvPolynomial (Fin N) ℝ;  j : Fin N
    --> h : (ContDiff ℝ ∞ fun x => (eval (p.xi x)) P) ∧ ∀ (i : Fin N) (x : Pt N), HP i x (fun x => (eval (p.xi x)) P) ((eval (p.xi x)) ((pderiv i) P) / p.L)
    --> ⊢ (ContDiff ℝ ∞ fun x => (eval (p.xi x)) (P * X j)) ∧ ∀ (i : Fin N) (x : Pt N), HP i x (fun x => (eval (p.xi x)) (P * X j)) ((eval (p.xi x)) ((pderiv i) (P * X j)) / p.L)
    simp only [map_mul, eval_X, xi, div_eq_inv_mul _ p.L]
    --> ⊢ (ContDiff ℝ ∞ fun x => (eval (p.xi x)) P * (p.L⁻¹ * x j)) ∧ ∀ (i : Fin N) (x : Pt N), HP i x (fun x => (eval (p.xi x)) P * (p.L⁻¹ * x j)) (p.L⁻¹ * …)
    refine ⟨h.1.mul (by fun_prop), fun i x => ((h.2 i x).mul ((HP.coord i x j).cmul p.L⁻¹)).eq ?_⟩
    --> i : Fin N;  x : Pt N
    --> ⊢ (eval (p.xi x)) ((pderiv i) P) / p.L * (p.L⁻¹ * x j) + (eval (p.xi x)) P * (p.L⁻¹ * if j = i then 1 else 0) = p.L⁻¹ * …
    by_cases k : j = i <;> simp [k, xi] <;> ring

def w (i : Fin N) := p.pw (Sum.elim (fun _ => p.l) fun a => p.α / 2 - if a.1 = i then 1 else 0)
lemma w_eq {x} (hx : x ∈ p.U) : ∃ c, ∀ i, p.w i x = c / (1 - p.xi x i ^ 2) := by
  refine ⟨p.pw (Sum.elim (fun _ => p.l) fun _ => p.α / 2) x, fun i => ?_⟩
  --> i : Fin N  ⊢ p.w i x = p.pw (Sum.elim (fun x => p.l) fun x => p.α / 2) x / (1 - p.xi x i ^ 2)
  simp only [w, pw, Fintype.sum_sum_type, Sum.elim_inl, Sum.elim_inr, sub_mul, sum_sub_distrib, ← add_sub_assoc, Real.exp_sub]
  --> ⊢ Real.exp (∑ a₁, p.l * Real.log (p.face (Sum.inl a₁) x) + ∑ x_1, p.α / 2 * Real.log (p.face (Sum.inr x_1) x)) / Real.exp (∑ x_1, (if x_1.1 = i then 1 else 0) * Real.log (p.face (Sum.inr x_1) x)) = Real.exp (∑ a₁, p.l * Real.log (p.face (Sum.inl a₁) x) + ∑ a₂, p.α / 2 * Real.log (p.face (Sum.inr a₂) x)) / (1 - p.xi x i ^ 2)
  congr 1
  --> ⊢ Real.exp (∑ x_1, (if x_1.1 = i then 1 else 0) * Real.log (p.face (Sum.inr x_1) x)) = 1 - p.xi x i ^ 2
  simp [Fintype.sum_prod_type, sum_add_distrib, p.face_inr, Real.exp_add, Real.exp_log, p.box hx i]; /-> ⊢ (1 + p.xi x i) * (1 - p.xi x i) = 1 - p.xi x i ^ 2 -/ ring

def T (v : Cov N) (i : Fin N) (x : Pt N) : ℝ := p.w i x * p.ep (v.1 i) x
lemma T_nice (v i) : p.Nice (p.T v i) :=
  p.nice (Sum.forall.2 ⟨fun _ => p.hl.le, fun a => by have := p.hl; have := p.hα; simp only [Sum.elim_inr]; grind⟩) (p.ep_facts _).1
lemma om_xi (i) (x : Pt N) : om i x = om i (p.xi x) / p.L := by
  simp only [om, xi, sum_div, ← sub_div, inv_div]; /-> ⊢ ∑ j, (x i - x j)⁻¹ = ∑ i_1, p.L / (x i - x i_1) / p.L -/ exact sum_congr rfl fun _ _ => by field_simp [p.hL.ne']
lemma T_pd (v i) {x} (hx : x ∈ p.U) : pd i (p.T v i) x = p.w i x / p.L * (p.ep (pderiv i (v.1 i)) x +
    p.ep (v.1 i) x * (p.l * om i (p.xi x) - (p.α - 2) * p.xi x i / (1 - p.xi x i ^ 2))) := by
  have : HP i x (p.w i) (p.w i x * (p.l * om i x - (p.α - 2) * p.xi x i / (1 - p.xi x i ^ 2) / p.L)) := by
    refine (p.pw_hp _ hx i).eq (congrArg _ ?_)
    --> ⊢ ∑ m, Sum.elim (fun x => p.l) (fun a => p.α / 2 - if a.1 = i then 1 else 0) m * ((p.face m x)⁻¹ * p.face' m i) = p.l * om i x - …
    rw [Fintype.sum_sum_type, sub_eq_add_neg]; congr 1
    --> ⊢ ∑ a₁, Sum.elim (fun x => p.l) … (Sum.inl a₁) * ((p.face (Sum.inl a₁) x)⁻¹ * p.face' (Sum.inl a₁) i) = p.l * om i x
    · simp only [face, face', Sum.elim_inl, ← mul_sum, om_eq]
    --> ⊢ ∑ a₂, Sum.elim (fun x => p.l) … (Sum.inr a₂) * ((p.face (Sum.inr a₂) x)⁻¹ * p.face' (Sum.inr a₂) i) = -(… / p.L)
    · rw [Fintype.sum_prod_type, Fintype.sum_eq_single i fun j h => by simp [face', h]]
      --> ⊢ ∑ y, Sum.elim (fun x => p.l) … (Sum.inr (i, y)) * ((p.face (Sum.inr (i, y)) x)⁻¹ * p.face' (Sum.inr (i, y)) i) = …
      simp [p.face_inr, face']
      --> ⊢ (p.α / 2 - 1) * ((1 + p.xi x i)⁻¹ * p.L⁻¹) + (p.α / 2 - 1) * ((1 - p.xi x i)⁻¹ * (-1 / p.L)) = …
      field_simp [(p.box hx i).1.ne', (p.box hx i).2.ne', (p.ypos hx i).ne']; /-> ⊢ (p.α - 2) * (1 - p.xi x i + -(1 + p.xi x i)) * (1 - p.xi x i ^ 2) / p.L = -(2 * (p.α - 2) * p.xi x i * (1 + p.xi x i) * (1 - p.xi x i) / p.L) -/ ring
  refine (this.mul ((p.ep_facts _).2 i x)).2.trans ?_
  --> ⊢ p.w i x * (p.l * om i x - … / p.L) * p.ep (↑v i) x + p.w i x * (p.ep ((pderiv i) (↑v i)) x / p.L) = p.w i x / p.L * (p.ep ((pderiv i) (↑v i)) x + p.ep (↑v i) x * (p.l * om i (p.xi x) - (p.α - 2) * p.xi x i / (1 - p.xi x i ^ 2)))
  rw [p.om_xi]; /-> ⊢ p.w i x * (p.l * (om i (p.xi x) / p.L) - …) * p.ep (↑v i) x + … = … -/ ring

def YV : Module.End ℝ (Cov N) := 1 - XV * XV
lemma YV_apply (v : Cov N) : YV v = v - XV (XV v) := rfl
section
variable (v u : Cov N) (i : Fin N) (x : Pt N) (c : ℝ)
lemma ep_X : p.ep ((XV v).1 i) x = p.xi x i * p.ep (v.1 i) x := by simp [ep, XV, lift, Xk]
lemma ep_add : p.ep ((v + u).1 i) x = p.ep (v.1 i) x + p.ep (u.1 i) x := by simp [ep]
lemma ep_sub : p.ep ((v - u).1 i) x = p.ep (v.1 i) x - p.ep (u.1 i) x := by simp [ep]
lemma ep_smul : p.ep ((c • v).1 i) x = c * p.ep (v.1 i) x := by simp [ep]
lemma ep_P : p.ep ((PV v).1 i) x = ∑ j, p.ep (v.1 j) x := by simp [ep, PV]
lemma ep_Y : p.ep ((YV v).1 i) x = (1 - p.xi x i ^ 2) * p.ep (v.1 i) x := by simp only [YV_apply, ep_sub, ep_X]; /-> ⊢ p.ep (↑v i) x - p.xi x i * (p.xi x i * p.ep (↑v i) x) = (1 - p.xi x i ^ 2) * p.ep (↑v i) x -/ ring
lemma ep_dY : p.ep (pderiv i ((YV v).1 i)) x = (1 - p.xi x i ^ 2) * p.ep (pderiv i (v.1 i)) x - 2 * p.xi x i * p.ep (v.1 i) x := by
  simp [ep, YV_apply, XV, lift, Xk]; /-> ⊢ (eval (p.xi x)) ((pderiv i) (↑v i)) - (p.xi x i * (p.xi x i * (eval (p.xi x)) ((pderiv i) (↑v i)) + (eval (p.xi x)) (↑v i)) + p.xi x i * (eval (p.xi x)) (↑v i)) = (1 - p.xi x i ^ 2) * (eval (p.xi x)) ((pderiv i) (↑v i)) - 2 * p.xi x i * (eval (p.xi x)) (↑v i) -/ ring
end
lemma xi_inj {x} (hx : x ∈ p.U) : Function.Injective (p.xi x) :=
  fun _ _ h => StrictMono.injective (p.ch hx) ((div_left_inj' p.hL.ne').1 h)
lemma ep_D (v : Cov N) (i) {x} (hx : x ∈ p.U) : p.ep ((DV p.l v).1 i) x =
    p.ep (pderiv i (v.1 i)) x + p.l * ∑ j, (p.ep (v.1 i) x - p.ep (v.1 j) x) / (p.xi x i - p.xi x j) := DV_eval p.l v (p.xi_inj hx) i

lemma exists_K : ∃ K : LinearMap.BilinForm ℝ (Cov N), ∀ v u, HI p.U (fun x => ∑ i, p.T v i x * p.T u i x) (K v u) := by
  have (v u : Cov N) : ∃ a, HI p.U (fun x => ∑ i, p.T v i x * p.T u i x) a :=
    ⟨_, (Conv.sum fun i => (p.T_nice v i).val.mul (p.T_nice u i).val).int p.o p.b, rfl⟩
  choose K h using this
  --> K : ↥(Cov N) → ↥(Cov N) → ℝ
  --> h : ∀ (v u : ↥(Cov N)), HI p.U (fun x => ∑ i, p.T v i x * p.T u i x) (K v u)
  refine ⟨LinearMap.mk₂ ℝ K (fun _ _ _ => (h _ _).eq ((h _ _).add (h _ _)) p.o ?_) (fun _ _ _ => (h _ _).eq ((h _ _).cmul _) p.o ?_)
    (fun _ _ _ => (h _ _).eq ((h _ _).add (h _ _)) p.o ?_) (fun _ _ _ => (h _ _).eq ((h _ _).cmul _) p.o ?_), h⟩ <;>
  · intro x _; simp only [T, ep_add, ep_smul, mul_sum, ← sum_add_distrib]; exact sum_congr rfl fun _ _ => by ring
def K := p.exists_K.choose
lemma hK : ∀ v u, HI p.U (fun x => ∑ i, p.T v i x * p.T u i x) (p.K v u) := p.exists_K.choose_spec
def K' (v u : Cov N) : ℝ := ∫ x in p.U, (∑ i, p.T v i x) * ∑ i, p.T u i x
lemma hK' (v u) : HI p.U (fun x => (∑ i, p.T v i x) * ∑ i, p.T u i x) (p.K' v u) :=
  ⟨((Conv.sum fun i => (p.T_nice v i).val).mul (.sum fun i => (p.T_nice u i).val)).int p.o p.b, rfl⟩

lemma K_symm (v u) : p.K v u = p.K u v := (p.hK _ _).eq (p.hK _ _) p.o fun _ _ => by simp only [mul_comm]
lemma K'_symm (v u) : p.K' v u = p.K' u v := by simp only [K', mul_comm]
lemma K_nonneg (v) : 0 ≤ p.K v v := (p.hK v v).2 ▸ integral_nonneg fun _ => sum_nonneg fun _ _ => mul_self_nonneg _
lemma K_X (v u) : p.K (XV v) u = p.K v (XV u) :=
  (p.hK _ _).eq (p.hK _ _) p.o fun _ _ => sum_congr rfl fun _ _ => by simp only [T, ep_X]; /-> ⊢ p.w x✝¹ x✝³ * (p.xi x✝³ x✝¹ * p.ep (↑v x✝¹) x✝³) * (p.w x✝¹ x✝³ * p.ep (↑u x✝¹) x✝³) = p.w x✝¹ x✝³ * p.ep (↑v x✝¹) x✝³ * (p.w x✝¹ x✝³ * (p.xi x✝³ x✝¹ * p.ep (↑u x✝¹) x✝³)) -/ ring
lemma K_P (v u) : p.K (YV (PV v)) u = p.K' (YV v) u := (p.hK _ _).eq (p.hK' _ _) p.o fun x hx => by
  --> ⊢ ∑ i, p.T (YV (PV v)) i x * p.T u i x = (∑ i, p.T (YV v) i x) * ∑ i, p.T u i x
  obtain ⟨c, hc⟩ := p.w_eq hx
  --> c : ℝ;  hc : ∀ (i : Fin N), p.w i x = c / (1 - p.xi x i ^ 2)
  have (v : Cov N) (i) : p.T (YV v) i x = c * p.ep (v.1 i) x := by rw [T, hc, ep_Y]; /-> ⊢ c / (1 - p.xi x i ^ 2) * ((1 - p.xi x i ^ 2) * p.ep (↑v i) x) = c * p.ep (↑v i) x -/ field_simp [(p.ypos hx i).ne']
  simp only [this, ep_P, ← mul_sum]
lemma K'_le (v) : p.K' v v ≤ N * p.K v v := (p.hK' _ _).le ((p.hK _ _).cmul _) p.o fun x _ => by
  --> ⊢ (∑ i, p.T v i x) * ∑ i, p.T v i x ≤ ↑N * ∑ i, p.T v i x * p.T v i x
  simpa [sq] using sq_sum_le_card_mul_sum_sq (s := univ) (f := fun i => p.T v i x)

lemma K_lt {v} (hv : v ≠ 0) : p.K (XV v) (XV v) < p.K v v := by
  by_contra! le
  --> le : (p.K v) v ≤ (p.K (XV v)) (XV v)  ⊢ False
  have h := (p.hK v v).sub (p.hK (XV v) (XV v))
  --> h : HI p.U (fun x => ∑ i, p.T v i x * p.T v i x - ∑ i, p.T (XV v) i x * p.T (XV v) i x) ((p.K v) v - (p.K (XV v)) (XV v))
  have e (x) : ∑ i, p.T v i x * p.T v i x - ∑ i, p.T (XV v) i x * p.T (XV v) i x = ∑ i, (1 - p.xi x i ^ 2) * p.T v i x ^ 2 := by
    rw [← sum_sub_distrib]; /-> ⊢ ∑ x_1, (p.T v x_1 x * p.T v x_1 x - p.T (XV v) x_1 x * p.T (XV v) x_1 x) = … -/ exact sum_congr rfl fun _ _ => by simp only [T, ep_X]; /-> x✝¹ : Fin N;  x✝ : x✝¹ ∈ univ  ⊢ p.w x✝¹ x * p.ep (↑v x✝¹) x * (p.w x✝¹ x * p.ep (↑v x✝¹) x) - p.w x✝¹ x * (p.xi x x✝¹ * p.ep (↑v x✝¹) x) * (p.w x✝¹ x * (p.xi x x✝¹ * p.ep (↑v x✝¹) x)) = (1 - p.xi x x✝¹ ^ 2) * (p.w x✝¹ x * p.ep (↑v x✝¹) x) ^ 2 -/ ring
  have nn {x} (hx : x ∈ p.U) (i) (_ : i ∈ univ) := mul_nonneg (p.ypos hx i).le (sq_nonneg (p.T v i x))
  --> nn : ∀ {x : Pt N}, x ∈ p.U → ∀ i ∈ univ, 0 ≤ (1 - p.xi x i ^ 2) * p.T v i x ^ 2
  simp only [e] at h
  --> h : HI p.U (fun x => ∑ i, (1 - p.xi x i ^ 2) * p.T v i x ^ 2) ((p.K v) v - (p.K (XV v)) (XV v))
  have n := ae_restrict_of_forall_mem (μ := volume) p.o.measurableSet fun x hx => sum_nonneg (nn hx)
  --> n : ∀ᵐ (x : Pt N) ∂volume.restrict p.U, 0 ≤ ∑ i, (1 - p.xi x i ^ 2) * p.T v i x ^ 2
  have z := Measure.eqOn_open_of_ae_eq ((integral_eq_zero_iff_of_nonneg_ae n h.1).1
    (le_antisymm (by rw [h.2]; linarith) (integral_nonneg_of_ae n))) p.o
    (continuousOn_finset_sum _ fun i _ => .mul (by unfold xi; fun_prop) fun x hx =>
      (((p.pw_cd _ hx).mul (p.ep_facts _).1.contDiffAt).pow 2).continuousAt.continuousWithinAt) continuousOn_const
  --> z : Set.EqOn (fun x => ∑ i, (1 - p.xi x i ^ 2) * p.T v i x ^ 2) 0 p.U
  have xi (y : Pt N) : p.xi (p.L • y) = y := by ext i; /-> i : Fin N  ⊢ p.xi (p.L • y) i = y i -/ simp [xi, p.hL.ne']
  have hN : (0 : ℝ) < N := by exact_mod_cast p.hN
  have m : p.L • (fun i : Fin N => ((i : ℕ) : ℝ) / N) ∈ p.U := by
    refine Sum.forall.2 ⟨mem_Ch.1 fun a b h => ?_, ?_⟩
    --> a b : Fin N;  h : a < b  ⊢ (p.L • fun i => ↑↑i / ↑N) a < (p.L • fun i => ↑↑i / ↑N) b
    · exact mul_lt_mul_of_pos_left (div_lt_div_of_pos_right (by exact_mod_cast h) hN) p.hL
    --> ⊢ ∀ (b : Dir N), 0 < p.face (Sum.inr b) (p.L • fun i => ↑↑i / ↑N)
    · rintro ⟨i, _ | _⟩ <;> simp only [p.face_inr, xi]
      --> i : Fin N  ⊢ 0 < 1 - ↑↑i / ↑N
      · simp [div_lt_one hN]
      --> i : Fin N  ⊢ 0 < 1 + ↑↑i / ↑N
      · positivity
  refine hv (Subtype.ext (_root_.funext fun i => MvPolynomial.funext fun y => ?_))
  --> i : Fin N;  y : Fin N → ℝ  ⊢ (eval y) (↑v i) = (eval y) (↑0 i)
  refine ((AnalyticOnNhd.eval_mvPolynomial (v.1 i)).eqOn_zero_of_preconnected_of_eventuallyEq_zero isPreconnected_univ trivial
    (eventually_of_mem ((p.o.preimage (continuous_const_smul p.L)).mem_nhds m) fun y hy => ?_) (x := y) trivial).trans (by simp)
  --> hy : y ∈ (fun x => p.L • x) ⁻¹' p.U  ⊢ (fun x => (eval x) (↑v i)) y = 0 y
  have := (mul_eq_zero.1 ((sum_eq_zero_iff_of_nonneg (nn hy)).1 (z hy) i (mem_univ i))).resolve_left (p.ypos hy i).ne'
  --> this : p.T v i ((fun x => p.L • x) y) ^ 2 = 0
  simpa [T, w, pw, ep, xi] using this

/-- Integration by parts for Dunkl's derivative. -/
lemma parts (v u : Cov N) : p.K (YV (DV p.l v)) u + p.K v (YV (DV p.l u)) - 2 * (p.α - 1 + p.l) * p.K (XV v) u +
    p.l * (p.K' (XV v) u + p.K' v (XV u)) = 0 := by
  have a := p.T_nice v; have b := p.T_nice (YV u)
  --> a : ∀ (i : Fin N), p.Nice (p.T v i);  b : ∀ (i : Fin N), p.Nice (p.T (YV u) i)
  refine tendsto_nhds_unique (((Conv.sum fun i => (((a i).der i).mul (b i).val).add ((a i).val.mul ((b i).der i))).cmul p.L).lim p.o p.b
    ((((p.hK _ _).add (p.hK _ _)).sub ((p.hK _ _).cmul _)).add (((p.hK' _ _).add (p.hK' _ _)).cmul _)) fun x hx => ?_)
    (tendsto_const_nhds.congr fun k => ?_)
  --> x : Pt N;  hx : x ∈ p.U
  --> ⊢ p.L * ∑ i, (pd i (p.T v i) x * p.T (YV u) i x + p.T v i x * pd i (p.T (YV u) i) x) = ∑ i, p.T (YV ((DV p.l) v)) i x * p.T u i x + ∑ i, p.T v i x * p.T (YV ((DV p.l) u)) i x - 2 * (p.α - 1 + p.l) * ∑ i, p.T (XV v) i x * p.T u i x + p.l * ((∑ i, p.T (XV v) i x) * ∑ i, p.T u i x + (∑ i, p.T v i x) * ∑ i, p.T (XV u) i x)
  · obtain ⟨c, hc⟩ := p.w_eq hx
    --> c : ℝ;  hc : ∀ (i : Fin N), p.w i x = c / (1 - p.xi x i ^ 2)
    have y (i) := (p.ypos hx i).ne'
    --> y : ∀ (i : Fin N), 1 - p.xi x i ^ 2 ≠ 0
    have e (i) : p.L * (pd i (p.T v i) x * p.T (YV u) i x + p.T v i x * pd i (p.T (YV u) i) x) =
        p.T (YV (DV p.l v)) i x * p.T u i x + p.T v i x * p.T (YV (DV p.l u)) i x - 2 * (p.α - 1) * (p.T (XV v) i x * p.T u i x) +
        p.l * ∑ j, c * p.w i x * (p.ep (u.1 i) x * (p.ep (v.1 j) x / (p.xi x i - p.xi x j)) + p.ep (v.1 i) x * (p.ep (u.1 j) x / (p.xi x i - p.xi x j))) := by
      rw [p.T_pd _ _ hx, p.T_pd _ _ hx]
      --> ⊢ p.L * (p.w i x / p.L * (p.ep ((pderiv i) (↑v i)) x + p.ep (↑v i) x * (p.l * om i (p.xi x) - (p.α - 2) * p.xi x i / (1 - p.xi x i ^ 2))) * p.T (YV u) i x + p.T v i x * (p.w i x / p.L * (p.ep ((pderiv i) (↑(YV u) i)) x + p.ep (↑(YV u) i) x * (p.l * om i (p.xi x) - (p.α - 2) * p.xi x i / (1 - p.xi x i ^ 2))))) = …
      simp only [T, ep_Y, ep_dY, ep_X, p.ep_D _ _ hx, hc, div_eq_mul_inv _ (p.xi x i - _), sub_mul _ _ (p.xi x i - _)⁻¹, sum_sub_distrib, sum_add_distrib, ← mul_sum, om]
      generalize ∑ j, (p.xi x i - p.xi x j)⁻¹ = s1, ∑ j, p.ep (v.1 j) x * (p.xi x i - p.xi x j)⁻¹ = s2, ∑ j, p.ep (u.1 j) x * (p.xi x i - p.xi x j)⁻¹ = s3
      --> s1 s2 s3 : ℝ  ⊢ (long)
      field_simp [y i, p.hL.ne']; ring
    rw [mul_sum]
    --> ⊢ ∑ i, p.L * … = …
    simp only [e, sum_add_distrib, sum_sub_distrib]
    rw [← mul_sum, ← mul_sum, sum_symm (G := fun i j => p.T (XV v) i x * p.T u j x + p.T v i x * p.T (XV u) j x -
      if i = j then 2 * (p.T (XV v) i x * p.T u i x) else 0)]
    --> ⊢ ∑ x_1, p.T (YV ((DV p.l) v)) x_1 x * p.T u x_1 x + ∑ x_1, p.T v x_1 x * p.T (YV ((DV p.l) u)) x_1 x - 2 * (p.α - 1) * ∑ i, p.T (XV v) i x * p.T u i x + p.l * ∑ i, ∑ j, (p.T (XV v) i x * p.T u j x + p.T v i x * p.T (XV u) j x - if i = j then 2 * (p.T (XV v) i x * p.T u i x) else 0) = ∑ x_1, p.T (YV ((DV p.l) v)) x_1 x * p.T u x_1 x + ∑ x_1, p.T v x_1 x * p.T (YV ((DV p.l) u)) x_1 x - … + …
    · simp only [sum_sub_distrib, sum_add_distrib, ← mul_sum, ← sum_mul, sum_ite_eq, mem_univ, if_true]; /-> ⊢ … + p.l * (… + … - 2 * ∑ i, p.T (XV v) i x * p.T u i x) = ∑ x_1, p.T (YV ((DV p.l) v)) x_1 x * p.T u x_1 x + ∑ x_1, p.T v x_1 x * p.T (YV ((DV p.l) u)) x_1 x - 2 * (p.α - 1 + p.l) * ∑ i, p.T (XV v) i x * p.T u i x + p.l * ((∑ i, p.T (XV v) i x) * ∑ i, p.T u i x + (∑ i, p.T v i x) * ∑ i, p.T (XV u) i x) -/ ring
    · intro i j
      --> i j : Fin N  ⊢ (long)
      by_cases h : i = j
      --> h : i = j  ⊢ (long)
      · simp [h, T, ep_X]; /-> ⊢ 0 = p.w j x * (p.xi x j * p.ep (↑v j) x) * (p.w j x * p.ep (↑u j) x) + p.w j x * p.ep (↑v j) x * (p.w j x * (p.xi x j * p.ep (↑u j) x)) - 2 * (p.w j x * (p.xi x j * p.ep (↑v j) x) * (p.w j x * p.ep (↑u j) x)) + (p.w j x * (p.xi x j * p.ep (↑v j) x) * (p.w j x * p.ep (↑u j) x) + p.w j x * p.ep (↑v j) x * (p.w j x * (p.xi x j * p.ep (↑u j) x)) - 2 * (p.w j x * (p.xi x j * p.ep (↑v j) x) * (p.w j x * p.ep (↑u j) x))) -/ ring
      --> h : ¬i = j  ⊢ (long)
      simp only [T, ep_X, hc, h, Ne.symm h, if_false]
      field_simp [y i, y j, sub_ne_zero.2 ((p.xi_inj hx).ne h), sub_ne_zero.2 ((p.xi_inj hx).ne (Ne.symm h))]; ring
  --> k : ℕ
  --> ⊢ 0 = ∫ (x : Pt N), p.L * ∑ i, (pd i (fun x => p.η k x * p.T v i x) x * (p.η k x * p.T (YV u) i x) + p.η k x * p.T v i x * pd i (fun x => p.η k x * p.T (YV u) i x) x)
  · have t (i) := ((a i).val.tf k).mul' ((b i).val.tf k)
    --> t : ∀ (i : Fin N), TF fun x => p.η k x * p.T v i x * (p.η k x * p.T (YV u) i x)
    simp only [← fun i x => ((HP.cd ((a i).val.tf k).cd i x).mul (.cd ((b i).val.tf k).cd i x)).2]
    --> ⊢ 0 = ∫ (x : Pt N), p.L * ∑ x_1, pd x_1 (fun x => p.η k x * p.T v x_1 x * (p.η k x * p.T (YV u) x_1 x)) x
    rw [integral_const_mul, integral_finset_sum _ fun i _ => ((t i).pd i).int]
    --> ⊢ 0 = p.L * ∑ i, ∫ (a : Pt N), pd i (fun x => p.η k x * p.T v i x * (p.η k x * p.T (YV u) i x)) a
    simp [(t _).int_pd]

set_option maxHeartbeats 1000000 in
lemma trial (E : ℝ) (J q : Cov N) (hJ : PV J = (N : ℝ) • J) {g R : Cov N} (hg : g = YV (DV p.l J) - p.α • XV J)
    (hR : R = (quartic * p.L ^ 4) • XV (XV (XV (XV J))) + (quadratic * p.L ^ 2) • XV (XV J) - (E / N) • J -
      (1 / (2 * p.L ^ 2)) • (DV p.l (YV q) - p.α • XV q)) :
    Trial N p.l E (1 / N * p.K (YV J) (YV J))
      (1 / (2 * p.L ^ 2) * p.K g g + quartic * p.L ^ 4 * p.K (YV (XV (XV J))) (YV (XV (XV J))) +
        quadratic * p.L ^ 2 * p.K (YV (XV J)) (YV (XV J)) - E * (1 / N * p.K (YV J) (YV J)))
      (p.K (YV (PV R)) (YV R)) (1 / (2 * p.L ^ 2) * p.K (g - YV (YV q)) (g - YV (YV q))) := by
  have hN : (N : ℝ) ≠ 0 := by exact_mod_cast p.hN.ne'
  have hL := p.hL.ne'
  --> hL : p.L ≠ 0
  have sc (i j) : J.1 i = J.1 j := smul_right_injective _ hN (congr(($hJ).1 i).symm.trans congr(($hJ).1 j))
  obtain ⟨o⟩ : Nonempty (Fin N) := ⟨⟨0, p.hN⟩⟩
  have TY {x} (hx : x ∈ p.U) : ∃ c, ∀ v i, p.T (YV v) i x = c * p.ep (v.1 i) x :=
    (p.w_eq hx).imp fun c hc v i => by rw [T, hc, ep_Y]; /-> x : Pt N;  hx : x ∈ p.U;  c : ℝ;  hc : ∀ (i : Fin N), p.w i x = c / (1 - p.xi x i ^ 2);  v : ↥(Cov N);  i : Fin N  ⊢ c / (1 - p.xi x i ^ 2) * ((1 - p.xi x i ^ 2) * p.ep (↑v i) x) = c * p.ep (↑v i) x -/ field_simp [(p.ypos hx i).ne']
  have A {x} (hx : x ∈ p.U) (i) : Ad p.l i (p.T (YV J) o) x = p.T g i x / p.L := by
    have e (x) (hx : x ∈ p.U) : p.T (YV J) o x = p.T (YV J) i x := by obtain ⟨c, hc⟩ := TY hx; /-> c : ℝ;  hc : ∀ (v : ↥(Cov N)) (i : Fin N), p.T (YV v) i x = c * p.ep (↑v i) x -/ rw [hc, hc, sc]
    rw [Ad, pd_congr p.o e hx, e x hx, p.T_pd _ _ hx, hg, p.om_xi i x]
    --> ⊢ p.w i x / p.L * (p.ep ((pderiv i) (↑(YV J) i)) x + p.ep (↑(YV J) i) x * (p.l * om i (p.xi x) - (p.α - 2) * p.xi x i / (1 - p.xi x i ^ 2))) - p.l * (om i (p.xi x) / p.L * p.T (YV J) i x) = p.T (YV ((DV p.l) J) - p.α • XV J) i x / p.L
    simp only [T, ep_sub, ep_smul, ep_X, ep_Y, ep_dY, DV_scalar p.l sc]
    --> ⊢ p.w i x / p.L * ((1 - p.xi x i ^ 2) * p.ep ((pderiv i) (↑J i)) x - 2 * p.xi x i * p.ep (↑J i) x + (1 - p.xi x i ^ 2) * p.ep (↑J i) x * …) - p.l * (om i (p.xi x) / p.L * (p.w i x * ((1 - p.xi x i ^ 2) * p.ep (↑J i) x))) = p.w i x * ((1 - p.xi x i ^ 2) * p.ep ((pderiv i) (↑J i)) x - p.α * (p.xi x i * p.ep (↑J i) x)) / p.L
    field_simp [(p.ypos hx i).ne']; /-> ⊢ p.w i x * (… - p.xi x i * 2 * p.ep (↑J i) x + p.ep (↑J i) x * ((1 - p.xi x i ^ 2) * p.l * om i (p.xi x) - p.xi x i * (p.α - 2)) - (1 - p.xi x i ^ 2) * p.ep (↑J i) x * p.l * om i (p.xi x)) = p.w i x * (… - p.xi x i * p.ep (↑J i) x * p.α) -/ ring
  have a := p.T_nice (YV J) o; have b := p.T_nice (YV (YV (p.L⁻¹ • q)))
  --> a : p.Nice (p.T (YV J) o);  b : ∀ (i : Fin N), p.Nice (p.T (YV (YV (p.L⁻¹ • q))) i)
  have tr : ContDiff ℝ ∞ fun x : Pt N => trap x - E := by fun_prop
  refine ⟨_, fun k i x => p.η k x * p.T (YV (YV (p.L⁻¹ • q))) i x, fun k => ⟨a.val.tf k, fun i => (b i).val.tf k⟩,
    a.val.sq.lim p.o p.b ((p.hK _ _).cmul _) fun x hx => ?_,
    (((Conv.sum fun i => (a.ad p.l i).sq).cmul _).add (a.val.sq.smul tr (.cont p.b tr.continuous))).lim p.o p.b
      (((((p.hK _ _).cmul _).add ((p.hK _ _).cmul _)).add ((p.hK _ _).cmul _)).sub (((p.hK _ _).cmul _).cmul _)) fun x hx => ?_,
    ((a.val.smul tr (.cont p.b tr.continuous)).sub ((Conv.sum fun i => (b i).ad (-p.l) i).cmul _)).sq.lim p.o p.b
      (p.K_P _ _ ▸ p.hK' _ _) fun x hx => ?_,
    ((Conv.sum fun i => ((a.ad p.l i).sub (b i).val).sq).cmul _).lim p.o p.b ((p.hK _ _).cmul _) fun x hx => ?_⟩ <;>
    obtain ⟨c, hc⟩ := TY hx
  --> x : Pt N;  hx : x ∈ p.U;  c : ℝ
  --> hc : ∀ (v : ↥(Cov N)) (i : Fin N), p.T (YV v) i x = c * p.ep (↑v i) x
  --> ⊢ p.T (YV J) o x ^ 2 = 1 / ↑N * ∑ i, p.T (YV J) i x * p.T (YV J) i x
  · simp [hc, sc _ o, hN, sq]
  --> x : Pt N;  hx : x ∈ p.U;  c : ℝ
  --> hc : ∀ (v : ↥(Cov N)) (i : Fin N), p.T (YV v) i x = c * p.ep (↑v i) x
  --> ⊢ 1 / 2 * ∑ i, Ad p.l i (p.T (YV J) o) x ^ 2 + (trap x - E) * p.T (YV J) o x ^ 2 = 1 / (2 * p.L ^ 2) * ∑ i, p.T g i x * p.T g i x + quartic * p.L ^ 4 * ∑ i, p.T (YV (XV (XV J))) i x * p.T (YV (XV (XV J))) i x + quadratic * p.L ^ 2 * ∑ i, p.T (YV (XV J)) i x * p.T (YV (XV J)) i x - E * (1 / ↑N * ∑ i, p.T (YV J) i x * p.T (YV J) i x)
  · have : ∑ i, p.T (YV J) i x * p.T (YV J) i x = N * p.T (YV J) o x ^ 2 := by simp [hc, sc _ o, sq]
    rw [this, one_div (N : ℝ), inv_mul_cancel_left₀ hN, sub_mul, ← add_sub_assoc]; congr 1
    --> ⊢ … + trap x * p.T (YV J) o x ^ 2 = …
    simp only [A hx, hc, ep_X, sc _ o, trap, mul_sum, sum_mul, ← sum_add_distrib]
    --> ⊢ ∑ x_1, (1 / 2 * (p.T g x_1 x / p.L) ^ 2 + (quartic * x x_1 ^ 4 + quadratic * x x_1 ^ 2) * (c * p.ep (↑J o) x) ^ 2) = ∑ x_1, (1 / (2 * p.L ^ 2) * (p.T g x_1 x * p.T g x_1 x) + quartic * p.L ^ 4 * (c * (p.xi x x_1 * (p.xi x x_1 * p.ep (↑J o) x)) * (c * (p.xi x x_1 * (p.xi x x_1 * p.ep (↑J o) x)))) + quadratic * p.L ^ 2 * (c * (p.xi x x_1 * p.ep (↑J o) x) * (c * (p.xi x x_1 * p.ep (↑J o) x))))
    exact sum_congr rfl fun _ _ => by simp only [xi]; field_simp; /-> x✝ : x✝¹ ∈ univ  ⊢ p.T g x✝¹ x ^ 2 + 2 * p.L ^ 2 * x x✝¹ ^ 2 * (quartic * x x✝¹ ^ 2 + quadratic) * c ^ 2 * p.ep (↑J o) x ^ 2 = p.T g x✝¹ x ^ 2 + 2 * p.L ^ 2 * quartic * x x✝¹ ^ 4 * c ^ 2 * p.ep (↑J o) x ^ 2 + 2 * p.L ^ 2 * x x✝¹ ^ 2 * quadratic * c ^ 2 * p.ep (↑J o) x ^ 2 -/ ring
  --> x : Pt N;  hx : x ∈ p.U;  c : ℝ
  --> hc : ∀ (v : ↥(Cov N)) (i : Fin N), p.T (YV v) i x = c * p.ep (↑v i) x
  --> ⊢ ((trap x - E) * p.T (YV J) o x - 1 / 2 * ∑ i, Ad (-p.l) i (p.T (YV (YV (p.L⁻¹ • q))) i) x) ^ 2 = (∑ i, p.T (YV R) i x) * ∑ i, p.T (YV R) i x
  · rw [← sq]; congr 1
    --> ⊢ (trap x - E) * p.T (YV J) o x - 1 / 2 * ∑ i, Ad (-p.l) i (p.T (YV (YV (p.L⁻¹ • q))) i) x = ∑ i, p.T (YV R) i x
    generalize hu : YV (p.L⁻¹ • q) = u
    --> u : ↥(Cov N);  hu : YV (p.L⁻¹ • q) = u
    --> ⊢ (trap x - E) * p.T (YV J) o x - 1 / 2 * ∑ i, Ad (-p.l) i (p.T (YV u) i) x = ∑ i, p.T (YV R) i x
    have s : ∑ i, ∑ j, (p.ep (u.1 i) x - p.ep (u.1 j) x) / (p.xi x i - p.xi x j) = ∑ i, ∑ j, 2 * p.ep (u.1 i) x * (p.xi x i - p.xi x j)⁻¹ :=
      sum_symm fun i j => by simp only [← neg_sub (p.xi x i) (p.xi x j), div_neg, inv_neg]; /-> i j : Fin N  ⊢ (p.ep (↑u i) x - p.ep (↑u j) x) / (p.xi x i - p.xi x j) + -((p.ep (↑u j) x - p.ep (↑u i) x) / (p.xi x i - p.xi x j)) = 2 * p.ep (↑u i) x * (p.xi x i - p.xi x j)⁻¹ + 2 * p.ep (↑u j) x * -(p.xi x i - p.xi x j)⁻¹ -/ ring
    have e (i) : p.T (YV R) i x = (quartic * x i ^ 4 + quadratic * x i ^ 2) * p.T (YV J) o x - E / N * p.T (YV J) o x -
        1 / 2 * Ad (-p.l) i (p.T (YV u) i) x - c * p.l / (2 * p.L) *
        (∑ j, (p.ep (u.1 i) x - p.ep (u.1 j) x) / (p.xi x i - p.xi x j) - ∑ j, 2 * p.ep (u.1 i) x * (p.xi x i - p.xi x j)⁻¹) := by
      have k := hc oneV i
      --> k : p.T (YV oneV) i x = c * p.ep (↑oneV i) x
      rw [T, ep_Y, show p.ep (oneV.1 i) x = 1 from map_one _, mul_one, mul_one] at k
      --> k : p.w i x * (1 - p.xi x i ^ 2) = c
      rw [hc, hc, hR, show YV q = p.L • u by rw [← hu, map_smul, smul_inv_smul₀ hL], Ad, p.T_pd _ _ hx, ← mul_sum, p.om_xi i x,
        show x i = p.L * p.xi x i by rw [xi]; field_simp, ← k]
      simp only [T, ep_sub, ep_add, ep_smul, map_smul, ep_X, ep_Y, ep_dY, p.ep_D _ _ hx, sc i o, om]
      generalize ∑ j, (p.xi x i - p.xi x j)⁻¹ = s1, ∑ j, (p.ep (u.1 i) x - p.ep (u.1 j) x) / (p.xi x i - p.xi x j) = s2
      --> s1 s2 : ℝ  ⊢ (long)
      simp only [show p.ep (u.1 i) x = _ from hu ▸ p.ep_Y _ i x, ep_smul]
      field_simp [(p.ypos hx i).ne']; ring
    simp only [e, sum_sub_distrib]
    --> ⊢ … = ∑ x_1, (quartic * x x_1 ^ 4 + quadratic * x x_1 ^ 2) * p.T (YV J) o x - ∑ x_1, E / ↑N * p.T (YV J) o x - ∑ x_1, 1 / 2 * Ad (-p.l) x_1 (p.T (YV u) x_1) x - ∑ x_1, c * p.l / (2 * p.L) * (∑ j, (p.ep (↑u x_1) x - p.ep (↑u j) x) / (p.xi x x_1 - p.xi x j) - ∑ j, 2 * p.ep (↑u x_1) x * (p.xi x x_1 - p.xi x j)⁻¹)
    rw [← mul_sum _ _ (c * _ / _), sum_sub_distrib, s, ← sum_mul, ← mul_sum _ _ (1 / 2), sum_const, card_univ, Fintype.card_fin, nsmul_eq_mul, ← trap]
    --> ⊢ … = trap x * p.T (YV J) o x - ↑N * (E / ↑N * p.T (YV J) o x) - 1 / 2 * ∑ i, Ad (-p.l) i (p.T (YV u) i) x - c * p.l / (2 * p.L) * (∑ i, ∑ j, 2 * p.ep (↑u i) x * (p.xi x i - p.xi x j)⁻¹ - ∑ x_1, …)
    field_simp; /-> ⊢ ((trap x - E) * p.T (YV J) o x * 2 - ∑ x_1, Ad (-p.l) x_1 (p.T (YV u) x_1) x) * p.L = ((trap x - E) * p.T (YV J) o x * 2 - ∑ x_1, Ad (-p.l) x_1 (p.T (YV u) x_1) x) * p.L - (p.l * c * ∑ x_1, ∑ x_2, 2 * p.ep (↑u x_1) x / (p.xi x x_1 - p.xi x x_2)) * (1 - 1) -/ ring
  --> x : Pt N;  hx : x ∈ p.U;  c : ℝ
  --> hc : ∀ (v : ↥(Cov N)) (i : Fin N), p.T (YV v) i x = c * p.ep (↑v i) x
  --> ⊢ 1 / 2 * ∑ i, (Ad p.l i (p.T (YV J) o) x - p.T (YV (YV (p.L⁻¹ • q))) i x) ^ 2 = 1 / (2 * p.L ^ 2) * ∑ i, p.T (g - YV (YV q)) i x * p.T (g - YV (YV q)) i x
  · simp only [A hx, mul_sum]
    --> ⊢ ∑ i, 1 / 2 * (p.T g i x / p.L - p.T (YV (YV (p.L⁻¹ • q))) i x) ^ 2 = ∑ i, 1 / (2 * p.L ^ 2) * (p.T (g - YV (YV q)) i x * p.T (g - YV (YV q)) i x)
    exact sum_congr rfl fun _ _ => by simp only [T, ep_sub, ep_Y, ep_smul]; /-> x✝ : x✝¹ ∈ univ  ⊢ 1 / 2 * (p.w x✝¹ x * p.ep (↑g x✝¹) x / p.L - p.w x✝¹ x * ((1 - p.xi x x✝¹ ^ 2) * ((1 - p.xi x x✝¹ ^ 2) * (p.L⁻¹ * p.ep (↑q x✝¹) x)))) ^ 2 = 1 / (2 * p.L ^ 2) * (p.w x✝¹ x * (p.ep (↑g x✝¹) x - (1 - p.xi x x✝¹ ^ 2) * ((1 - p.xi x x✝¹ ^ 2) * p.ep (↑q x✝¹) x)) * (p.w x✝¹ x * (p.ep (↑g x✝¹) x - (1 - p.xi x x✝¹ ^ 2) * ((1 - p.xi x x✝¹ ^ 2) * p.ep (↑q x✝¹) x)))) -/ ring

end Par

variable {l α : ℝ} {V : Type*} [NormedAddCommGroup V] [InnerProductSpace ℝ V]

def Sys.Y (s : Sys N l α V) (v : V) : V := v - s.X (s.X v)

/-- `K v v` is the squared norm of `v / (1 - X ^ 2)`. -/
structure Sys.Real (s : Sys N l α V) (L : ℝ) where
  K : LinearMap.BilinForm ℝ V
  symm : ∀ v u, K v u = K u v
  nonneg : ∀ v, 0 ≤ K v v
  YY : ∀ v u, K (s.Y v) (s.Y u) = ⟪v, u⟫
  KX : ∀ v u, K (s.X v) u = K v (s.X u)
  Xle : ∀ v, K (s.X v) (s.X v) ≤ K v v
  hardy : ∀ v, 2 * α * K (s.X v) (s.X v) ≤ 2 * K (s.X v) (s.Y (s.D v)) + (1 - l + l * N) * (K v v + K (s.X v) (s.X v))
  trial : ∀ (E : ℝ) (J q g R : V), s.P J = (N : ℝ) • J → g = s.Y (s.D J) - α • s.X J →
    R = (quartic * L ^ 4) • s.X (s.X (s.X (s.X J))) + (quadratic * L ^ 2) • s.X (s.X J) - (E / N) • J -
      (1 / (2 * L ^ 2)) • (s.D (s.Y q) - α • s.X q) →
    Trial N l E (1 / N * ⟪J, J⟫) (1 / (2 * L ^ 2) * K g g + quartic * L ^ 4 * ⟪s.X (s.X J), s.X (s.X J)⟫ +
      quadratic * L ^ 2 * ⟪s.X J, s.X J⟫ - E * (1 / N * ⟪J, J⟫)) ⟪s.P R, R⟫ (1 / (2 * L ^ 2) * K (g - s.Y (s.Y q)) (g - s.Y (s.Y q)))

open Par MvPolynomial in
theorem realize (p : Par N) : ∃ (V : Type) (_ : NormedAddCommGroup V) (_ : InnerProductSpace ℝ V) (s : Sys N p.l p.α V),
    Nonempty (s.Real p.L) := by
  have hN : (N : ℝ) ≠ 0 := by exact_mod_cast p.hN.ne'
  have YX (v : Cov N) : YV (XV v) = XV (YV v) := by simp only [YV_apply, map_sub]
  have lt (v : Cov N) (hv : v ≠ 0) : p.K (YV (XV v)) (YV (XV v)) < p.K (YV v) (YV v) := by
    rw [YX]; refine p.K_lt fun e => hv (Subtype.ext (_root_.funext fun i => ?_))
    --> e : YV v = 0;  i : Fin N  ⊢ ↑v i = ↑0 i
    have : (1 - X i * X i : Pol N) ≠ 0 := fun e => by simpa using congrArg (eval 0) e
    have k : v.1 i - X i * (X i * v.1 i) = 0 := congr(($e).1 i)
    exact (mul_eq_zero.1 (by linear_combination k)).resolve_left this
  have Ps (v u : Cov N) : p.K (YV (PV v)) (YV u) = p.K (YV v) (YV (PV u)) := by rw [K_P, K_symm, K_P, K'_symm]
  have Xs (v u : Cov N) : p.K (YV (XV v)) (YV u) = p.K (YV v) (YV (XV u)) := by rw [YX, YX, K_X]
  have Ds (v u : Cov N) : p.K (YV (DV p.l (XV (XV v) - v) + (2 * p.α) • XV v)) (YV u) =
      p.K (YV v) (YV (DV p.l u)) - p.K (YV (XV v)) (YV (XV (DV p.l u))) := by
    have := p.parts (YV v) (YV u)
    --> this : (p.K (YV ((DV p.l) (YV v)))) (YV u) + (p.K (YV v)) (YV ((DV p.l) (YV u))) - 2 * (p.α - 1 + p.l) * (p.K (XV (YV v))) (YV u) + p.l * (p.K' (XV (YV v)) (YV u) + p.K' (YV v) (XV (YV u))) = 0
    simp only [← YX, ← K_P, show ∀ v : Cov N, DV p.l (YV v) = DV p.l v - DV p.l (XV (XV v)) from fun v => map_sub _ _ _] at this
    --> this : (p.K (YV ((DV p.l) v - (DV p.l) (XV (XV v))))) (YV u) + (p.K (YV v)) (YV ((DV p.l) u - (DV p.l) (XV (XV u)))) - 2 * (p.α - 1 + p.l) * (p.K (YV (XV v))) (YV u) + p.l * ((p.K (YV (PV (XV v)))) (YV u) + (p.K (YV (PV v))) (YV (XV u))) = 0
    rw [DVX _ (XV u), DVX _ u] at this
    --> this : … + (p.K (YV v)) (YV ((DV p.l) u - (XV (XV ((DV p.l) u) + (1 - p.l) • u + p.l • PV u) + (1 - p.l) • XV u + p.l • PV (XV u)))) - … + … = 0
    simp only [map_sub, map_add, map_smul, LinearMap.sub_apply, LinearMap.add_apply, LinearMap.smul_apply, smul_eq_mul, Ps, Xs] at this ⊢
    --> ⊢ (p.K (YV ((DV p.l) (XV (XV v))))) (YV u) - (p.K (YV ((DV p.l) v))) (YV u) + 2 * p.α * (p.K (YV v)) (YV (XV u)) = (p.K (YV v)) (YV ((DV p.l) u)) - (p.K (YV v)) (YV (XV (XV ((DV p.l) u))))
    linear_combination -this
  have hardy (v : Cov N) : 2 * p.α * p.K (XV v) (XV v) ≤ 2 * p.K (XV v) (YV (DV p.l v)) + (1 - p.l + p.l * N) * (p.K v v + p.K (XV v) (XV v)) := by
    have h := p.parts (XV v) v
    --> h : (p.K (YV ((DV p.l) (XV v)))) v + (p.K (XV v)) (YV ((DV p.l) v)) - 2 * (p.α - 1 + p.l) * (p.K (XV (XV v))) v + p.l * (p.K' (XV (XV v)) v + p.K' (XV v) (XV v)) = 0
    have e : p.K' (YV v) v + p.K' (XV (XV v)) v = p.K' v v := ((p.hK' _ _).add (p.hK' _ _)).eq (p.hK' _ _) p.o fun x _ => by
      --> x : Pt N;  x✝ : x ∈ p.U
      --> ⊢ (∑ i, p.T (YV v) i x) * ∑ i, p.T v i x + (∑ i, p.T (XV (XV v)) i x) * ∑ i, p.T v i x = (∑ i, p.T v i x) * ∑ i, p.T v i x
      simp only [← add_mul, ← sum_add_distrib, T, YV_apply, ep_sub, ← mul_add, sub_add_cancel]
    simp only [DVX, map_add, map_smul, LinearMap.add_apply, LinearMap.smul_apply, smul_eq_mul, K_P, YX] at h
    --> h : (p.K (XV (YV ((DV p.l) v)))) v + (1 - p.l) * (p.K (YV v)) v + p.l * p.K' (YV v) v + (p.K (XV v)) (YV ((DV p.l) v)) - … + … = 0
    rw [p.K_X (YV _), p.K_symm (YV (DV _ _)), show p.K (YV v) v = p.K v v - p.K (XV (XV v)) v by simp [YV_apply], p.K_X (XV v)] at h
    --> h : (p.K (XV v)) (YV ((DV p.l) v)) + (1 - p.l) * ((p.K v) v - (p.K (XV v)) (XV v)) + p.l * p.K' (YV v) v + (p.K (XV v)) (YV ((DV p.l) v)) - 2 * (p.α - 1 + p.l) * (p.K (XV v)) (XV v) + … = 0
    nlinarith [p.K'_le v, p.K'_le (XV v), p.hl]
  have const (v : Cov N) (h : DV p.l (PV v) = 0) (e : evV v = 0) : PV v = 0 := by
    have d (i) : pderiv i (∑ j, v.1 j) = 0 := (DV_scalar p.l (v := PV v) (fun _ _ => rfl) i).symm.trans congr(($h).1 i)
    have e : eval (fun _ => 1) (∑ j, v.1 j) = 0 := by simpa [evV, hN] using e
    --> e : (eval fun x => 1) (∑ j, ↑v j) = 0
    suffices ∑ j, v.1 j = 0 from Subtype.ext (_root_.funext fun _ => this)
    --> ⊢ ∑ j, ↑v j = 0
    generalize ∑ j, v.1 j = f at d e
    --> f : Pol N;  d : ∀ (i : Fin N), (pderiv i) f = 0;  e : (eval fun x => 1) f = 0  ⊢ f = 0
    have : f = C (coeff 0 f) := by
      ext m
      --> m : Fin N →₀ ℕ  ⊢ coeff m f = coeff m (C (coeff 0 f))
      by_cases k : m = 0
      --> k : m = 0
      · simp [k]
      --> k : ¬m = 0
      obtain ⟨i, hi⟩ := Finsupp.ne_iff.1 k
      --> i : Fin N;  hi : m i ≠ 0 i
      have := congrArg (coeff (m - Finsupp.single i 1)) (d i)
      --> this : coeff (m - fun₀ | i => 1) ((pderiv i) f) = coeff (m - fun₀ | i => 1) 0
      rw [coeff_pderiv, Finsupp.sub_add_single_one_cancel hi] at this
      --> this : coeff m f * (↑((m - fun₀ | i => 1) i) + 1) = coeff (m - fun₀ | i => 1) 0
      simpa [Ne.symm k] using (mul_eq_zero.1 this).resolve_right (Nat.cast_add_one_ne_zero _)
    rw [this, eval_C] at e; /-> e : coeff 0 f = 0 -/ rw [this, e, map_zero]
  have evX (v : Cov N) : evV (XV v) = evV v := by simp [evV, XV, lift, Xk]
  have evP (v : Cov N) : evV (PV v) = N * evV v := by simp [evV, PV, mul_div_assoc]
  have ev1 : evV (oneV (N := N)) = 1 := by simp [evV, oneV, hN]
  have P1 : PV (oneV (N := N)) = (N : ℝ) • oneV := Subtype.ext (_root_.funext fun _ => by simp [PV, oneV, Nat.cast_smul_eq_nsmul])
  have D1 : DV p.l (oneV (N := N)) = 0 := Subtype.ext (_root_.funext fun i => (DV_scalar p.l (fun _ _ => rfl) i).trans (by simp [oneV]))
  have Xle (v : Cov N) : p.K (XV v) (XV v) ≤ p.K v v := by
    by_cases h : v = 0
    --> h : v = 0
    · simp [h]
    --> h : ¬v = 0
    · exact (p.K_lt h).le
  obtain ⟨C, CP, CX, CD⟩ := exists_C p.l N p.α
  --> C : Module.End ℝ ↥(Cov N);  CP : ∀ (v : ↥(Cov N)), C (PV v) = PV (C v)
  --> CX : ∀ (v : ↥(Cov N)), C (XV v) = XV (C v) - 2 • ((DV p.l) v - XV ((DV p.l) (XV v)) - p.α • XV v)
  --> CD : ∀ (v : ↥(Cov N)), C ((DV p.l) v) = (DV p.l) (C v) - 2 • ((DV p.l) (XV ((DV p.l) v)) + p.α • (DV p.l) v)
  let core : InnerProductSpace.Core ℝ (Cov N) :=
    { inner v u := p.K (YV v) (YV u)
      conj_inner_symm _ _ := p.K_symm _ _
      re_inner_nonneg _ := p.K_nonneg _
      add_left _ _ _ := by simp
      smul_left _ _ _ := by simp
      definite v h := by_contra fun k => (p.K_nonneg _).not_gt ((lt v k).trans_eq h) }
  let n := core.toNormedAddCommGroup
  let i := InnerProductSpace.ofCore core.toCore
  exact ⟨Cov N, n, i, ⟨XV, DV p.l, PV, liftSum Xk Xk_perm 1, C, evV, oneV, p.hN, p.hl, by linarith [p.hα], DVX p.l, PVP,
    fun v => (eq_sub_iff_add_eq.1 (sums_D p.l v).1).symm, fun v => (liftSum_comm _ _ 1 Xk_comm v).symm, fun v => (liftSum_P _ _ 1 v).symm,
    PXPV, CP, CX, CD, Xs, Ps, Ds, lt, evX, evP, ev1, P1, D1, const⟩,
    ⟨p.K, p.K_symm, p.K_nonneg, fun _ _ => rfl, p.K_X, Xle, hardy, fun E J q _ _ h => p.trial E J q h⟩⟩

end Cal
end

/-! ## A trial state on a finite part of Young's lattice -/
noncomputable section
namespace Cal
open Finset
open scoped RealInnerProductSpace
variable {N : ℕ} {l α : ℝ} {V : Type*} [NormedAddCommGroup V] [InnerProductSpace ℝ V]

namespace Sys
variable (s : Sys N l α V)
lemma Xle (v : V) : ‖s.X v‖ ≤ ‖v‖ := by
  by_cases h : v = 0
  --> h : v = 0
  · simp [h]
  --> h : ¬v = 0
  · exact (sq_le_sq₀ (norm_nonneg _) (norm_nonneg _)).1 (by simpa using (s.Xlt v h).le)
lemma P_inner (v : V) : ⟪s.P v, v⟫ = ‖s.P v‖ ^ 2 / N := by
  rw [real_inner_comm, s.inner_scalar (s.PP v), real_inner_self_eq_norm_sq]
lemma Ple (v : V) : ‖s.P v‖ ≤ N * ‖v‖ := by
  have := real_inner_le_norm (s.P v) v
  --> this : ⟪s.P v, v⟫ ≤ ‖s.P v‖ * ‖v‖
  rw [P_inner, div_le_iff₀ s.Npos] at this
  --> this : ‖s.P v‖ ^ 2 ≤ ‖s.P v‖ * ‖v‖ * ↑N
  by_contra! h
  --> h : ↑N * ‖v‖ < ‖s.P v‖  ⊢ False
  nlinarith [mul_nonneg s.Npos.le (norm_nonneg v)]

lemma hardy_D (e : V) : ‖s.D e‖ ^ 2 ≤ 2 * (‖s.h e‖ ^ 2 / (α - l) ^ 2) + α ^ 2 * ‖e‖ ^ 2 := by
  have hl := s.hl; have hα := sub_pos.2 s.hα
  --> hl : 1 < l;  hα : 0 < α - l
  set w := s.D e with hw
  --> ⊢ ‖w‖ ^ 2 ≤ 2 * (‖s.h e‖ ^ 2 / (α - l) ^ 2) + α ^ 2 * ‖e‖ ^ 2
  have h1 : ⟪s.h e, s.X w⟫ = _ := s.Ds w (s.X w)
  --> h1 : ⟪s.h e, s.X w⟫ = ⟪w, s.D (s.X w)⟫ - ⟪s.X w, s.X (s.D (s.X w))⟫
  have h2 : ⟪s.h e, s.X w⟫ = ⟪s.D (s.X (s.X w) - w) + (2 * α) • s.X w, s.X w⟫ := rfl
  have h3 := s.h_inner e e
  --> h3 : ⟪s.h e, e⟫ = ⟪s.D e, s.D e⟫ - ⟪s.X (s.D e), s.X (s.D e)⟫
  rw [map_sub, s.DX (s.X w)] at h2
  --> h2 : ⟪s.h e, s.X w⟫ = ⟪s.X (s.D (s.X w)) + (1 - l) • s.X w + l • s.P (s.X w) - s.D w + (2 * α) • s.X w, s.X w⟫
  rw [real_inner_comm _ w, real_inner_comm (s.X (s.D _)) (s.X w)] at h1
  --> h1 : ⟪s.h e, s.X w⟫ = ⟪s.D (s.X w), w⟫ - ⟪s.X (s.D (s.X w)), s.X w⟫
  nth_rw 1 [s.DX w] at h1
  --> h1 : ⟪s.h e, s.X w⟫ = ⟪s.X (s.D w) + (1 - l) • w + l • s.P w, w⟫ - ⟪s.X (s.D (s.X w)), s.X w⟫
  simp only [inner_add_left, inner_sub_left, real_inner_smul_left, real_inner_self_eq_norm_sq, s.P_inner, ← hw, s.Xs (s.D w)] at h1 h2 h3
  --> h1 : ⟪s.h e, s.X w⟫ = ⟪s.D w, s.X w⟫ + (1 - l) * ‖w‖ ^ 2 + l * (‖s.P w‖ ^ 2 / ↑N) - ⟪s.X (s.D (s.X w)), s.X w⟫
  --> h2 : ⟪s.h e, s.X w⟫ = ⟪s.X (s.D (s.X w)), s.X w⟫ + (1 - l) * ‖s.X w‖ ^ 2 + l * (‖s.P (s.X w)‖ ^ 2 / ↑N) - ⟪s.D w, s.X w⟫ + 2 * α * ‖s.X w‖ ^ 2
  --> h3 : ⟪s.h e, e⟫ = ‖w‖ ^ 2 - ‖s.X w‖ ^ 2
  have b := pow_le_pow_left₀ (norm_nonneg _) (s.Xle w) 2
  --> b : ‖s.X w‖ ^ 2 ≤ ‖w‖ ^ 2
  have c1 := (real_inner_le_norm (s.h e) (s.X w)).trans (mul_le_mul_of_nonneg_left (s.Xle w) (norm_nonneg _))
  --> c1 : ⟪s.h e, s.X w⟫ ≤ ‖s.h e‖ * ‖w‖
  have c2 := mul_le_mul_of_nonneg_left (real_inner_le_norm (s.h e) e) (by linarith : 0 ≤ α)
  --> c2 : α * ⟪s.h e, e⟫ ≤ α * (‖s.h e‖ * ‖e‖)
  have c3 : 0 ≤ l * (‖s.P w‖ ^ 2 / N + ‖s.P (s.X w)‖ ^ 2 / N) := by positivity
  obtain ⟨H, hH⟩ : ∃ H, ‖s.h e‖ = (α - l) * H := ⟨_, (mul_div_cancel₀ _ hα.ne').symm⟩
  rw [hH] at c1 c2 ⊢; rw [h3] at c2
  --> c2 : α * (‖w‖ ^ 2 - ‖s.X w‖ ^ 2) ≤ α * ((α - l) * H * ‖e‖);  c1 : ⟪s.h e, s.X w⟫ ≤ (α - l) * H * ‖w‖
  --> ⊢ ‖w‖ ^ 2 ≤ 2 * (((α - l) * H) ^ 2 / (α - l) ^ 2) + α ^ 2 * ‖e‖ ^ 2
  have : ‖w‖ ^ 2 ≤ H * ‖w‖ + α * H * ‖e‖ := le_of_mul_le_mul_left (by nlinarith [sq_nonneg ‖w‖, sq_nonneg ‖s.X w‖]) hα
  rw [mul_pow, mul_div_cancel_left₀ _ (by positivity)]
  --> ⊢ ‖w‖ ^ 2 ≤ 2 * H ^ 2 + α ^ 2 * ‖e‖ ^ 2
  linarith [sq_nonneg (H - ‖w‖), sq_nonneg (H - α * ‖e‖)]

namespace Real
variable {s} {L : ℝ} (R : s.Real L)
def kn (v : V) : ℝ := √(R.K v v)
lemma kn0 (v) : 0 ≤ R.kn v := Real.sqrt_nonneg _
lemma kn_sq (v) : R.K v v = R.kn v ^ 2 := (Real.sq_sqrt (R.nonneg v)).symm
lemma cs (u v) : |R.K u v| ≤ R.kn u * R.kn v := by
  rw [kn, kn, ← Real.sqrt_mul (R.nonneg u)]
  --> ⊢ |(R.K u) v| ≤ √((R.K u) u * (R.K v) v)
  exact Real.abs_le_sqrt (by simpa [sq, R.symm v u] using LinearMap.BilinForm.apply_mul_apply_le_of_forall_zero_le R.K R.nonneg u v)
lemma kn_add (u v) : R.kn (u + v) ≤ R.kn u + R.kn v := Real.sqrt_le_iff.2 ⟨add_nonneg (R.kn0 u) (R.kn0 v), by
  --> ⊢ (R.K (u + v)) (u + v) ≤ (R.kn u + R.kn v) ^ 2
  simp only [map_add, LinearMap.add_apply, R.symm v u, kn_sq]; /-> ⊢ R.kn u ^ 2 + (R.K u) v + ((R.K u) v + R.kn v ^ 2) ≤ (R.kn u + R.kn v) ^ 2 -/ linarith [le_of_abs_le (R.cs u v)]⟩
lemma kn_X (v) : R.kn (s.X v) ≤ R.kn v := Real.sqrt_le_sqrt (R.Xle v)
lemma kn_Y (v) : R.kn (s.Y v) = ‖v‖ := by simp [kn, R.YY]

/-- Hardy's inequality at the ends of the interval. -/
lemma hardy_K (hν : 1 - l + l * N < α) (e : V) :
    R.K e e ≤ 4 / (α - (1 - l + l * N)) ^ 2 * (α ^ 2 * ‖e‖ ^ 2 + ‖s.h e‖ ^ 2 / (α - l) ^ 2) := by
  have h := R.hardy e
  --> h : 2 * α * (R.K (s.X e)) (s.X e) ≤ 2 * (R.K (s.X e)) (s.Y (s.D e)) + (1 - l + l * ↑N) * ((R.K e) e + (R.K (s.X e)) (s.X e))
  have ν0 : 0 ≤ 1 - l + l * N := by have : (1 : ℝ) ≤ N := (by exact_mod_cast s.hN); nlinarith [s.hl]
  generalize 1 - l + l * N = ν at *
  --> ν : ℝ;  hν : ν < α
  --> h : 2 * α * (R.K (s.X e)) (s.X e) ≤ 2 * (R.K (s.X e)) (s.Y (s.D e)) + ν * ((R.K e) e + (R.K (s.X e)) (s.X e))
  --> ν0 : 0 ≤ ν  ⊢ (R.K e) e ≤ 4 / (α - ν) ^ 2 * (α ^ 2 * ‖e‖ ^ 2 + ‖s.h e‖ ^ 2 / (α - l) ^ 2)
  have c1 := (le_of_abs_le (R.cs (s.X e) (s.Y (s.D e)))).trans (mul_le_mul_of_nonneg_right (R.kn_X e) (R.kn0 _))
  --> c1 : (R.K (s.X e)) (s.Y (s.D e)) ≤ R.kn e * R.kn (s.Y (s.D e))
  have c2 := le_of_abs_le (R.cs e (s.Y e))
  --> c2 : (R.K e) (s.Y e) ≤ R.kn e * R.kn (s.Y e)
  rw [kn_Y] at c1 c2
  --> c1 : (R.K (s.X e)) (s.Y (s.D e)) ≤ R.kn e * ‖s.D e‖;  c2 : (R.K e) (s.Y e) ≤ R.kn e * ‖e‖
  rw [Y, map_sub, ← R.KX] at c2
  --> c2 : (R.K e) e - (R.K (s.X e)) (s.X e) ≤ R.kn e * ‖e‖
  have x := R.Xle e
  --> x : (R.K (s.X e)) (s.X e) ≤ (R.K e) e
  rw [R.kn_sq e] at h c2 x ⊢
  --> h : 2 * α * (R.K (s.X e)) (s.X e) ≤ 2 * (R.K (s.X e)) (s.Y (s.D e)) + ν * (R.kn e ^ 2 + (R.K (s.X e)) (s.X e))
  --> c2 : R.kn e ^ 2 - (R.K (s.X e)) (s.X e) ≤ R.kn e * ‖e‖;  x : (R.K (s.X e)) (s.X e) ≤ R.kn e ^ 2
  --> ⊢ R.kn e ^ 2 ≤ 4 / (α - ν) ^ 2 * (α ^ 2 * ‖e‖ ^ 2 + ‖s.h e‖ ^ 2 / (α - l) ^ 2)
  have p := sub_pos.2 hν
  --> p : 0 < α - ν
  have : (α - ν) * R.kn e ^ 2 ≤ R.kn e * (‖s.D e‖ + α * ‖e‖) := by nlinarith
  rw [div_mul_eq_mul_div, le_div_iff₀ (by positivity)]
  --> ⊢ R.kn e ^ 2 * (α - ν) ^ 2 ≤ 4 * (α ^ 2 * ‖e‖ ^ 2 + ‖s.h e‖ ^ 2 / (α - l) ^ 2)
  linarith [mul_le_mul_of_nonneg_left this p.le, sq_nonneg ((α - ν) * R.kn e - (‖s.D e‖ + α * ‖e‖)), sq_nonneg (‖s.D e‖ - α * ‖e‖), s.hardy_D e]
end Real
end Sys

abbrev Edge (N : ℕ) := (Fin N → ℤ) × Dir N
abbrev Slot := (_ : ℕ) × ℕ
def flip (x : Edge N) : Edge N := (mv x.1 x.2, op x.2)
@[simp] lemma flip_flip (x : Edge N) : flip (flip x) = x := by simp [flip]

def ext (I : Finset Slot) (e : Slot → Edge N) (a : Slot → ℝ) (x : Edge N) : ℝ := ∑ i ∈ I, a i * if e i = x then 1 else 0
lemma ext_at {I : Finset Slot} {e : Slot → Edge N} (h : Set.InjOn e I) (a) {i} (hi : i ∈ I) : ext I e a (e i) = a i := by
  rw [ext, sum_eq_single_of_mem i hi fun j hj k => by simp [h.ne hj hi k]]; /-> ⊢ (a i * if e i = e i then 1 else 0) = a i -/ simp
lemma ext_off {I : Finset Slot} {e : Slot → Edge N} (a) {x} (h : ¬∃ i ∈ I, e i = x) : ext I e a x = 0 :=
  sum_eq_zero fun i hi => by rw [if_neg fun k => h ⟨i, hi, k⟩, mul_zero]

/-- Distinct partitions, each with a list of all its edges. -/
structure Side (N : ℕ) where
  n : ℕ
  deg : ℕ → ℕ
  κ : ℕ → Fin N → ℤ
  dir : ℕ → ℕ → Dir N
  part : ∀ v < n, Part (κ v)
  inj : ∀ v < n, ∀ u < n, κ v = κ u → v = u
  dinj : ∀ v < n, ∀ s < deg v, ∀ t < deg v, dir v s = dir v t → s = t
  valid : ∀ v < n, ∀ a, Part (mv (κ v) a) ↔ ∃ s < deg v, dir v s = a

def wgt (α t x : ℝ) : ℝ := (1 - x - (α + 1 / 2)) / (1 - x - (α + 1 / 2) + t)
def hw (N : ℕ) (l α x : ℝ) : ℝ := 4 / (α - (1 - l + l * N)) ^ 2 *
  (α ^ 2 + (1 - x - (α + 1 / 2)) ^ 2 * (5 / 4 * (1 - x + (α + 1 / 2) - l) ^ 2 + 5 * (l * N) ^ 2) / (α - l) ^ 2)

namespace Side
variable (S T : Side N) {s : Sys N l α V} (B : s.Basis)
def I : Finset Slot := (range S.n).sigma fun v => range (S.deg v)
def e (i : Slot) : Edge N := (S.κ i.1, S.dir i.1 i.2)
def z (l α : ℝ) (i : Slot) : ℝ := zt (ze l α (S.κ i.1)) (S.dir i.1 i.2)
def sp (l α : ℝ) (i : Slot) : ℝ := √(rate l α (S.κ i.1) (S.dir i.1 i.2))
def M (l α : ℝ) (a : Slot → ℝ) (i : Slot) : ℝ := (S.z l α i - (α + 1 / 2)) / (S.z l α i + S.z l α i - l) * a i -
  S.sp l α i * ∑ t ∈ range (S.deg i.1), l / (S.z l α i + S.z l α ⟨i.1, t⟩ - l) * (S.sp l α ⟨i.1, t⟩ * a ⟨i.1, t⟩)
def tr (l α : ℝ) (a : Slot → ℝ) (v : ℕ) : ℝ := ∑ t ∈ range (S.deg v), S.sp l α ⟨v, t⟩ * a ⟨v, t⟩
def syn (a : Slot → ℝ) : V := ∑ i ∈ S.I, a i • B.f (S.κ i.1) (S.dir i.1 i.2)
def syn' (a : Slot → ℝ) : V := ∑ i ∈ S.I, a i • B.f (mv (S.κ i.1) (S.dir i.1 i.2)) (op (S.dir i.1 i.2))
def sca (φ : ℕ → ℝ) : V := ∑ v ∈ range S.n, φ v • B.J (S.κ v)
def size (l α t : ℝ) (d : Slot → ℝ) : ℝ := ∑ i ∈ S.I, wgt α t (S.z l α i) * d i ^ 2
/-- `a` and `b` are one function on the edges that join `S` to `T`. -/
def Shared (a b : Slot → ℝ) : Prop := ∀ F : Edge N → ℝ, ∑ i ∈ S.I, a i * F (flip (S.e i)) = ∑ i ∈ T.I, b i * F (T.e i)

lemma mem {S : Side N} {i : Slot} : i ∈ S.I ↔ i.1 < S.n ∧ i.2 < S.deg i.1 := by simp [I]
lemma ok {S : Side N} {i : Slot} (h : i ∈ S.I) : Part (S.κ i.1) ∧ Part (mv (S.κ i.1) (S.dir i.1 i.2)) :=
  ⟨S.part _ (mem.1 h).1, (S.valid _ (mem.1 h).1 _).2 ⟨_, (mem.1 h).2, rfl⟩⟩
lemma e_inj : Set.InjOn S.e S.I := by
  rintro ⟨v, s⟩ h ⟨u, t⟩ k e
  --> v s : ℕ;  h : ⟨v, s⟩ ∈ ↑S.I;  u t : ℕ;  k : ⟨u, t⟩ ∈ ↑S.I;  e : S.e ⟨v, s⟩ = S.e ⟨u, t⟩
  --> ⊢ ⟨v, s⟩ = ⟨u, t⟩
  obtain rfl := S.inj v (mem.1 h).1 u (mem.1 k).1 congr(($e).1)
  --> k : ⟨v, t⟩ ∈ ↑S.I;  e : S.e ⟨v, s⟩ = S.e ⟨v, t⟩  ⊢ ⟨v, s⟩ = ⟨v, t⟩
  rw [S.dinj v (mem.1 h).1 s (mem.1 h).2 t (mem.1 k).2 congr(($e).2)]
lemma f_inj : Set.InjOn (fun i => flip (S.e i)) S.I := fun _ h _ k e => S.e_inj h k (by simpa using congrArg flip e)

lemma sum_dir {W : Type*} [AddCommMonoid W] {v} (hv : v < S.n) {F : Dir N → W} (h : ∀ a, ¬Part (mv (S.κ v) a) → F a = 0) :
    ∑ a, F a = ∑ t ∈ range (S.deg v), F (S.dir v t) :=
  (sum_of_injOn (S.dir v) (fun s hs t ht => S.dinj v hv s (mem_range.1 hs) t (mem_range.1 ht)) (fun _ _ => mem_univ _)
    (fun a _ k => h a (by simpa [S.valid v hv] using k)) fun _ _ => rfl).symm

lemma inner_local (a) {i} (hi : i ∈ S.I) : ⟪B.f (S.κ i.1) (S.dir i.1 i.2), S.syn B a⟫ =
    ∑ t ∈ range (S.deg i.1), a ⟨i.1, t⟩ * ⟪B.f (S.κ i.1) (S.dir i.1 i.2), B.f (S.κ i.1) (S.dir i.1 t)⟫ := by
  have h := (mem.1 hi).1
  --> h : i.fst < S.n
  simp only [syn, I, sum_sigma, inner_sum, inner_smul_right]
  --> ⊢ ∑ x ∈ range S.n, ∑ x_1 ∈ range (S.deg x), a ⟨x, x_1⟩ * ⟪B.f (S.κ i.fst) (S.dir i.fst i.snd), B.f (S.κ x) (S.dir x x_1)⟫ = …
  exact sum_eq_single_of_mem i.1 (mem_range.2 h) fun u hu k => sum_eq_zero fun t _ => mul_eq_zero_of_right _
    (B.orth _ _ _ _ (S.part _ h) (S.part u (mem_range.1 hu)) fun e => k (S.inj _ h _ (mem_range.1 hu) e).symm)

lemma inner_syn (a) {i} (hi : i ∈ S.I) : ⟪B.f (S.κ i.1) (S.dir i.1 i.2), S.syn B a⟫ = S.M l α a i := by
  obtain ⟨h1, h2⟩ := mem.1 hi
  --> h1 : i.fst < S.n;  h2 : i.snd < S.deg i.fst
  rw [S.inner_local B a hi, M, eq_sub_iff_add_eq, mul_sum, ← sum_add_distrib, sum_eq_single_of_mem i.2 (mem_range.2 h2)]
  --> ⊢ a ⟨i.fst, i.snd⟩ * ⟪B.f (S.κ i.fst) (S.dir i.fst i.snd), B.f (S.κ i.fst) (S.dir i.fst i.snd)⟫ + S.sp l α i * (l / (S.z l α i + S.z l α ⟨i.fst, i.snd⟩ - l) * (S.sp l α ⟨i.fst, i.snd⟩ * a ⟨i.fst, i.snd⟩)) = (S.z l α i - (α + 1 / 2)) / (S.z l α i + S.z l α i - l) * a i
  · rw [B.gram _ _ _ (ok hi).1 (ok hi).2, if_pos rfl]; simp only [z, sp]; ring
  --> ⊢ ∀ b ∈ range (S.deg i.fst), b ≠ i.snd → a ⟨i.fst, b⟩ * ⟪B.f (S.κ i.fst) (S.dir i.fst i.snd), B.f (S.κ i.fst) (S.dir i.fst b)⟫ + S.sp l α i * (l / (S.z l α i + S.z l α ⟨i.fst, b⟩ - l) * (S.sp l α ⟨i.fst, b⟩ * a ⟨i.fst, b⟩)) = 0
  · intro t ht k
    --> t : ℕ;  ht : t ∈ range (S.deg i.fst);  k : t ≠ i.snd
    --> ⊢ a ⟨i.fst, t⟩ * ⟪B.f (S.κ i.fst) (S.dir i.fst i.snd), B.f (S.κ i.fst) (S.dir i.fst t)⟫ + S.sp l α i * (l / (S.z l α i + S.z l α ⟨i.fst, t⟩ - l) * (S.sp l α ⟨i.fst, t⟩ * a ⟨i.fst, t⟩)) = 0
    rw [B.gram _ _ _ (ok hi).1 (ok (i := ⟨i.1, t⟩) (mem.2 ⟨h1, mem_range.1 ht⟩)).2,
      if_neg fun e => k (S.dinj _ h1 _ h2 _ (mem_range.1 ht) e).symm]
    --> ⊢ a ⟨i.fst, t⟩ * ((0 - l * √(rate l α (S.κ i.fst) (S.dir i.fst i.snd)) * √(rate l α (S.κ i.fst) (S.dir ⟨i.fst, t⟩.fst ⟨i.fst, t⟩.snd))) / (zt (ze l α (S.κ i.fst)) (S.dir i.fst i.snd) + zt (ze l α (S.κ i.fst)) (S.dir ⟨i.fst, t⟩.fst ⟨i.fst, t⟩.snd) - l)) + … = 0
    simp only [z, sp]; /-> ⊢ a ⟨i.fst, t⟩ * ((0 - … * √(rate l α (S.κ i.fst) (S.dir i.fst t))) / (… + zt (ze l α (S.κ i.fst)) (S.dir i.fst t) - l)) + √(rate l α (S.κ i.fst) (S.dir i.fst i.snd)) * (l / (zt (ze l α (S.κ i.fst)) (S.dir i.fst i.snd) + zt (ze l α (S.κ i.fst)) (S.dir i.fst t) - l) * (√(rate l α (S.κ i.fst) (S.dir i.fst t)) * a ⟨i.fst, t⟩)) = 0 -/ ring

lemma syn_inner (a b) : ⟪S.syn B a, S.syn B b⟫ = ∑ i ∈ S.I, a i * S.M l α b i := by
  rw [syn, sum_inner]; /-> ⊢ ∑ i ∈ S.I, ⟪a i • B.f (S.κ i.fst) (S.dir i.fst i.snd), S.syn B b⟫ = ∑ i ∈ S.I, a i * S.M l α b i -/ exact sum_congr rfl fun i hi => by rw [real_inner_smul_left, S.inner_syn B b hi]

lemma X_syn (a) : s.X (S.syn B a) = S.syn' B (S.M l α a) := by
  rw [syn', sum_congr rfl fun i hi => by rw [← S.inner_syn B a hi, S.inner_local B a hi]]
  --> ⊢ s.X (S.syn B a) = ∑ i ∈ S.I, (∑ t ∈ range (S.deg i.fst), a ⟨i.fst, t⟩ * ⟪B.f (S.κ i.fst) (S.dir i.fst i.snd), B.f (S.κ i.fst) (S.dir i.fst t)⟫) • B.f (mv (S.κ i.fst) (S.dir i.fst i.snd)) (op (S.dir i.fst i.snd))
  simp only [syn, I, sum_sigma, map_sum, map_smul, sum_smul]
  --> ⊢ ∑ x ∈ range S.n, ∑ x_1 ∈ range (S.deg x), a ⟨x, x_1⟩ • s.X (B.f (S.κ x) (S.dir x x_1)) = ∑ x ∈ range S.n, ∑ x_1 ∈ range (S.deg x), ∑ x_2 ∈ range (S.deg x), (a ⟨x, x_2⟩ * ⟪B.f (S.κ x) (S.dir x x_1), B.f (S.κ x) (S.dir x x_2)⟫) • B.f (mv (S.κ x) (S.dir x x_1)) (op (S.dir x x_1))
  refine sum_congr rfl fun v hv => ?_
  --> v : ℕ;  hv : v ∈ range S.n
  --> ⊢ ∑ x ∈ range (S.deg v), a ⟨v, x⟩ • s.X (B.f (S.κ v) (S.dir v x)) = ∑ x ∈ range (S.deg v), ∑ x_1 ∈ range (S.deg v), (a ⟨v, x_1⟩ * ⟪B.f (S.κ v) (S.dir v x), B.f (S.κ v) (S.dir v x_1)⟫) • B.f (mv (S.κ v) (S.dir v x)) (op (S.dir v x))
  have p := S.part v (mem_range.1 hv)
  --> p : Part (S.κ v)
  rw [sum_comm]
  --> ⊢ … = ∑ y ∈ range (S.deg v), ∑ x ∈ range (S.deg v), (a ⟨v, y⟩ * ⟪B.f (S.κ v) (S.dir v x), B.f (S.κ v) (S.dir v y)⟫) • …
  refine sum_congr rfl fun t _ => ?_
  --> t : ℕ;  x✝ : t ∈ range (S.deg v)
  --> ⊢ a ⟨v, t⟩ • s.X (B.f (S.κ v) (S.dir v t)) = ∑ x ∈ range (S.deg v), (a ⟨v, t⟩ * ⟪B.f (S.κ v) (S.dir v x), B.f (S.κ v) (S.dir v t)⟫) • …
  rw [B.Xf _ _ p, S.sum_dir (mem_range.1 hv) fun a h => by simp [B.f0 _ _ p h]]
  --> ⊢ a ⟨v, t⟩ • ∑ t_1 ∈ range (S.deg v), ⟪B.f (S.κ v) (S.dir v t_1), B.f (S.κ v) (S.dir v t)⟫ • B.f (mv (S.κ v) (S.dir v t_1)) (op (S.dir v t_1)) = …
  simp only [smul_sum, smul_smul]

lemma fJ {κ} (h : Part κ) (a) : ⟪B.f κ a, B.J κ⟫ = √(rate l α κ a) := by
  rw [s.inner_scalar (B.PJ κ h), B.Pf κ a h, real_inner_smul_left, B.JJ κ h, mul_div_cancel_right₀ _ s.Npos.ne']

lemma sca_syn (φ) : S.sca B φ = S.syn B fun i => S.sp l α i * φ i.1 := by
  rw [syn, I, sum_sigma]
  --> ⊢ S.sca B φ = ∑ a ∈ range S.n, ∑ s_1 ∈ range (S.deg a), (S.sp l α ⟨a, s_1⟩ * φ ⟨a, s_1⟩.fst) • B.f (S.κ ⟨a, s_1⟩.fst) (S.dir ⟨a, s_1⟩.fst ⟨a, s_1⟩.snd)
  refine sum_congr rfl fun v hv => ?_
  --> v : ℕ;  hv : v ∈ range S.n
  --> ⊢ φ v • B.J (S.κ v) = ∑ s_1 ∈ range (S.deg v), (S.sp l α ⟨v, s_1⟩ * φ ⟨v, s_1⟩.fst) • B.f (S.κ ⟨v, s_1⟩.fst) (S.dir ⟨v, s_1⟩.fst ⟨v, s_1⟩.snd)
  have p := S.part v (mem_range.1 hv)
  --> p : Part (S.κ v)
  rw [B.Jf _ p, S.sum_dir (mem_range.1 hv) fun a h => by simp [rate_invalid p h]]
  --> ⊢ φ v • ∑ t ∈ range (S.deg v), √(rate l α (S.κ v) (S.dir v t)) • B.f (S.κ v) (S.dir v t) = …
  simp only [smul_sum, smul_smul, sp, mul_comm]

lemma M_sca (B : s.Basis) (φ : ℕ → ℝ) {i} (hi : i ∈ S.I) : S.M l α (fun i => S.sp l α i * φ i.1) i = S.sp l α i * φ i.1 := by
  have p := (ok hi).1
  --> p : Part (S.κ i.fst)
  rw [← S.inner_syn B _ hi, S.inner_local B _ hi, sp, ← fJ B p, B.Jf _ p,
    S.sum_dir (mem.1 hi).1 fun a h => by simp [rate_invalid p h], inner_sum, sum_mul]
  --> ⊢ ∑ t ∈ range (S.deg i.fst), S.sp l α ⟨i.fst, t⟩ * φ ⟨i.fst, t⟩.fst * ⟪B.f (S.κ i.fst) (S.dir i.fst i.snd), B.f (S.κ i.fst) (S.dir i.fst t)⟫ = ∑ i_1 ∈ range (S.deg i.fst), ⟪B.f (S.κ i.fst) (S.dir i.fst i.snd), √(rate l α (S.κ i.fst) (S.dir i.fst i_1)) • B.f (S.κ i.fst) (S.dir i.fst i_1)⟫ * φ i.fst
  exact sum_congr rfl fun t _ => by rw [inner_smul_right, sp]; /-> t : ℕ;  x✝ : t ∈ range (S.deg i.fst)  ⊢ √(rate l α (S.κ ⟨i.fst, t⟩.fst) (S.dir ⟨i.fst, t⟩.fst ⟨i.fst, t⟩.snd)) * φ ⟨i.fst, t⟩.fst * … = √(rate l α (S.κ i.fst) (S.dir i.fst t)) * ⟪B.f (S.κ i.fst) (S.dir i.fst i.snd), B.f (S.κ i.fst) (S.dir i.fst t)⟫ * φ i.fst -/ ring

lemma X_sca (φ) : s.X (S.sca B φ) = S.syn' B fun i => S.sp l α i * φ i.1 := by
  rw [sca_syn, X_syn]; /-> ⊢ S.syn' B (S.M l α fun i => S.sp l α i * φ i.fst) = S.syn' B fun i => S.sp l α i * φ i.fst -/ exact sum_congr rfl fun i hi => by rw [S.M_sca B φ hi]

lemma P_sca (φ) : s.P (S.sca B φ) = (N : ℝ) • S.sca B φ := by
  rw [sca, map_sum, smul_sum]; /-> ⊢ ∑ x ∈ range S.n, s.P (φ x • B.J (S.κ x)) = ∑ x ∈ range S.n, ↑N • φ x • B.J (S.κ x) -/ exact sum_congr rfl fun v hv => by rw [map_smul, B.PJ _ (S.part v (mem_range.1 hv)), smul_comm]

lemma P_syn (a) : s.P (S.syn B a) = S.sca B (S.tr l α a) := by
  simp only [syn, I, sum_sigma, map_sum, sca, tr, sum_smul]
  --> ⊢ ∑ x ∈ range S.n, ∑ x_1 ∈ range (S.deg x), s.P (a ⟨x, x_1⟩ • B.f (S.κ x) (S.dir x x_1)) = ∑ v ∈ range S.n, ∑ i ∈ range (S.deg v), (S.sp l α ⟨v, i⟩ * a ⟨v, i⟩) • B.J (S.κ v)
  exact sum_congr rfl fun v hv => sum_congr rfl fun t _ => by rw [map_smul, B.Pf _ _ (S.part v (mem_range.1 hv)), sp]; /-> v : ℕ;  hv : v ∈ range S.n;  t : ℕ;  x✝ : t ∈ range (S.deg v)  ⊢ a ⟨v, t⟩ • √(rate l α (S.κ v) (S.dir v t)) • B.J (S.κ v) = (√(rate l α (S.κ ⟨v, t⟩.fst) (S.dir ⟨v, t⟩.fst ⟨v, t⟩.snd)) * a ⟨v, t⟩) • B.J (S.κ v) -/ module

lemma sca_norm (φ) : ‖S.sca B φ‖ ^ 2 = N * ∑ v ∈ range S.n, φ v ^ 2 := by
  rw [← real_inner_self_eq_norm_sq, sca_syn, syn_inner, sum_congr rfl fun i hi => by rw [S.M_sca B φ hi], I, sum_sigma, mul_sum]
  --> ⊢ ∑ a ∈ range S.n, ∑ s ∈ range (S.deg a), S.sp l α ⟨a, s⟩ * φ ⟨a, s⟩.fst * (S.sp l α ⟨a, s⟩ * φ ⟨a, s⟩.fst) = ∑ i ∈ range S.n, ↑N * φ i ^ 2
  refine sum_congr rfl fun v hv => ?_
  --> v : ℕ;  hv : v ∈ range S.n
  --> ⊢ ∑ s ∈ range (S.deg v), S.sp l α ⟨v, s⟩ * φ ⟨v, s⟩.fst * (S.sp l α ⟨v, s⟩ * φ ⟨v, s⟩.fst) = ↑N * φ v ^ 2
  have p := S.part v (mem_range.1 hv)
  --> p : Part (S.κ v)
  rw [← B.JJ _ p]; nth_rw 1 [B.Jf _ p]
  --> ⊢ … = ⟪∑ a, √(rate l α (S.κ v) a) • B.f (S.κ v) a, B.J (S.κ v)⟫ * φ v ^ 2
  rw [S.sum_dir (mem_range.1 hv) fun a h => by simp [rate_invalid p h], sum_inner, sum_mul]
  --> ⊢ … = ∑ i ∈ range (S.deg v), ⟪√(rate l α (S.κ v) (S.dir v i)) • B.f (S.κ v) (S.dir v i), B.J (S.κ v)⟫ * φ v ^ 2
  exact sum_congr rfl fun t _ => by rw [real_inner_smul_left, fJ B p, sp]; /-> t : ℕ;  x✝ : t ∈ range (S.deg v)  ⊢ √(rate l α (S.κ ⟨v, t⟩.fst) (S.dir ⟨v, t⟩.fst ⟨v, t⟩.snd)) * φ ⟨v, t⟩.fst * (√(rate l α (S.κ ⟨v, t⟩.fst) (S.dir ⟨v, t⟩.fst ⟨v, t⟩.snd)) * φ ⟨v, t⟩.fst) = √(rate l α (S.κ v) (S.dir v t)) * √(rate l α (S.κ v) (S.dir v t)) * φ v ^ 2 -/ ring

lemma YD_syn (a) : s.Y (s.D (S.syn B a)) = S.syn' B (fun i => (S.z l α i - (α + 1 / 2)) * a i) -
    s.X (S.syn B fun i => (S.z l α i - (α + 1 / 2)) * a i) := by
  simp only [Sys.Y, syn, syn', map_sum, map_smul, ← sum_sub_distrib, z]
  --> ⊢ ∑ x ∈ S.I, (a x • s.D (B.f (S.κ x.fst) (S.dir x.fst x.snd)) - a x • s.X (s.X (s.D (B.f (S.κ x.fst) (S.dir x.fst x.snd))))) = ∑ x ∈ S.I, (((zt (ze l α (S.κ x.fst)) (S.dir x.fst x.snd) - (α + 1 / 2)) * a x) • B.f (mv (S.κ x.fst) (S.dir x.fst x.snd)) (op (S.dir x.fst x.snd)) - ((zt (ze l α (S.κ x.fst)) (S.dir x.fst x.snd) - (α + 1 / 2)) * a x) • s.X (B.f (S.κ x.fst) (S.dir x.fst x.snd)))
  refine sum_congr rfl fun i hi => ?_
  --> i : Slot;  hi : i ∈ S.I
  --> ⊢ a i • s.D (B.f (S.κ i.fst) (S.dir i.fst i.snd)) - a i • s.X (s.X (s.D (B.f (S.κ i.fst) (S.dir i.fst i.snd)))) = ((zt (ze l α (S.κ i.fst)) (S.dir i.fst i.snd) - (α + 1 / 2)) * a i) • B.f (mv (S.κ i.fst) (S.dir i.fst i.snd)) (op (S.dir i.fst i.snd)) - ((zt (ze l α (S.κ i.fst)) (S.dir i.fst i.snd) - (α + 1 / 2)) * a i) • s.X (B.f (S.κ i.fst) (S.dir i.fst i.snd))
  have := B.Sf _ _ (ok hi).1 (ok hi).2
  --> this : (s.S (zt (ze l α (S.κ i.fst)) (S.dir i.fst i.snd))) (B.f (S.κ i.fst) (S.dir i.fst i.snd)) = (zt (ze l α (S.κ i.fst)) (S.dir i.fst i.snd) - (α + 1 / 2)) • B.f (mv (S.κ i.fst) (S.dir i.fst i.snd)) (op (S.dir i.fst i.snd))
  simp only [Sys.S, LinearMap.add_apply, LinearMap.sub_apply, LinearMap.smul_apply, Module.End.mul_apply] at this
  --> this : s.D … - s.X (s.X (s.D (B.f (S.κ i.fst) (S.dir i.fst i.snd)))) + … • s.X (B.f (S.κ i.fst) (S.dir i.fst i.snd)) = (zt (ze l α (S.κ i.fst)) (S.dir i.fst i.snd) - (α + 1 / 2)) • …
  linear_combination (norm := module) a i • this

lemma G_sca (φ) : s.Y (s.D (S.sca B φ)) - α • s.X (S.sca B φ) =
    S.syn' B fun i => (S.z l α i + (l * N - l + 1 / 2)) * (S.sp l α i * φ i.1) := by
  have : S.syn B (fun i => (S.z l α i - (α + 1 / 2)) * (S.sp l α i * φ i.1)) = -(2 * α + 1 - l + l * N) • S.sca B φ := by
    rw [syn, I, sum_sigma, sca, smul_sum]
    --> ⊢ ∑ a ∈ range S.n, ∑ s_1 ∈ range (S.deg a), ((S.z l α ⟨a, s_1⟩ - (α + 1 / 2)) * (S.sp l α ⟨a, s_1⟩ * φ ⟨a, s_1⟩.fst)) • B.f (S.κ ⟨a, s_1⟩.fst) (S.dir ⟨a, s_1⟩.fst ⟨a, s_1⟩.snd) = ∑ x ∈ range S.n, -(2 * α + 1 - l + l * ↑N) • φ x • B.J (S.κ x)
    refine sum_congr rfl fun v hv => ?_
    --> v : ℕ;  hv : v ∈ range S.n
    --> ⊢ ∑ s_1 ∈ range (S.deg v), ((S.z l α ⟨v, s_1⟩ - (α + 1 / 2)) * (S.sp l α ⟨v, s_1⟩ * φ ⟨v, s_1⟩.fst)) • B.f (S.κ ⟨v, s_1⟩.fst) (S.dir ⟨v, s_1⟩.fst ⟨v, s_1⟩.snd) = -(2 * α + 1 - l + l * ↑N) • φ v • B.J (S.κ v)
    have p := S.part v (mem_range.1 hv)
    --> p : Part (S.κ v)
    rw [smul_comm, ← B.zf _ p, S.sum_dir (mem_range.1 hv) fun a h => by simp [rate_invalid p h], smul_sum]
    --> ⊢ … = ∑ x ∈ range (S.deg v), φ v • (√(rate l α (S.κ v) (S.dir v x)) * (zt (ze l α (S.κ v)) (S.dir v x) - (α + 1 / 2))) • B.f (S.κ v) (S.dir v x)
    exact sum_congr rfl fun t _ => by simp only [z, sp]; /-> t : ℕ;  x✝ : t ∈ range (S.deg v)  ⊢ ((zt (ze l α (S.κ v)) (S.dir v t) - (α + 1 / 2)) * (√(rate l α (S.κ v) (S.dir v t)) * φ v)) • B.f (S.κ v) (S.dir v t) = φ v • (√(rate l α (S.κ v) (S.dir v t)) * (zt (ze l α (S.κ v)) (S.dir v t) - (α + 1 / 2))) • B.f (S.κ v) (S.dir v t) -/ module
  nth_rw 1 [sca_syn]
  --> ⊢ s.Y (s.D (S.syn B fun i => S.sp l α i * φ i.fst)) - α • s.X (S.sca B φ) = …
  rw [YD_syn, this, map_smul, X_sca]
  --> ⊢ (((S.syn' B fun i => (S.z l α i - (α + 1 / 2)) * (S.sp l α i * φ i.fst)) - -(2 * α + 1 - l + l * ↑N) • S.syn' B fun i => S.sp l α i * φ i.fst) - α • S.syn' B fun i => S.sp l α i * φ i.fst) = …
  simp only [syn', smul_sum, ← sum_sub_distrib]; exact sum_congr rfl fun _ _ => by module

lemma PG_syn (b) : s.P (s.D (s.Y (S.syn B b)) - α • s.X (S.syn B b)) =
    -s.P (S.syn' B fun i => (1 - S.z l α i + (l * N - l + 1 / 2)) * S.M l α b i) := by
  have this (u) : s.P (s.D (s.Y u) - α • s.X u) = s.P (s.Y (s.D u) - (2 - 2 * l + l * N + α) • s.X u - l • s.X (s.P u)) := by
    opsimp [Sys.Y, s.DX, s.PP]; /-> ⊢ s.P (s.D u) - (s.P (s.X (s.X (s.D u))) + (1 - l) • s.P (s.X u) + l • s.P (s.X (s.P u)) + (1 - l) • s.P (s.X u) + l • ↑N • s.P (s.X u)) - α • s.P (s.X u) = s.P (s.D u) - s.P (s.X (s.X (s.D u))) - (2 - 2 * l + l * ↑N + α) • s.P (s.X u) - l • s.P (s.X (s.P u)) -/ module
  rw [this, YD_syn, P_syn, X_sca, X_syn, X_syn, ← map_neg]; congr 1
  --> ⊢ ((S.syn' B fun i => (S.z l α i - (α + 1 / 2)) * b i) - S.syn' B (S.M l α fun i => (S.z l α i - (α + 1 / 2)) * b i) - (2 - 2 * l + l * ↑N + α) • S.syn' B (S.M l α b) - l • S.syn' B fun i => S.sp l α i * S.tr l α b i.fst) = -S.syn' B …
  simp only [syn', smul_sum, ← sum_sub_distrib, ← sum_neg_distrib]
  refine sum_congr rfl fun i hi => ?_
  --> i : Slot;  hi : i ∈ S.I  ⊢ (long)
  obtain ⟨h1, h2⟩ := mem.1 hi
  --> h1 : i.fst < S.n;  h2 : i.snd < S.deg i.fst  ⊢ (long)
  have p := (ok hi).1
  --> p : Part (S.κ i.fst)  ⊢ (long)
  have : (S.z l α i + (α + 1 / 2) - l) * S.M l α b i + S.M l α (fun i => (S.z l α i - (α + 1 / 2)) * b i) i +
      l * S.sp l α i * S.tr l α b i.1 = (S.z l α i - (α + 1 / 2)) * b i := by
    simp only [← S.inner_syn B _ hi, S.inner_local B _ hi, tr, mul_sum, ← sum_add_distrib, z, sp]
    rw [sum_eq_single_of_mem i.2 (mem_range.2 h2)]
    · linear_combination b i * (eq_div_iff (two_mul (zt (ze l α (S.κ i.1)) (S.dir i.1 i.2)) ▸ (p.reg s.hl s.hα).zne _)).1 ((B.gram _ _ _ p (ok hi).2).trans (by rw [if_pos rfl]))
    · intro t ht k
      --> t : ℕ;  ht : t ∈ range (S.deg i.fst);  k : t ≠ i.snd
      --> ⊢ (zt (ze l α (S.κ i.fst)) (S.dir i.fst i.snd) + (α + 1 / 2) - l) * (b ⟨i.fst, t⟩ * ⟪B.f (S.κ i.fst) (S.dir i.fst i.snd), B.f (S.κ i.fst) (S.dir i.fst t)⟫) + (zt (ze l α (S.κ i.fst)) (S.dir i.fst t) - (α + 1 / 2)) * b ⟨i.fst, t⟩ * ⟪B.f (S.κ i.fst) (S.dir i.fst i.snd), B.f (S.κ i.fst) (S.dir i.fst t)⟫ + l * √(rate l α (S.κ i.fst) (S.dir i.fst i.snd)) * (√(rate l α (S.κ i.fst) (S.dir i.fst t)) * b ⟨i.fst, t⟩) = 0
      have := s.pencil (B.Qf _ _ p) (B.Qf _ _ p) ((p.reg s.hl s.hα).zinj.ne fun e => k (S.dinj _ h1 _ h2 _ (mem_range.1 ht) e).symm)
      --> this : (zt (ze l α (S.κ i.fst)) (S.dir i.fst i.snd) + zt (ze l α (S.κ i.fst)) (S.dir i.fst t) - l) * ⟪B.f (S.κ i.fst) (S.dir i.fst i.snd), B.f (S.κ i.fst) (S.dir i.fst t)⟫ + l * ⟪s.P (B.f (S.κ i.fst) (S.dir i.fst i.snd)), B.f (S.κ i.fst) (S.dir i.fst t)⟫ = 0
      rw [s.Ps, B.Pf _ _ p, inner_smul_right, fJ B p] at this
      --> this : … + l * (√(rate l α (S.κ i.fst) (S.dir i.fst t)) * √(rate l α (S.κ i.fst) (S.dir i.fst i.snd))) = 0
      linear_combination b ⟨i.1, t⟩ * this
  linear_combination (norm := module) -this • B.f (mv (S.κ i.1) (S.dir i.1 i.2)) (op (S.dir i.1 i.2))

variable {t : ℝ} (t0 : 0 ≤ t) (t1 : t ≤ 2 * α)
include t0 t1

lemma wgt_ge (hl : 1 < l) {i} (hi : i ∈ S.I) : 1 / (1 + t) ≤ wgt α t (S.z l α i) := by
  have := z_valid (α := α) (a := op (S.dir i.1 i.2)) hl (ok hi).2 (by simpa using (ok hi).1)
  --> this : 1 ≤ zt (ze l α (mv (S.κ i.fst) (S.dir i.fst i.snd))) (op (S.dir i.fst i.snd)) - (α + 1 / 2) ∨ zt (ze l α (mv (S.κ i.fst) (S.dir i.fst i.snd))) (op (S.dir i.fst i.snd)) ≤ -(α + 1 / 2)
  rw [zt_op, ← z] at this
  --> this : 1 ≤ 1 - S.z l α i - (α + 1 / 2) ∨ 1 - S.z l α i ≤ -(α + 1 / 2)
  rcases this with h | h
  --> h : 1 ≤ 1 - S.z l α i - (α + 1 / 2)
  · rw [wgt, div_le_div_iff₀ (by linarith) (by linarith)]; /-> ⊢ 1 * (1 - S.z l α i - (α + 1 / 2) + t) ≤ (1 - S.z l α i - (α + 1 / 2)) * (1 + t) -/ nlinarith
  --> h : 1 - S.z l α i ≤ -(α + 1 / 2)
  · rw [wgt, ← neg_div_neg_eq (1 - _ - _), div_le_div_iff₀ (by linarith) (by linarith)]; /-> ⊢ 1 * -(1 - S.z l α i - (α + 1 / 2) + t) ≤ -(1 - S.z l α i - (α + 1 / 2)) * (1 + t) -/ nlinarith

/-- Bessel's inequality for the frame. -/
lemma bessel (d) : ‖S.syn' B d‖ ^ 2 ≤ S.size l α t d := by
  classical
  set c := ext S.I (fun i => flip (S.e i)) d with hc
  set K := S.I.image fun i => (flip (S.e i)).1
  have pK (κ) (h : κ ∈ K) : Part κ := by obtain ⟨i, hi, rfl⟩ := mem_image.1 h; /-> i : Slot;  hi : i ∈ S.I;  h : (flip (S.e i)).1 ∈ K  ⊢ Part (flip (S.e i)).1 -/ exact (ok hi).2
  have mt : Set.MapsTo (fun i => flip (S.e i)) S.I ↑(K ×ˢ (univ : Finset (Dir N))) := fun i hi => mem_product.2 ⟨mem_image_of_mem _ hi, mem_univ _⟩
  have e1 : S.syn' B d = ∑ x ∈ K ×ˢ univ, c x • B.f x.1 x.2 :=
    sum_of_injOn _ S.f_inj mt (fun x _ h => by rw [hc, ext_off d h, zero_smul]) fun i hi => by rw [hc, ext_at S.f_inj d hi]; /-> i : Slot;  hi : i ∈ S.I  ⊢ d i • B.f (mv (S.κ i.fst) (S.dir i.fst i.snd)) (op (S.dir i.fst i.snd)) = d i • B.f (flip (S.e i)).1 (flip (S.e i)).2 -/ rfl
  have zz (i) : 1 - zt (ze l α (flip (S.e i)).1) (flip (S.e i)).2 = S.z l α i := by simp [flip, zt_op, z, e]
  have e2 : S.size l α t d = ∑ x ∈ K ×ˢ univ, wgt α t (1 - zt (ze l α x.1) x.2) * c x ^ 2 :=
    sum_of_injOn _ S.f_inj mt (fun x _ h => by rw [hc, ext_off d h]; ring) fun i hi => by rw [hc, ext_at S.f_inj d hi, zz]
  have sq (x : Edge N) (m : ℝ) : 2 * (c x * m) ≤ wgt α t (1 - zt (ze l α x.1) x.2) * c x ^ 2 + |(wgt α t (1 - zt (ze l α x.1) x.2))⁻¹| * m ^ 2 := by
    by_cases h : ∃ i ∈ S.I, flip (S.e i) = x
    --> h : ∃ i ∈ S.I, flip (S.e i) = x
    · obtain ⟨i, hi, rfl⟩ := h
      --> i : Slot;  hi : i ∈ S.I
      --> ⊢ 2 * (c (flip (S.e i)) * m) ≤ wgt α t (1 - zt (ze l α (flip (S.e i)).1) (flip (S.e i)).2) * c (flip (S.e i)) ^ 2 + |(wgt α t (1 - zt (ze l α (flip (S.e i)).1) (flip (S.e i)).2))⁻¹| * m ^ 2
      have p := lt_of_lt_of_le (by positivity) (S.wgt_ge t0 t1 s.hl hi) (a := 0)
      --> p : 0 < wgt α t (S.z l α i)
      rw [zz, abs_of_pos (inv_pos.2 p)]; field_simp; /-> ⊢ 2 * c (flip (S.e i)) * m * wgt α t (S.z l α i) ≤ c (flip (S.e i)) ^ 2 * wgt α t (S.z l α i) ^ 2 + m ^ 2 -/ linarith [sq_nonneg (wgt α t (S.z l α i) * c (flip (S.e i)) - m)]
    --> h : ¬∃ i ∈ S.I, flip (S.e i) = x
    · rw [hc, ext_off d h]; simp; /-> ⊢ 0 ≤ |wgt α t (1 - zt (ze l α x.1) x.2)|⁻¹ * m ^ 2 -/ positivity
  rw [← real_inner_self_eq_norm_sq, e1, e2, sum_product, sum_product, sum_inner]
  --> ⊢ ∑ i ∈ K, ⟪∑ y, c (i, y) • B.f (i, y).1 (i, y).2, ∑ x ∈ K, ∑ y, c (x, y) • B.f (x, y).1 (x, y).2⟫ ≤ ∑ x ∈ K, ∑ y, wgt α t (1 - zt (ze l α (x, y).1) (x, y).2) * c (x, y) ^ 2
  refine sum_le_sum fun κ hκ => ?_
  --> κ : Fin N → ℤ;  hκ : κ ∈ K
  --> ⊢ ⟪∑ y, c (κ, y) • B.f (κ, y).1 (κ, y).2, …⟫ ≤ ∑ y, wgt α t (1 - zt (ze l α (κ, y).1) (κ, y).2) * c (κ, y) ^ 2
  have p := pK κ hκ
  --> p : Part κ
  rw [inner_sum, sum_eq_single_of_mem κ hκ fun κ' h k => by
    --> κ' : Fin N → ℤ;  h : κ' ∈ K;  k : κ' ≠ κ
    --> ⊢ ⟪∑ y, c (κ, y) • B.f (κ, y).1 (κ, y).2, ∑ y, c (κ', y) • B.f (κ', y).1 (κ', y).2⟫ = 0
    simp [sum_inner, inner_sum, inner_smul_left, inner_smul_right, B.orth _ _ _ _ p (pK κ' h) k.symm]]
  --> ⊢ ⟪…, ∑ y, c (κ, y) • B.f (κ, y).1 (κ, y).2⟫ ≤ …
  have h1 := B.tight κ (fun a => c (κ, a)) t p t0 t1
  --> h1 : ∑ a, (zt (ze l α κ) a - (α + 1 / 2) + t) / (zt (ze l α κ) a - (α + 1 / 2)) * ⟪B.f κ a, ∑ b, c (κ, b) • B.f κ b⟫ ^ 2 ≤ ⟪∑ b, c (κ, b) • B.f κ b, ∑ b, c (κ, b) • B.f κ b⟫
  have h2 := sum_le_sum (s := univ) fun a _ => sq (κ, a) ⟪B.f κ a, ∑ b, c (κ, b) • B.f κ b⟫
  --> h2 : ∑ i, 2 * (c (κ, i) * ⟪B.f κ i, ∑ b, c (κ, b) • B.f κ b⟫) ≤ ∑ i, (wgt α t (1 - zt (ze l α (κ, i).1) (κ, i).2) * c (κ, i) ^ 2 + |(wgt α t (1 - zt (ze l α (κ, i).1) (κ, i).2))⁻¹| * ⟪B.f κ i, ∑ b, c (κ, b) • B.f κ b⟫ ^ 2)
  have w (a) : |(wgt α t (1 - zt (ze l α κ) a))⁻¹| = (zt (ze l α κ) a - (α + 1 / 2) + t) / (zt (ze l α κ) a - (α + 1 / 2)) := by
    rw [wgt, sub_sub_cancel, inv_div, abs_eq_self]
    --> ⊢ 0 ≤ (zt (ze l α κ) a - (α + 1 / 2) + t) / (zt (ze l α κ) a - (α + 1 / 2))
    have := p.low s.hl α a.1
    --> this : α + 1 / 2 ≤ ze l α κ a.1
    unfold zt; split_ifs
    --> h✝ : a.2 = true  ⊢ 0 ≤ (-ze l α κ a.1 - (α + 1 / 2) + t) / (-ze l α κ a.1 - (α + 1 / 2))
    exacts [div_nonneg_of_nonpos (by linarith) (by linarith), div_nonneg (by linarith) (by linarith)]
  simp only [w, sum_add_distrib, ← mul_sum] at h2
  --> h2 : 2 * ∑ i, c (κ, i) * ⟪B.f κ i, ∑ b, c (κ, b) • B.f κ b⟫ ≤ ∑ x, wgt α t (1 - zt (ze l α κ) x) * c (κ, x) ^ 2 + ∑ x, (zt (ze l α κ) x - (α + 1 / 2) + t) / (zt (ze l α κ) x - (α + 1 / 2)) * ⟪B.f κ x, ∑ b, c (κ, b) • B.f κ b⟫ ^ 2
  simp only [← real_inner_smul_left _ _ (c _), ← sum_inner] at h2
  --> h2 : 2 * ⟪∑ i, c (κ, i) • B.f κ i, ∑ b, c (κ, b) • B.f κ b⟫ ≤ …
  linarith

lemma hardy {L} (R : s.Real L) (hν : 1 - l + l * N < α) (d) :
    R.K (S.syn' B d) (S.syn' B d) ≤ ∑ i ∈ S.I, wgt α t (S.z l α i) * hw N l α (S.z l α i) * d i ^ 2 := by
  set d1 := fun i => (1 - S.z l α i - (α + 1 / 2)) * (1 - S.z l α i + (α + 1 / 2) - l) * d i with h1
  set d2 := fun i => l * (1 - S.z l α i - (α + 1 / 2)) * d i with h2
  have e : s.h (S.syn' B d) = S.syn' B d1 + s.P (S.syn' B d2) := by
    simp only [syn', map_sum, map_smul, ← sum_add_distrib, h1, h2, z]
    refine sum_congr rfl fun i hi => ?_
    --> i : Slot;  hi : i ∈ S.I  ⊢ (long)
    have := B.Qf _ (op (S.dir i.1 i.2)) (ok hi).2
    --> this : (s.Q (zt (ze l α (mv (S.κ i.fst) (S.dir i.fst i.snd))) (op (S.dir i.fst i.snd)))) (B.f (mv (S.κ i.fst) (S.dir i.fst i.snd)) (op (S.dir i.fst i.snd))) = 0
    --> ⊢ (long)
    simp only [zt_op, Sys.Q, LinearMap.sub_apply, LinearMap.smul_apply, Module.End.one_apply] at this
    --> this : s.h … - ((1 - zt (ze l α (S.κ i.fst)) (S.dir i.fst i.snd) - (α + 1 / 2)) * (1 - zt (ze l α (S.κ i.fst)) (S.dir i.fst i.snd) + (α + 1 / 2) - l)) • B.f (mv (S.κ i.fst) (S.dir i.fst i.snd)) (op (S.dir i.fst i.snd)) - (l * (1 - zt (ze l α (S.κ i.fst)) (S.dir i.fst i.snd) - (α + 1 / 2))) • s.P (B.f (mv (S.κ i.fst) (S.dir i.fst i.snd)) (op (S.dir i.fst i.snd))) = 0
    --> ⊢ (long)
    linear_combination (norm := module) d i • this
  have b := S.bessel B t0 t1
  --> b : ∀ (d : Slot → ℝ), ‖S.syn' B d‖ ^ 2 ≤ S.size l α t d
  have k : ‖s.h (S.syn' B d)‖ ^ 2 ≤ 5 / 4 * S.size l α t d1 + 5 * (N ^ 2 * S.size l α t d2) := by
    rw [e]
    --> ⊢ ‖S.syn' B d1 + s.P (S.syn' B d2)‖ ^ 2 ≤ 5 / 4 * S.size l α t d1 + 5 * (↑N ^ 2 * S.size l α t d2)
    linarith [pow_le_pow_left₀ (norm_nonneg _) (norm_add_le_of_le (le_refl ‖S.syn' B d1‖) (s.Ple (S.syn' B d2))) 2, b d1,
      mul_le_mul_of_nonneg_left (b d2) (sq_nonneg (N : ℝ)), sq_nonneg (‖S.syn' B d1‖ - 4 * N * ‖S.syn' B d2‖)]
  grw [R.hardy_K hν, k, b d]
  --> ⊢ 4 / (α - (1 - l + l * ↑N)) ^ 2 * (α ^ 2 * S.size l α t d + (5 / 4 * S.size l α t d1 + 5 * (↑N ^ 2 * S.size l α t d2)) / (α - l) ^ 2) ≤ …
  simp only [size, mul_sum, ← sum_add_distrib, sum_div, hw, h1, h2]
  exact (sum_congr rfl fun _ _ => by ring).le

lemma cross {c c' : Slot → ℝ} (h : S.Shared T c c') (d b : Slot → ℝ) : |⟪S.syn' B d, T.syn B b⟫ - ∑ i ∈ S.I, d i * c i| ≤
    (1 + t) * (√(S.size l α t d) * √(T.size l α t fun i => T.M l α b i - c' i)) := by
  classical
  set g := fun i => T.M l α b i - c' i with hg
  --> ⊢ |⟪S.syn' B d, T.syn B b⟫ - ∑ i ∈ S.I, d i * c i| ≤ (1 + t) * (√(S.size l α t d) * √(T.size l α t g))
  have pl (S : Side N) (d : Slot → ℝ) : ∑ i ∈ S.I, d i ^ 2 ≤ (1 + t) * S.size l α t d := by
    rw [size, mul_sum]
    --> ⊢ ∑ i ∈ S.I, d i ^ 2 ≤ ∑ i ∈ S.I, (1 + t) * (wgt α t (S.z l α i) * d i ^ 2)
    exact sum_le_sum fun i hi => by nlinarith [(div_le_iff₀ (by linarith)).1 (S.wgt_ge t0 t1 s.hl hi), sq_nonneg (d i)]
  have e : ⟪S.syn' B d, T.syn B b⟫ - ∑ i ∈ S.I, d i * c i = ∑ i ∈ S.I, d i * ext T.I T.e g (flip (S.e i)) := by
    rw [syn', sum_inner, ← sum_sub_distrib]
    --> ⊢ ∑ x ∈ S.I, (⟪d x • B.f (mv (S.κ x.fst) (S.dir x.fst x.snd)) (op (S.dir x.fst x.snd)), T.syn B b⟫ - d x * c x) = …
    refine sum_congr rfl fun i hi => ?_
    --> i : Slot;  hi : i ∈ S.I
    --> ⊢ ⟪d i • B.f (mv (S.κ i.fst) (S.dir i.fst i.snd)) (op (S.dir i.fst i.snd)), T.syn B b⟫ - d i * c i = d i * ext T.I T.e g (flip (S.e i))
    rw [real_inner_smul_left, ← mul_sub, show c i = ext T.I T.e c' (flip (S.e i)) from (ext_at S.f_inj c hi).symm.trans (h fun x => if x = _ then 1 else 0)]
    --> ⊢ d i * (⟪…, T.syn B b⟫ - ext T.I T.e c' (flip (S.e i))) = d i * ext T.I T.e g (flip (S.e i))
    congr 1
    --> ⊢ … - ext T.I T.e c' (flip (S.e i)) = ext T.I T.e g (flip (S.e i))
    change ⟪B.f (flip (S.e i)).1 (flip (S.e i)).2, _⟫ - _ = _
    --> ⊢ ⟪B.f (flip (S.e i)).1 (flip (S.e i)).2, T.syn B b⟫ - ext T.I T.e c' (flip (S.e i)) = ext T.I T.e g (flip (S.e i))
    by_cases k : ∃ j ∈ T.I, T.e j = flip (S.e i)
    --> k : ∃ j ∈ T.I, T.e j = flip (S.e i)
    · obtain ⟨j, hj, k⟩ := k
      --> j : Slot;  hj : j ∈ T.I;  k : T.e j = flip (S.e i)
      rw [← k, ext_at T.e_inj _ hj, ext_at T.e_inj _ hj]; /-> ⊢ ⟪B.f (T.e j).1 (T.e j).2, T.syn B b⟫ - c' j = g j -/ exact congrArg (· - _) (T.inner_syn B b hj)
    --> k : ¬∃ j ∈ T.I, T.e j = flip (S.e i)
    · rw [ext_off _ k, ext_off _ k, sub_zero, syn, inner_sum]
      --> ⊢ ∑ i_1 ∈ T.I, ⟪B.f (flip (S.e i)).1 (flip (S.e i)).2, b i_1 • B.f (T.κ i_1.fst) (T.dir i_1.fst i_1.snd)⟫ = 0
      refine sum_eq_zero fun j hj => (inner_smul_right _ _ _).trans (mul_eq_zero_of_right _ (B.orth _ _ _ _ (ok hi).2 (ok hj).1 fun e => k ?_))
      --> j : Slot;  hj : j ∈ T.I;  e : (flip (S.e i)).1 = T.κ j.fst  ⊢ ∃ j ∈ T.I, T.e j = flip (S.e i)
      obtain ⟨u, h1, h2⟩ := (T.valid _ (mem.1 hj).1 (op (S.dir i.1 i.2))).1 (by rw [← e, flip, Side.e, mv_op]; /-> ⊢ Part (S.κ i.fst, S.dir i.fst i.snd).1 -/ exact (ok hi).1)
      --> u : ℕ;  h1 : u < T.deg j.fst;  h2 : T.dir j.fst u = op (S.dir i.fst i.snd)
      exact ⟨⟨j.1, u⟩, mem.2 ⟨(mem.1 hj).1, h1⟩, Prod.ext e.symm h2⟩
  have le : ∑ i ∈ S.I, ext T.I T.e g (flip (S.e i)) ^ 2 ≤ ∑ i ∈ T.I, g i ^ 2 := by
    rw [← sum_image (f := fun x => ext T.I T.e g x ^ 2) S.f_inj, sum_congr (s₁ := T.I) rfl fun i hi => by rw [← ext_at T.e_inj g hi],
      ← sum_image (f := fun x => ext T.I T.e g x ^ 2) T.e_inj, ← sum_filter_ne_zero]
    --> ⊢ ∑ x ∈ image (fun i => flip (S.e i)) S.I with ext T.I T.e g x ^ 2 ≠ 0, ext T.I T.e g x ^ 2 ≤ ∑ x ∈ image T.e T.I, ext T.I T.e g x ^ 2
    exact sum_le_sum_of_subset_of_nonneg (fun x hx => by_contra fun k => (mem_filter.1 hx).2 (by rw [ext_off g (mt mem_image.2 k)]; /-> x : Edge N;  hx : x ∈ {x ∈ image (fun i => flip (S.e i)) S.I | ext T.I T.e g x ^ 2 ≠ 0};  k : x ∉ image T.e T.I  ⊢ 0 ^ 2 = 0 -/ ring))
      fun _ _ _ => sq_nonneg _
  have n (S : Side N) (d) := (sq_nonneg _).trans (S.bessel B t0 t1 d)
  --> n : ∀ (S : Side N) (d : Slot → ℝ), 0 ≤ S.size l α t d
  rw [e]
  --> ⊢ |∑ i ∈ S.I, d i * ext T.I T.e g (flip (S.e i))| ≤ (1 + t) * (√(S.size l α t d) * √(T.size l α t g))
  refine abs_le_of_sq_le_sq' ?_ (by positivity) |> abs_le.2
  --> ⊢ (∑ i ∈ S.I, d i * ext T.I T.e g (flip (S.e i))) ^ 2 ≤ ((1 + t) * (√(S.size l α t d) * √(T.size l α t g))) ^ 2
  rw [mul_pow, mul_pow, Real.sq_sqrt (n _ _), Real.sq_sqrt (n _ _)]
  --> ⊢ (∑ i ∈ S.I, d i * ext T.I T.e g (flip (S.e i))) ^ 2 ≤ (1 + t) ^ 2 * (S.size l α t d * T.size l α t g)
  exact (sum_mul_sq_le_sq_mul_sq _ _ _).trans ((mul_le_mul (pl S d) (le.trans (pl T g)) (by positivity)
    (mul_nonneg (by linarith) (n _ _))).trans_eq (by ring))

omit t0 t1
variable {S T} {a b a' b' : Slot → ℝ}
lemma Shared.symm (h : S.Shared T a b) : T.Shared S b a := fun F => by simpa using (h fun x => F (flip x)).symm
lemma Shared.sub (h : S.Shared T a b) (k : S.Shared T a' b') : S.Shared T (fun i => a i - a' i) fun i => b i - b' i :=
  fun F => by simp only [sub_mul, sum_sub_distrib, h F, k F]
lemma Shared.mul (h : S.Shared T a b) (l α c : ℝ) : S.Shared T (fun i => (1 - S.z l α i + c) * a i) fun i => (T.z l α i + c) * b i := fun F => by
  --> ⊢ ∑ i ∈ S.I, (fun i => (1 - S.z l α i + c) * a i) i * F (flip (S.e i)) = ∑ i ∈ T.I, (fun i => (T.z l α i + c) * b i) i * F (T.e i)
  convert h fun x => (zt (ze l α x.1) x.2 + c) * F x using 2 <;> simp only [flip, e, z, zt_op] <;> ring
lemma Shared.syn (h : S.Shared T a b) : S.syn' B a = T.syn B b := ext_inner_left ℝ fun w => by
  --> ⊢ ⟪w, S.syn' B a⟫ = ⟪w, T.syn B b⟫
  simp only [Side.syn, syn', inner_sum, inner_smul_right]; /-> ⊢ ∑ x ∈ S.I, a x * ⟪w, B.f (mv (S.κ x.fst) (S.dir x.fst x.snd)) (op (S.dir x.fst x.snd))⟫ = ∑ x ∈ T.I, b x * ⟪w, B.f (T.κ x.fst) (T.dir x.fst x.snd)⟫ -/ exact h fun x => ⟪w, B.f x.1 x.2⟫
lemma Shared.split (h : S.Shared T a b) (m : Slot → ℝ) : S.syn' B m = T.syn B b + S.syn' B fun i => m i - a i := by
  rw [← h.syn]; /-> ⊢ S.syn' B m = S.syn' B a + S.syn' B fun i => m i - a i -/ simp [syn', sub_smul]
end Side

open Side in
set_option maxHeartbeats 1000000 in
/-- The trial state has the coefficients `φ` on `S`. The edge functions `a 0, …, a 3` approximate `X φ, …, X⁴ φ`, and
`a 4, …, a 7` approximate `q, X q, y, X y`, where `y = (1 - X²) q` is its gradient. The errors enter the energy at second order. -/
theorem graph_trial (p : Par N) (hν : 1 - p.l + p.l * N < p.α) (S T : Side N) (φ : ℕ → ℝ) (a b : ℕ → Slot → ℝ)
    (sh : ∀ j, S.Shared T (a j) (b j)) {t c2 c4 ck : ℝ} (E : ℝ) (t0 : 0 ≤ t) (t1 : t ≤ 2 * p.α)
    (h2 : c2 = quadratic * p.L ^ 2) (h4 : c4 = quartic * p.L ^ 4) (hk : ck = 1 / (2 * p.L ^ 2))
    {d1 d2 d3 d4 e1 e2 e3 e4 : Slot → ℝ} {D1 D2 D3 D4 E1 E2 E3 E4 H3 H4 G1 R0 : ℝ}
    (hd1 : d1 = fun i => S.sp p.l p.α i * φ i.1 - a 0 i) (hd2 : d2 = fun i => T.M p.l p.α (b 0) i - b 1 i)
    (hd3 : d3 = fun i => S.M p.l p.α (a 1) i - a 2 i) (hd4 : d4 = fun i => T.M p.l p.α (b 2) i - b 3 i)
    (he1 : e1 = fun i => T.M p.l p.α (b 4) i - b 5 i) (he2 : e2 = fun i => S.M p.l p.α (a 5) i - (a 4 i - a 6 i))
    (he3 : e3 = fun i => T.M p.l p.α (b 6) i - b 7 i)
    (he4 : e4 = fun i => (S.z p.l p.α i + (p.l * N - p.l + 1 / 2)) * (S.sp p.l p.α i * φ i.1) + S.M p.l p.α (a 7) i - a 6 i)
    (bd1 : √(S.size p.l p.α t d1) ≤ D1) (bd2 : √(T.size p.l p.α t d2) ≤ D2) (bd3 : √(S.size p.l p.α t d3) ≤ D3)
    (bd4 : √(T.size p.l p.α t d4) ≤ D4) (be1 : √(T.size p.l p.α t e1) ≤ E1) (be2 : √(S.size p.l p.α t e2) ≤ E2)
    (be3 : √(T.size p.l p.α t e3) ≤ E3) (be4 : √(S.size p.l p.α t e4) ≤ E4)
    (bh3 : √(∑ i ∈ T.I, wgt p.α t (T.z p.l p.α i) * hw N p.l p.α (T.z p.l p.α i) * e3 i ^ 2) ≤ H3)
    (bh4 : √(∑ i ∈ S.I, wgt p.α t (S.z p.l p.α i) * hw N p.l p.α (S.z p.l p.α i) * e4 i ^ 2) ≤ H4)
    (bg1 : √(T.size p.l p.α t fun i => (1 - T.z p.l p.α i + (p.l * N - p.l + 1 / 2)) * e1 i) ≤ G1)
    (br : √(∑ v ∈ range S.n, (S.tr p.l p.α (fun i => c4 * a 3 i + c2 * a 1 i + ck * (S.z p.l p.α i + (p.l * N - p.l + 1 / 2)) * a 5 i) v - E * φ v) ^ 2) ≤ R0) :
    ∃ q r e, Trial N p.l E (∑ v ∈ range S.n, φ v ^ 2) q r e ∧
      |q - (∑ i ∈ S.I, (c4 * (a 1 i * S.M p.l p.α (a 1) i) + 2 * (d1 i * (c4 * a 3 i + c2 * a 1 i) + ck * (e4 i * a 5 i))) -
        E * ∑ v ∈ range S.n, φ v ^ 2 +
        ∑ i ∈ T.I, (c2 * (b 0 i * T.M p.l p.α (b 0) i) + ck * (b 6 i * T.M p.l p.α (b 6) i) + 2 * (c4 * (d2 i * b 2 i) + ck * (e3 i * (b 4 i - b 6 i)))))| ≤
        |c2| * (2 * ((1 + t) * (D1 * D2)) + D1 ^ 2) + |c4| * (2 * ((1 + t) * (D2 * D3) + (1 + t) * (D1 * D4) + D1 * D3) + (D2 + D1) ^ 2) +
        ck * (2 * ((1 + t) * (E4 * E1) + (1 + t) * (E3 * E2) + E3 * E1 + (E2 + E1) * (H4 + H3)) + (H4 + H3) ^ 2) ∧
      r ≤ (R0 + √N * (|c4| * (D4 + (D3 + (D2 + D1))) + |c2| * (D2 + D1) + ck * G1)) ^ 2 ∧
      e ≤ ck * (H4 + H3 + (E2 + E1)) ^ 2 := by
  obtain ⟨V, _, _, s, ⟨R⟩⟩ := realize p
  --> V : Type;  w✝¹ : NormedAddCommGroup V;  w✝ : InnerProductSpace ℝ V;  s : Sys N p.l p.α V
  --> R : s.Real p.L
  obtain ⟨B⟩ := s.exists_basis
  --> B : s.Basis
  have ck0 : 0 ≤ ck := by rw [hk]; /-> ⊢ 0 ≤ 1 / (2 * p.L ^ 2) -/ positivity
  have nb {S : Side N} {d D} (h : √(S.size p.l p.α t d) ≤ D) : ‖S.syn' B d‖ ≤ D := (Real.le_sqrt_of_sq_le (S.bessel B t0 t1 d)).trans h
  have cr {S T : Side N} {c c' d b g D G} (h : S.Shared T c c') (e : g = fun i => T.M p.l p.α b i - c' i) (k1 : √(S.size p.l p.α t d) ≤ D)
      (k2 : √(T.size p.l p.α t g) ≤ G) : |⟪S.syn' B d, T.syn B b⟫ - ∑ i ∈ S.I, d i * c i| ≤ (1 + t) * (D * G) :=
    (S.cross T B t0 t1 h d b).trans (by rw [← e]; have := (Real.sqrt_nonneg _).trans k1; gcongr)
  have x1 := hd1 ▸ (S.X_sca B φ).trans ((sh 0).split B _)
  --> x1 : s.X (S.sca B φ) = T.syn B (b 0) + S.syn' B d1
  have x2 := hd2 ▸ (T.X_syn B (b 0)).trans ((sh 1).symm.split B _)
  --> x2 : s.X (T.syn B (b 0)) = S.syn B (a 1) + T.syn' B d2
  have x3 := hd3 ▸ (S.X_syn B (a 1)).trans ((sh 2).split B _)
  --> x3 : s.X (S.syn B (a 1)) = T.syn B (b 2) + S.syn' B d3
  have x4 := hd4 ▸ (T.X_syn B (b 2)).trans ((sh 3).symm.split B _)
  --> x4 : s.X (T.syn B (b 2)) = S.syn B (a 3) + T.syn' B d4
  have y1 := he1 ▸ (T.X_syn B (b 4)).trans ((sh 5).symm.split B _)
  --> y1 : s.X (T.syn B (b 4)) = S.syn B (a 5) + T.syn' B e1
  have y2 := he2 ▸ (S.X_syn B (a 5)).trans (((sh 4).sub (sh 6)).split B _)
  --> y2 : s.X (S.syn B (a 5)) = (T.syn B fun i => b 4 i - b 6 i) + S.syn' B e2
  rw [show T.syn B (fun i => b 4 i - b 6 i) = T.syn B (b 4) - T.syn B (b 6) by simp [syn, sub_smul]] at y2
  --> y2 : s.X (S.syn B (a 5)) = T.syn B (b 4) - T.syn B (b 6) + S.syn' B e2
  have y3 := he3 ▸ (T.X_syn B (b 6)).trans ((sh 7).symm.split B _)
  --> y3 : s.X (T.syn B (b 6)) = S.syn B (a 7) + T.syn' B e3
  have y4 : s.Y (s.D (S.sca B φ)) - p.α • s.X (S.sca B φ) = s.Y (T.syn B (b 6)) + (S.syn' B e4 + s.X (T.syn' B e3)) := by
    rw [G_sca, Sys.Y, y3, map_add, X_syn, ← (sh 6).syn, he4]
    --> ⊢ (S.syn' B fun i => (S.z p.l p.α i + (p.l * ↑N - p.l + 1 / 2)) * (S.sp p.l p.α i * φ i.fst)) = S.syn' B (a 6) - (S.syn' B (S.M p.l p.α (a 7)) + s.X (T.syn' B e3)) + ((S.syn' B fun i => (S.z p.l p.α i + (p.l * ↑N - p.l + 1 / 2)) * (S.sp p.l p.α i * φ i.fst) + S.M p.l p.α (a 7) i - a 6 i) + s.X (T.syn' B e3))
    simp only [syn', sub_smul, add_smul, sum_sub_distrib, sum_add_distrib]; abel
  have y5 : s.Y (T.syn B (b 4)) = T.syn B (b 6) - (S.syn' B e2 + s.X (T.syn' B e1)) := by rw [Sys.Y, y1, map_add, y2]; /-> ⊢ T.syn B (b 4) - (T.syn B (b 4) - T.syn B (b 6) + S.syn' B e2 + s.X (T.syn' B e1)) = … -/ abel
  have z2 : s.X (s.X (S.sca B φ)) = S.syn B (a 1) + (T.syn' B d2 + s.X (S.syn' B d1)) := by rw [x1, map_add, x2, add_assoc]
  have n2 := norm_add_le_of_le (nb bd2) ((s.Xle _).trans (nb bd1))
  --> n2 : ‖T.syn' B d2 + s.X (S.syn' B d1)‖ ≤ D2 + D1
  have n4 := norm_add_le_of_le (nb bd4) ((s.Xle _).trans (norm_add_le_of_le (nb bd3) ((s.Xle _).trans n2)))
  --> n4 : ‖T.syn' B d4 + s.X (S.syn' B d3 + s.X (T.syn' B d2 + s.X (S.syn' B d1)))‖ ≤ D4 + (D3 + (D2 + D1))
  have n5 := norm_add_le_of_le (nb be2) ((s.Xle _).trans (nb be1))
  --> n5 : ‖S.syn' B e2 + s.X (T.syn' B e1)‖ ≤ E2 + E1
  have n6 : R.kn (S.syn' B e4 + s.X (T.syn' B e3)) ≤ H4 + H3 := (R.kn_add _ _).trans (add_le_add
    ((Real.sqrt_le_sqrt (S.hardy B t0 t1 R hν e4)).trans bh4) ((R.kn_X _).trans ((Real.sqrt_le_sqrt (T.hardy B t0 t1 R hν e3)).trans bh3)))
  have tr := R.trial E (S.sca B φ) (T.syn B (b 4)) _ _ (S.P_sca B φ) y4.symm rfl
  rw [← h2, ← h4, ← hk, real_inner_self_eq_norm_sq (S.sca B φ), sca_norm, one_div (N : ℝ), inv_mul_cancel_left₀ s.Npos.ne'] at tr
  have ip {u v : V} {x y} (h : ‖u‖ ≤ x) (k : ‖v‖ ≤ y) : |⟪u, v⟫| ≤ x * y :=
    (abs_real_inner_le_norm u v).trans (mul_le_mul h k (norm_nonneg _) ((norm_nonneg _).trans h))
  have kp {u v : V} {x y} (h : R.kn u ≤ x) (k : R.kn v ≤ y) : |R.K u v| ≤ x * y := (R.cs u v).trans (mul_le_mul h k (R.kn0 _) ((R.kn0 _).trans h))
  have ad {u v x y : ℝ} (h : |u| ≤ x) (k : |v| ≤ y) : |u + v| ≤ x + y := (abs_add_le _ _).trans (add_le_add h k)
  have ml {u x : ℝ} (c : ℝ) (h : |u| ≤ x) : |c * u| ≤ |c| * x := by rw [abs_mul]; /-> ⊢ |c| * |u| ≤ |c| * x -/ gcongr
  refine ⟨_, _, _, tr, ?_, ?_, ?_⟩
  --> ⊢ |ck * (R.K (s.Y (T.syn B (b 6)) + (S.syn' B e4 + s.X (T.syn' B e3)))) (s.Y (T.syn B (b 6)) + (S.syn' B e4 + s.X (T.syn' B e3))) + c4 * ⟪s.X (s.X (S.sca B φ)), s.X (s.X (S.sca B φ))⟫ + c2 * ⟪s.X (S.sca B φ), s.X (S.sca B φ)⟫ - E * ∑ v ∈ range S.n, φ v ^ 2 - …| ≤ …
  · have := ad (ad (ml c2 (ad (ml 2 (cr (sh 1) hd2 bd1 bd2)) (ip (nb bd1) (nb bd1))))
      (ml c4 (ad (ml 2 (ad (ad (cr (sh 2).symm hd3 bd2 bd3) (cr (sh 3) hd4 bd1 bd4)) (ip (nb bd1) (nb bd3)))) (ip n2 n2))))
      (ml ck (ad (ml 2 (ad (ad (ad (cr (sh 5) he1 be4 be1) (cr ((sh 4).sub (sh 6)).symm he2 be3 be2)) (ip (nb be3) (nb be1)))
        (kp ((R.kn_Y _).trans_le n5) n6))) (kp n6 n6)))
    rw [abs_two, abs_of_nonneg ck0, ← sq, ← sq, ← sq] at this
    refine le_of_eq_of_le (congrArg _ ?_) this
    have k1 := congr(⟪$x1, $x1⟫)
    --> k1 : ⟪s.X (S.sca B φ), s.X (S.sca B φ)⟫ = ⟪T.syn B (b 0) + S.syn' B d1, T.syn B (b 0) + S.syn' B d1⟫
    --> ⊢ (long)
    rw [real_inner_add_add_self, syn_inner, real_inner_comm _ (T.syn B _)] at k1
    --> k1 : ⟪s.X (S.sca B φ), s.X (S.sca B φ)⟫ = ∑ i ∈ T.I, b 0 i * T.M p.l p.α (b 0) i + 2 * ⟪S.syn' B d1, T.syn B (b 0)⟫ + ⟪S.syn' B d1, S.syn' B d1⟫
    --> ⊢ (long)
    have k2 := congr(⟪$z2, $z2⟫)
    --> k2 : ⟪s.X (s.X (S.sca B φ)), s.X (s.X (S.sca B φ))⟫ = ⟪S.syn B (a 1) + (T.syn' B d2 + s.X (S.syn' B d1)), S.syn B (a 1) + (T.syn' B d2 + s.X (S.syn' B d1))⟫
    --> ⊢ (long)
    rw [real_inner_add_add_self, syn_inner, real_inner_comm _ (S.syn B _), inner_add_left _ _ (S.syn B _), s.Xs _ (S.syn B _), x3,
      inner_add_right _ (T.syn B _)] at k2
    --> k2 : … = ∑ i ∈ S.I, a 1 i * S.M p.l p.α (a 1) i + 2 * (⟪T.syn' B d2, S.syn B (a 1)⟫ + (⟪S.syn' B d1, T.syn B (b 2)⟫ + ⟪S.syn' B d1, S.syn' B d3⟫)) + ⟪T.syn' B d2 + s.X (S.syn' B d1), T.syn' B d2 + s.X (S.syn' B d1)⟫
    --> ⊢ (long)
    have k3 (ε) : R.K (s.Y (T.syn B (b 6)) + ε) (s.Y (T.syn B (b 6)) + ε) = ⟪T.syn B (b 6), T.syn B (b 6)⟫ +
        2 * (⟪ε, T.syn B (b 4)⟫ + R.K (s.Y (S.syn' B e2 + s.X (T.syn' B e1))) ε) + R.K ε ε := by
      have KY (u v) : R.K (s.Y u) v = R.K u (s.Y v) := by simp [Sys.Y, R.KX]
      rw [← R.YY ε, y5, R.symm (s.Y ε), LinearMap.BilinForm.sub_left, ← KY, ← KY, ← R.YY]
      --> ⊢ … = (R.K (s.Y (T.syn B (b 6)))) (s.Y (T.syn B (b 6))) + 2 * ((R.K (s.Y (T.syn B (b 6)))) ε - … + (R.K (s.Y (S.syn' B e2 + s.X (T.syn' B e1)))) ε) + (R.K ε) ε
      simp only [LinearMap.BilinForm.add_left, LinearMap.BilinForm.add_right, R.symm ε (s.Y _)]; /-> ⊢ … + (R.K (s.Y (T.syn B (b 6)))) ε + ((R.K (s.Y (T.syn B (b 6)))) ε + (R.K ε) ε) = (R.K (s.Y (T.syn B (b 6)))) (s.Y (T.syn B (b 6))) + … + (R.K ε) ε -/ ring
    rw [k3, k1, k2, syn_inner, inner_add_left _ _ (T.syn B _), s.Xs _ (T.syn B (b 4)), y1, inner_add_right _ (S.syn B _)]
    simp only [mul_add (d1 _), mul_left_comm (d1 _), sum_add_distrib, ← mul_sum]; ring
  --> ⊢ ⟪s.P (c4 • s.X (s.X (s.X (s.X (S.sca B φ)))) + c2 • s.X (s.X (S.sca B φ)) - (E / ↑N) • S.sca B φ - ck • (s.D (s.Y (T.syn B (b 4))) - p.α • s.X (T.syn B (b 4)))), c4 • s.X (s.X (s.X (s.X (S.sca B φ)))) + c2 • s.X (s.X (S.sca B φ)) - (E / ↑N) • S.sca B φ - ck • (s.D (s.Y (T.syn B (b 4))) - p.α • s.X (T.syn B (b 4)))⟫ ≤ …
  · have e := ((sh 5).symm.mul p.l p.α (p.l * N - p.l + 1 / 2)).split B fun i => (1 - T.z p.l p.α i + (p.l * N - p.l + 1 / 2)) * T.M p.l p.α (b 4) i
    --> e : (T.syn' B fun i => (1 - T.z p.l p.α i + (p.l * ↑N - p.l + 1 / 2)) * T.M p.l p.α (b 4) i) = (S.syn B fun i => (S.z p.l p.α i + (p.l * ↑N - p.l + 1 / 2)) * a 5 i) + T.syn' B fun i => (1 - T.z p.l p.α i + (p.l * ↑N - p.l + 1 / 2)) * T.M p.l p.α (b 4) i - (1 - T.z p.l p.α i + (p.l * ↑N - p.l + 1 / 2)) * b 5 i
    simp only [← mul_sub, ← congrFun he1] at e
    --> e : … = … + T.syn' B fun i => … * e1 i
    have sm {u : V} {x} (c : ℝ) (h : ‖u‖ ≤ x) : ‖c • u‖ ≤ |c| * x := by rw [norm_smul]; /-> ⊢ ‖c‖ * ‖u‖ ≤ |c| * x -/ exact mul_le_mul_of_nonneg_left h (abs_nonneg c)
    have n := norm_add_le_of_le (norm_add_le_of_le (sm c4 n4) (sm c2 n2)) (sm ck (nb bg1))
    --> n : ‖c4 • (T.syn' B d4 + s.X (S.syn' B d3 + s.X (T.syn' B d2 + s.X (S.syn' B d1)))) + c2 • (T.syn' B d2 + s.X (S.syn' B d1)) + ck • T.syn' B fun i => (1 - T.z p.l p.α i + (p.l * ↑N - p.l + 1 / 2)) * e1 i‖ ≤ |c4| * (D4 + (D3 + (D2 + D1))) + |c2| * (D2 + D1) + |ck| * G1
    have m := (Real.le_sqrt_of_sq_le (S.sca_norm B _).le).trans ((Real.sqrt_mul s.Npos.le _).trans_le (mul_le_mul_of_nonneg_left br (Real.sqrt_nonneg _)))
    --> m : ‖S.sca B fun v => S.tr p.l p.α (fun i => c4 * a 3 i + c2 * a 1 i + ck * (S.z p.l p.α i + (p.l * ↑N - p.l + 1 / 2)) * a 5 i) v - E * φ v‖ ≤ √↑N * R0
    have k := pow_le_pow_left₀ (norm_nonneg _) (norm_add_le_of_le m ((s.Ple _).trans (mul_le_mul_of_nonneg_left n s.Npos.le))) 2
    rw [s.P_inner, div_le_iff₀ s.Npos]
    --> ⊢ ‖…‖ ^ 2 ≤ … * ↑N
    refine le_of_eq_of_le (congrArg (‖·‖ ^ 2) ?_) (k.trans_eq ?_)
    --> ⊢ … = (S.sca B fun v => S.tr p.l p.α (fun i => c4 * a 3 i + c2 * a 1 i + ck * (S.z p.l p.α i + (p.l * ↑N - p.l + 1 / 2)) * a 5 i) v - E * φ v) + s.P (c4 • (T.syn' B d4 + s.X (S.syn' B d3 + s.X (T.syn' B d2 + s.X (S.syn' B d1)))) + c2 • (T.syn' B d2 + s.X (S.syn' B d1)) + ck • T.syn' B fun i => (1 - T.z p.l p.α i + (p.l * ↑N - p.l + 1 / 2)) * e1 i)
    · rw [map_sub, map_smul _ ck, PG_syn, e, z2, map_add s.X, x3, map_add s.X (_ + S.syn' B d3), map_add s.X (T.syn B _), x4]
      have : S.sca B (fun v => S.tr p.l p.α (fun i => c4 * a 3 i + c2 * a 1 i + ck * (S.z p.l p.α i + (p.l * N - p.l + 1 / 2)) * a 5 i) v - E * φ v) =
          s.P (c4 • S.syn B (a 3) + c2 • S.syn B (a 1) + ck • S.syn B fun i => (S.z p.l p.α i + (p.l * N - p.l + 1 / 2)) * a 5 i) - (E / N) • s.P (S.sca B φ) := by
        rw [P_sca, smul_smul, div_mul_cancel₀ _ s.Npos.ne']
        --> ⊢ … = … - E • S.sca B φ
        simp only [syn, smul_sum, smul_smul, ← sum_add_distrib, ← add_smul, mul_assoc]
        --> ⊢ (S.sca B fun v => S.tr p.l p.α (fun i => c4 * a 3 i + c2 * a 1 i + ck * (… * a 5 i)) v - E * φ v) = s.P (∑ x ∈ S.I, (c4 * a 3 x + c2 * a 1 x + ck * ((S.z p.l p.α x + (p.l * ↑N - p.l + 1 / 2)) * a 5 x)) • B.f (S.κ x.fst) (S.dir x.fst x.snd)) - E • S.sca B φ
        rw [← syn, P_syn]; /-> ⊢ … = S.sca B (S.tr p.l p.α fun x => c4 * a 3 x + c2 * a 1 x + …) - E • S.sca B φ -/ simp only [sca, smul_sum, smul_smul, sub_smul, sum_sub_distrib]
      rw [this]; simp only [map_add, map_sub, map_smul]; module
    --> ⊢ (√↑N * R0 + ↑N * (… + |ck| * G1)) ^ 2 = (R0 + √↑N * (|c4| * (D4 + (D3 + (D2 + D1))) + |c2| * (D2 + D1) + ck * G1)) ^ 2 * ↑N
    · rw [abs_of_nonneg ck0]
      --> ⊢ (√↑N * R0 + ↑N * …) ^ 2 = (R0 + √↑N * (|c4| * (D4 + (D3 + (D2 + D1))) + |c2| * (D2 + D1) + ck * G1)) ^ 2 * ↑N
      obtain ⟨x, x0, hx⟩ : ∃ x : ℝ, 0 ≤ x ∧ N = x ^ 2 := ⟨_, Real.sqrt_nonneg _, (Real.sq_sqrt s.Npos.le).symm⟩
      rw [hx, Real.sqrt_sq x0]; /-> ⊢ (x * R0 + x ^ 2 * …) ^ 2 = (R0 + x * …) ^ 2 * x ^ 2 -/ ring
  --> ⊢ ck * (R.K (s.Y (T.syn B (b 6)) + (S.syn' B e4 + s.X (T.syn' B e3)) - s.Y (s.Y (T.syn B (b 4))))) (s.Y (T.syn B (b 6)) + (S.syn' B e4 + s.X (T.syn' B e3)) - s.Y (s.Y (T.syn B (b 4)))) ≤ ck * (H4 + H3 + (E2 + E1)) ^ 2
  · have k := (R.kn_add _ _).trans (add_le_add n6 ((R.kn_Y _).trans_le n5))
    --> k : R.kn (S.syn' B e4 + s.X (T.syn' B e3) + s.Y (S.syn' B e2 + s.X (T.syn' B e1))) ≤ H4 + H3 + (E2 + E1)
    rw [R.kn_sq]; gcongr
    --> ⊢ 0 ≤ R.kn (s.Y (T.syn B (b 6)) + (S.syn' B e4 + s.X (T.syn' B e3)) - s.Y (s.Y (T.syn B (b 4))))
    · exact R.kn0 _
    --> ⊢ R.kn … ≤ H4 + H3 + (E2 + E1)
    refine le_of_eq_of_le (congrArg _ ?_) k
    --> ⊢ … - s.Y (s.Y (T.syn B (b 4))) = S.syn' B e4 + s.X (T.syn' B e3) + s.Y (S.syn' B e2 + s.X (T.syn' B e1))
    rw [y5]; simp only [Sys.Y, map_sub]; /-> ⊢ T.syn B (b 6) - s.X (s.X (T.syn B (b 6))) + (S.syn' B e4 + s.X (T.syn' B e3)) - (T.syn B (b 6) - (S.syn' B e2 + s.X (T.syn' B e1)) - (s.X (s.X (T.syn B (b 6))) - s.X (s.X (S.syn' B e2 + s.X (T.syn' B e1))))) = S.syn' B e4 + s.X (T.syn' B e3) + (S.syn' B e2 + s.X (T.syn' B e1) - s.X (s.X (S.syn' B e2 + s.X (T.syn' B e1)))) -/ abel

end Cal
end

/-! ## The trial state in `numerics.py` -/
noncomputable section
namespace Cal
open Finset Numerics

def GraphFacts : Prop := ∀ p < 2, ∀ v < count p,
  find (word p v 0) (word p v 1) (word p v 2) (word p v 3) = v ∧
  (∀ i < N, rowOf (place p v i) = i ∧ row p v i ≤ if i = 0 then LONGEST else row p v (i - 1)) ∧
  (∀ d < 2 * N, room p v d = 0 ∨ slot p v d < valence p v ∧ way p v (slot p v d) = d) ∧
  ∀ s < valence p v, way p v s < 2 * N ∧ room p v (way p v s) ≠ 0 ∧ slot p v (way p v s) = s ∧
    (mate p v s = LOOSE ∨ joined p v s (way p v s) (near p v s) (back p v s) = 1)

def toDir (d : ℕ) : Dir N := (⟨d / 2 % N, Nat.mod_lt _ params.2.2.2.2.2⟩, decide (d % 2 = 1))
lemma toDir_fst {d} (h : d < 2 * N) : ((toDir d).1 : ℕ) = d / 2 := Nat.mod_eq_of_lt (by omega)
lemma toDir_snd {d} : (toDir d).2 = true ↔ d % 2 = 1 := decide_eq_true_iff
lemma toDir_eq {d} (h : d < 2 * N) (a : Dir N) : toDir d = a ↔ d = 2 * a.1 + if a.2 then 1 else 0 := by
  rw [Prod.ext_iff, Fin.ext_iff, toDir_fst h, Bool.eq_iff_iff, toDir_snd]; /-> ⊢ d / 2 = ↑a.1 ∧ (d % 2 = 1 ↔ a.2 = true) ↔ d = 2 * ↑a.1 + if a.2 = true then 1 else 0 -/ grind
def rows (p v : ℕ) : Fin N → ℤ := fun i => row p v i
lemma mv_rows (p v) {d} (h : d < 2 * N) :
    mv (rows p v) (toDir d) = fun i : Fin N => (row p v i + if i = d / 2 then 2 * ((d % 2 : ℕ) : ℤ) - 1 else 0 : ℤ) := by
  ext i; simp only [mv, Fin.ext_iff, toDir_fst h, toDir_snd, rows]; /-> i : Fin N  ⊢ (if ↑i = d / 2 then ↑(row p v ↑i) + if d % 2 = 1 then 1 else -1 else ↑(row p v ↑i)) = … -/ grind

lemma part_iff {n : ℕ} (f : ℕ → ℤ) : Part (fun i : Fin n => f i) ↔ ∀ i < n, 0 ≤ f i ∧ (i + 1 < n → f (i + 1) ≤ f i) := by
  refine ⟨fun h i hi => ⟨h.2 ⟨i, hi⟩, fun k => h.1 ⟨i, hi⟩ ⟨_, k⟩ (by simp)⟩, fun h => ⟨?_, fun i => (h i i.2).1⟩⟩
  --> h : ∀ i < n, 0 ≤ f i ∧ (i + 1 < n → f (i + 1) ≤ f i)
  --> ⊢ ∀ (i j : Fin n), i < j → (fun i => f ↑i) j ≤ (fun i => f ↑i) i
  rintro ⟨i, hi⟩ ⟨j, hj⟩ (k : i < j)
  --> i : ℕ;  hi : i < n;  j : ℕ;  hj : j < n;  k : i < j
  --> ⊢ (fun i => f ↑i) ⟨j, hj⟩ ≤ (fun i => f ↑i) ⟨i, hi⟩
  change f j ≤ f i
  induction j with
  --> hj : 0 < n;  k : i < 0  ⊢ f 0 ≤ f i
  | zero => omega
  --> ih : j < n → i < j → f j ≤ f i;  hj : j + 1 < n;  k : i < j + 1  ⊢ f (j + 1) ≤ f i
  | succ j ih => have := h j; /-> this : j < n → 0 ≤ f j ∧ (j + 1 < n → f (j + 1) ≤ f j) -/ grind

section
variable (G : GraphFacts) {p : ℕ} (hp : p < 2)
include G hp

lemma row_step {v} (hv : v < count p) (i) (h : i + 1 < N) : row p v (i + 1) ≤ row p v i := by simpa using ((G p hp v hv).2.1 _ h).2
lemma row_le {v} (hv : v < count p) (i) (h : i < N) : row p v i ≤ LONGEST := by
  induction i with
  --> h : 0 < N  ⊢ row p v 0 ≤ LONGEST
  | zero => simpa using ((G p hp v hv).2.1 _ h).2
  --> ih : i < N → row p v i ≤ LONGEST;  h : i + 1 < N  ⊢ row p v (i + 1) ≤ LONGEST
  | succ i ih => exact (row_step G hp hv i h).trans (ih (by omega))

lemma room_iff {v d} (hv : v < count p) (h : d < 2 * N) : Part (mv (rows p v) (toDir d)) ↔ room p v d ≠ 0 := by
  rw [mv_rows p v h, part_iff fun i => (row p v i + if i = d / 2 then 2 * ((d % 2 : ℕ) : ℤ) - 1 else 0 : ℤ), room]
  --> ⊢ (∀ i < N, (0 ≤ ↑(row p v i) + if i = d / 2 then 2 * ↑(d % 2) - 1 else 0) ∧ (i + 1 < N → (↑(row p v (i + 1)) + if i + 1 = d / 2 then 2 * ↑(d % 2) - 1 else 0) ≤ ↑(row p v i) + if i = d / 2 then 2 * ↑(d % 2) - 1 else 0)) ↔ (if d % 2 = 1 then if d / 2 = 0 then 1 else row p v (d / 2 - 1) - row p v (d / 2) else row p v (d / 2) - if d / 2 + 1 < N then row p v (d / 2 + 1) else 0) ≠ 0
  have lt : d / 2 < N := by omega
  have m := Nat.mod_two_eq_zero_or_one d
  --> m : d % 2 = 0 ∨ d % 2 = 1
  generalize d / 2 = j, d % 2 = b at *
  --> j b : ℕ;  lt : j < N;  m : b = 0 ∨ b = 1
  --> ⊢ (∀ i < N, (0 ≤ ↑(row p v i) + if i = j then 2 * ↑b - 1 else 0) ∧ (i + 1 < N → (↑(row p v (i + 1)) + if i + 1 = j then 2 * ↑b - 1 else 0) ≤ ↑(row p v i) + if i = j then 2 * ↑b - 1 else 0)) ↔ (if b = 1 then if j = 0 then 1 else row p v (j - 1) - row p v j else row p v j - if j + 1 < N then row p v (j + 1) else 0) ≠ 0
  have st := row_step G hp hv
  --> st : ∀ (i : ℕ), i + 1 < N → row p v (i + 1) ≤ row p v i
  generalize row p v = r, N = n at *
  --> r : ℕ → ℕ;  n : ℕ;  h : d < 2 * n;  lt : j < n;  st : ∀ (i : ℕ), i + 1 < n → r (i + 1) ≤ r i
  --> ⊢ (∀ i < n, (0 ≤ ↑(r i) + if i = j then 2 * ↑b - 1 else 0) ∧ (i + 1 < n → (↑(r (i + 1)) + if i + 1 = j then 2 * ↑b - 1 else 0) ≤ ↑(r i) + if i = j then 2 * ↑b - 1 else 0)) ↔ (if b = 1 then if j = 0 then 1 else r (j - 1) - r j else r j - if j + 1 < n then r (j + 1) else 0) ≠ 0
  clear G
  constructor
  --> ⊢ (∀ i < n, (0 ≤ ↑(r i) + if i = j then 2 * ↑b - 1 else 0) ∧ (i + 1 < n → (↑(r (i + 1)) + if i + 1 = j then 2 * ↑b - 1 else 0) ≤ ↑(r i) + if i = j then 2 * ↑b - 1 else 0)) → (if b = 1 then if j = 0 then 1 else r (j - 1) - r j else r j - if j + 1 < n then r (j + 1) else 0) ≠ 0
  · intro k; have k1 := k j lt; have k2 := k (j - 1) (by omega); clear k st; grind
  --> ⊢ … → ∀ i < n, (0 ≤ ↑(r i) + if i = j then 2 * ↑b - 1 else 0) ∧ (i + 1 < n → (↑(r (i + 1)) + if i + 1 = j then 2 * ↑b - 1 else 0) ≤ ↑(r i) + if i = j then 2 * ↑b - 1 else 0)
  · intro k i hi; have := st i; clear st; /-> k : (if b = 1 then if j = 0 then 1 else r (j - 1) - r j else r j - if j + 1 < n then r (j + 1) else 0) ≠ 0;  i : ℕ;  hi : i < n;  this : i + 1 < n → r (i + 1) ≤ r i  ⊢ (0 ≤ ↑(r i) + if i = j then 2 * ↑b - 1 else 0) ∧ (i + 1 < n → (↑(r (i + 1)) + if i + 1 = j then 2 * ↑b - 1 else 0) ≤ ↑(r i) + if i = j then 2 * ↑b - 1 else 0) -/ grind

def side : Side N where
  n := count p
  deg := valence p
  κ := rows p
  dir v s := toDir (way p v s)
  part v hv := (part_iff fun i => row p v i).2 fun i _ => ⟨by positivity, fun h => by exact_mod_cast row_step G hp hv i h⟩
  inj v hv u hu e := by
    --> ⊢ v = u
    have this (w) : word p v w = word p u w := if_congr .rfl (sum_congr rfl fun i hi => by
      --> w i : ℕ;  hi : i ∈ range N  ⊢ row p v i * digit w i = row p u i * digit w i
      rw [Nat.cast_injective (congrFun e ⟨i, mem_range.1 hi⟩)]) rfl
    rw [← (G p hp v hv).1, ← (G p hp u hu).1, this, this, this, this]
  dinj v hv s hs t ht e := by
    --> ⊢ s = t
    obtain ⟨a, -, b, -⟩ := (G p hp v hv).2.2.2 s hs
    --> a : way p v s < 2 * N;  b : slot p v (way p v s) = s
    obtain ⟨c, -, d, -⟩ := (G p hp v hv).2.2.2 t ht
    --> c : way p v t < 2 * N;  d : slot p v (way p v t) = t
    rw [← b, (toDir_eq a _).1 e, ← (toDir_eq c _).1 rfl, d]
  valid v hv a := by
    --> ⊢ Part (mv (rows p v) a) ↔ ∃ s < valence p v, toDir (way p v s) = a
    constructor
    --> ⊢ Part (mv (rows p v) a) → ∃ s < valence p v, toDir (way p v s) = a
    · intro h
      --> h : Part (mv (rows p v) a)
      obtain ⟨d, hd⟩ : ∃ d, d = 2 * a.1.1 + if a.2 then 1 else 0 := ⟨_, rfl⟩
      have lt : d < 2 * N := by split_ifs at hd <;> omega
      obtain rfl := (toDir_eq lt a).2 hd
      --> h : Part (mv (rows p v) (toDir d));  hd : d = 2 * ↑(toDir d).1 + if (toDir d).2 = true then 1 else 0
      --> ⊢ ∃ s < valence p v, toDir (way p v s) = toDir d
      obtain ⟨x, y⟩ := ((G p hp v hv).2.2.1 d lt).resolve_left ((room_iff G hp hv lt).1 h)
      --> x : slot p v d < valence p v;  y : way p v (slot p v d) = d
      exact ⟨_, x, by rw [y]⟩
    --> ⊢ (∃ s < valence p v, toDir (way p v s) = a) → Part (mv (rows p v) a)
    · rintro ⟨s, hs, rfl⟩
      --> s : ℕ;  hs : s < valence p v  ⊢ Part (mv (rows p v) (toDir (way p v s)))
      obtain ⟨a, b, -⟩ := (G p hp v hv).2.2.2 s hs
      --> a : way p v s < 2 * N;  b : room p v (way p v s) ≠ 0
      exact (room_iff G hp hv a).2 b

def across (p : ℕ) (i : Slot) : Slot := ⟨near p i.1 i.2, back p i.1 i.2⟩

lemma linked' {q} (hq : q < 2) (e : 1 - p = q) {i} (hi : i ∈ (side G hp).I.filter fun i => mate p i.1 i.2 ≠ LOOSE) :
    (across p i ∈ (side G hq).I.filter fun i => mate q i.1 i.2 ≠ LOOSE) ∧ across q (across p i) = i ∧
      (p ≠ 1 → (side G hq).e (across p i) = flip ((side G hp).e i)) ∧
      mate q (across p i).1 (across p i).2 = edge p i.1 i.2 ∧ edge q (across p i).1 (across p i).2 = mate p i.1 i.2 := by
  obtain ⟨hi, k⟩ := mem_filter.1 hi
  --> hi : i ∈ (side G hp).I;  k : mate p i.fst i.snd ≠ LOOSE
  obtain ⟨lt, -, -, j⟩ := (G p hp _ (Side.mem.1 hi).1).2.2.2 _ (Side.mem.1 hi).2
  --> lt : way p i.fst i.snd < 2 * N
  --> j : mate p i.fst i.snd = LOOSE ∨ joined p i.fst i.snd (way p i.fst i.snd) (near p i.fst i.snd) (back p i.fst i.snd) = 1
  replace j := j.resolve_left k
  --> j : joined p i.fst i.snd (way p i.fst i.snd) (near p i.fst i.snd) (back p i.fst i.snd) = 1
  rw [joined, e, one_ne_zero.ite_eq_left_iff] at j
  obtain ⟨h1, h2, h3, h4, h5, h6, h7, h8, h9⟩ := j
  --> h1 : near p i.fst i.snd < count q;  h2 : back p i.fst i.snd < valence q (near p i.fst i.snd)
  --> h3 : mate p i.fst i.snd = edge q (near p i.fst i.snd) (back p i.fst i.snd)
  --> h4 : mate q (near p i.fst i.snd) (back p i.fst i.snd) = edge p i.fst i.snd
  --> h5 : edge p i.fst i.snd ≠ LOOSE;  h6 : near q (near p i.fst i.snd) (back p i.fst i.snd) = i.fst
  --> h7 : back q (near p i.fst i.snd) (back p i.fst i.snd) = i.snd
  --> h8 : way q (near p i.fst i.snd) (back p i.fst i.snd) + way p i.fst i.snd % 2 = way p i.fst i.snd + 1 - way p i.fst i.snd % 2
  --> h9 : p = 1 ∨ (∑ i_1 ∈ range N, if (row q (near p i.fst i.snd) i_1 + if i_1 = way p i.fst i.snd / 2 then 1 else 0) = row p i.fst i_1 + if i_1 = way p i.fst i.snd / 2 then 2 * (way p i.fst i.snd % 2) else 0 then 0 else 1) = 0
  refine ⟨mem_filter.2 ⟨Side.mem.2 ⟨h1, h2⟩, ne_of_eq_of_ne h4 h5⟩, by simp only [across, h6, h7], fun z => Prod.ext ?_ ?_, h4, h3.symm⟩
  --> z : p ≠ 1  ⊢ ((side G hq).e (across p i)).1 = (flip ((side G hp).e i)).1
  · refine .trans (funext fun m => ?_) (mv_rows p i.1 lt).symm
    --> m : Fin N
    --> ⊢ ((side G hq).e (across p i)).1 m = ↑(row p i.fst ↑m) + if ↑m = way p i.fst i.snd / 2 then 2 * ↑(way p i.fst i.snd % 2) - 1 else 0
    have := zero_ne_one.ite_eq_left_iff.1 (sum_eq_zero_iff.1 (h9.resolve_left z) m (mem_range.2 m.2))
    --> this : (row q (near p i.fst i.snd) ↑m + if ↑m = way p i.fst i.snd / 2 then 1 else 0) = row p i.fst ↑m + if ↑m = way p i.fst i.snd / 2 then 2 * (way p i.fst i.snd % 2) else 0
    change (row q (near p i.1 i.2) m : ℤ) = _
    --> ⊢ ↑(row q (near p i.fst i.snd) ↑m) = …
    split_ifs at this ⊢ <;> omega
  --> z : p ≠ 1  ⊢ ((side G hq).e (across p i)).2 = (flip ((side G hp).e i)).2
  · refine (toDir_eq ((G q hq _ h1).2.2.2 _ h2).1 (op (toDir (way p i.1 i.2)))).2 ?_
    --> ⊢ way q (near p i.fst i.snd) (back p i.fst i.snd) = 2 * ↑(op (toDir (way p i.fst i.snd))).1 + if (op (toDir (way p i.fst i.snd))).2 = true then 1 else 0
    simp only [op, toDir_fst lt, Bool.not_eq_true', ← Bool.not_eq_true, toDir_snd]; /-> ⊢ … = 2 * (way p i.fst i.snd / 2) + if ¬way p i.fst i.snd % 2 = 1 then 1 else 0 -/ split_ifs <;> omega

lemma linked {q} (hq : q < 2) (e : 1 - p = q) {i} (hi : i ∈ (side G hp).I.filter fun i => mate p i.1 i.2 ≠ LOOSE) :
    (across p i ∈ (side G hq).I.filter fun i => mate q i.1 i.2 ≠ LOOSE) ∧ across q (across p i) = i ∧
      (side G hq).e (across p i) = flip ((side G hp).e i) ∧
      mate q (across p i).1 (across p i).2 = edge p i.1 i.2 ∧ edge q (across p i).1 (across p i).2 = mate p i.1 i.2 := by
  obtain ⟨h1, h2, h3, h4⟩ := linked' G hp hq e hi
  --> h1 : across p i ∈ {i ∈ (side G hq).I | mate q i.fst i.snd ≠ LOOSE};  h2 : across q (across p i) = i
  --> h3 : p ≠ 1 → (side G hq).e (across p i) = flip ((side G hp).e i)
  --> h4 : mate q (across p i).fst (across p i).snd = edge p i.fst i.snd ∧ edge q (across p i).fst (across p i).snd = mate p i.fst i.snd
  refine ⟨h1, h2, ?_, h4⟩
  --> ⊢ (side G hq).e (across p i) = flip ((side G hp).e i)
  by_cases z : p = 1
  --> z : p = 1
  · rw [← flip_flip (Side.e _ _), ← (linked' G hq hp (by omega) h1).2.2.1 (by omega), h2]
  --> z : ¬p = 1
  · exact h3 z

lemma slot_facts {v s} (hv : v < count p) (hs : s < valence p v) :
    zeta (codeOf p v s) = (side G hp).z lam alpha ⟨v, s⟩ ∧
    origin (way p v s) + offset (codeOf p v s) = (side G hp).z lam alpha ⟨v, s⟩ ∧
    (lam < alpha → ∏ i ∈ range N, factor (codeOf p v s) (place p v i) = (side G hp).sp lam alpha ⟨v, s⟩) := by
  have lt := ((G p hp v hv).2.2.2 s hs).1
  --> lt : way p v s < 2 * N
  have ro (i : Fin N) := ((G p hp v hv).2.1 i i.2).1
  --> ro : ∀ (i : Fin N), rowOf (place p v ↑i) = ↑i
  have q (i : Fin N) : quantum (place p v i) = ze lam alpha (rows p v) i := by rw [quantum, ro, half, ze, rows, row, Int.cast_natCast]
  have c1 : codeOf p v s / 2 = place p v (toDir (way p v s)).1 := by rw [toDir_fst lt, codeOf]; /-> ⊢ (2 * place p v (way p v s / 2) + way p v s % 2) / 2 = place p v (way p v s / 2) -/ omega
  have c2 : codeOf p v s % 2 = way p v s % 2 := by rw [codeOf]; /-> ⊢ (2 * place p v (way p v s / 2) + way p v s % 2) % 2 = way p v s % 2 -/ omega
  have z : zeta (codeOf p v s) = zt (ze lam alpha (rows p v)) (toDir (way p v s)) := by simp only [zeta, zt, c1, c2, q, toDir_snd]
  refine ⟨z, .trans ?_ z, fun h => ?_⟩
  --> ⊢ origin (way p v s) + ↑(offset (codeOf p v s)) = zeta (codeOf p v s)
  · have le : lengthOf _ ≤ _ := row_le G hp hv _ (toDir (way p v s)).1.2
    --> le : lengthOf (place p v ↑(toDir (way p v s)).1) ≤ LONGEST
    rw [origin, offset, zeta, c1, c2, quantum, ro, ← toDir_fst lt]
    split_ifs <;> push_cast [le] <;> ring
  --> h : lam < alpha
  --> ⊢ ∏ i ∈ range N, factor (codeOf p v s) (place p v i) = (side G hp).sp lam alpha ⟨v, s⟩
  · have n := ((side G hp).part v hv).rate_nonneg lam_gt h (toDir (way p v s)) le_rfl (by linarith [lam_gt])
    --> n : 0 ≤ Aw lam (ze lam alpha ((side G hp).κ v)) (toDir (way p v s)) * (zt (ze lam alpha ((side G hp).κ v)) (toDir (way p v s)) - (alpha + 1 / 2) + 0)
    rw [add_zero] at n
    --> n : 0 ≤ … * (… - (alpha + 1 / 2))
    refine .trans ?_ (congrArg Real.sqrt (abs_of_nonneg n))
    --> ⊢ … = √|rate lam alpha ((side G hp).κ ⟨v, s⟩.fst) ((side G hp).dir ⟨v, s⟩.fst ⟨v, s⟩.snd)|
    simp only [prod_range, factor, c1, ro, q, z, Fin.val_inj]
    --> ⊢ ∏ x, √|if x = (toDir (way p v s)).1 then (zt (ze lam alpha (rows p v)) (toDir (way p v s)) - half) / (2 * zt (ze lam alpha (rows p v)) (toDir (way p v s))) else ((zt (ze lam alpha (rows p v)) (toDir (way p v s)) - lam) ^ 2 - ze lam alpha (rows p v) x ^ 2) / (zt (ze lam alpha (rows p v)) (toDir (way p v s)) ^ 2 - ze lam alpha (rows p v) x ^ 2)| = √|rate lam alpha ((side G hp).κ v) ((side G hp).dir v s)|
    rw [← Real.sqrt_prod _ fun _ _ => abs_nonneg _, ← abs_prod, ← mul_prod_erase _ _ (mem_univ (toDir (way p v s)).1), if_pos rfl,
      prod_congr rfl fun i hi => if_neg (ne_of_mem_erase hi), prod_div_distrib]
    --> ⊢ √|… * ((∏ x ∈ univ.erase (toDir (way p v s)).1, …) / ∏ x ∈ univ.erase (toDir (way p v s)).1, …)| = …
    refine congrArg (√|·|) ?_
    simp only [rate, Aw, pj, half, side]; ring
end

def vals (p j : ℕ) (i : Slot) : ℝ := value j p i.1 i.2

lemma shared (G : GraphFacts) (j) : (side G two_pos).Shared (side G one_lt_two) (vals 0 j) (vals 1 j) := fun F => by
  --> ⊢ ∑ i ∈ (side G ⋯).I, vals 0 j i * F (flip ((side G ⋯).e i)) = ∑ i ∈ (side G ⋯).I, vals 1 j i * F ((side G ⋯).e i)
  have f (p) (I : Finset Slot) (g : Slot → ℝ) : ∑ i ∈ I, vals p j i * g i = ∑ i ∈ I.filter fun i => mate p i.1 i.2 ≠ LOOSE, vals p j i * g i :=
    .symm (sum_filter_of_ne fun i _ h e => h (mul_eq_zero_of_left (if_pos e) _))
  have a := @linked G 0 two_pos 1 one_lt_two rfl; have b := @linked G 1 one_lt_two 0 two_pos rfl
  --> a : ∀ {i : Slot}, i ∈ {i ∈ (side G ⋯).I | mate 0 i.fst i.snd ≠ LOOSE} → across 0 i ∈ {i ∈ (side G ⋯).I | mate 1 i.fst i.snd ≠ LOOSE} ∧ across 1 (across 0 i) = i ∧ (side G ⋯).e (across 0 i) = flip ((side G ⋯).e i) ∧ mate 1 (across 0 i).fst (across 0 i).snd = edge 0 i.fst i.snd ∧ edge 1 (across 0 i).fst (across 0 i).snd = mate 0 i.fst i.snd
  --> b : ∀ {i : Slot}, i ∈ {i ∈ (side G ⋯).I | mate 1 i.fst i.snd ≠ LOOSE} → across 1 i ∈ {i ∈ (side G ⋯).I | mate 0 i.fst i.snd ≠ LOOSE} ∧ across 0 (across 1 i) = i ∧ (side G ⋯).e (across 1 i) = flip ((side G ⋯).e i) ∧ mate 0 (across 1 i).fst (across 1 i).snd = edge 1 i.fst i.snd ∧ edge 0 (across 1 i).fst (across 1 i).snd = mate 1 i.fst i.snd
  rw [f 0, f 1]
  --> ⊢ ∑ i ∈ (side G ⋯).I with mate 0 i.fst i.snd ≠ LOOSE, … = ∑ i ∈ (side G ⋯).I with mate 1 i.fst i.snd ≠ LOOSE, vals 1 j i * F ((side G ⋯).e i)
  refine sum_nbij' (across 0) (across 1) (fun i h => (a h).1) (fun i h => (b h).1) (fun i h => (a h).2.1) (fun i h => (b h).2.1) fun i h => ?_
  --> i : Slot;  h : i ∈ {i ∈ (side G ⋯).I | mate 0 i.fst i.snd ≠ LOOSE}
  --> ⊢ vals 0 j i * F (flip ((side G ⋯).e i)) = vals 1 j (across 0 i) * F ((side G ⋯).e (across 0 i))
  obtain ⟨h1, -, h2, h3, h4⟩ := a h
  --> h1 : across 0 i ∈ {i ∈ (side G ⋯).I | mate 1 i.fst i.snd ≠ LOOSE}
  --> h2 : (side G ⋯).e (across 0 i) = flip ((side G ⋯).e i)
  --> h3 : mate 1 (across 0 i).fst (across 0 i).snd = edge 0 i.fst i.snd
  --> h4 : edge 1 (across 0 i).fst (across 0 i).snd = mate 0 i.fst i.snd
  rw [h2, vals, vals, value, value, if_neg (mem_filter.1 h).2, if_neg (mem_filter.1 h1).2, h3, h4, if_pos rfl, if_neg one_ne_zero]

section
variable (S : Side N) (p : ℕ)
def err (j : ℕ) (i : Slot) : ℝ := if p = 1 then S.M lam alpha (vals p (source p j)) i - vals p (2 * j + 1) i else
  if j = 0 then S.sp lam alpha i * coefficient i.1 - vals p 0 i else if j = 1 then S.M lam alpha (vals p (source p 0)) i - vals p 2 i else
  if j = 2 then S.M lam alpha (vals p (source p 1)) i - (vals p 4 i - vals p 6 i) else
  (S.z lam alpha i + shift) * (S.sp lam alpha i * coefficient i.1) + S.M lam alpha (vals p (source p 2)) i - vals p 6 i
def lossAt (j v : ℕ) : ℝ :=
  if j < 4 then ∑ s ∈ range (S.deg v), wgt alpha tilt (S.z lam alpha ⟨v, s⟩) * err S p j ⟨v, s⟩ ^ 2 else
  if j = 4 then ∑ s ∈ range (S.deg v), wgt alpha tilt (S.z lam alpha ⟨v, s⟩) * hw N lam alpha (S.z lam alpha ⟨v, s⟩) * err S p 3 ⟨v, s⟩ ^ 2 else
  if p = 1 then ∑ s ∈ range (S.deg v), wgt alpha tilt (S.z lam alpha ⟨v, s⟩) * ((1 - S.z lam alpha ⟨v, s⟩ + shift) * err S p 2 ⟨v, s⟩) ^ 2 else
  (S.tr lam alpha (fun i => c4 * vals p 3 i + c2 * vals p 1 i + ck * (S.z lam alpha i + shift) * vals p 5 i) v - lower * coefficient v) ^ 2
def energyAt (i : Slot) : ℝ := if p = 1 then
    c2 * (vals p 0 i * S.M lam alpha (vals p (source p 0)) i) + ck * (vals p 6 i * S.M lam alpha (vals p (source p 3)) i) +
      2 * (c4 * (err S p 0 i * vals p 2 i) + ck * (err S p 3 i * (vals p 4 i - vals p 6 i)))
  else c4 * (vals p 1 i * S.M lam alpha (vals p (source p 0)) i) + 2 * (err S p 0 i * (c4 * vals p 3 i + c2 * vals p 1 i) + ck * (err S p 3 i * vals p 5 i))
end

lemma block_spec (G : GraphFacts) (hα : lam < alpha) {p} (hp : p < 2) (c) (h : block p c < FAIL) :
    block p c = ∑ u ∈ range (min CHUNK (count p - c * CHUNK)), ∑ s ∈ range (valence p (c * CHUNK + u)), energyAt (side G hp) p ⟨c * CHUNK + u, s⟩ ∧
    ∀ j < 6, ∑ u ∈ range (min CHUNK (count p - c * CHUNK)), lossAt (side G hp) p j (c * CHUNK + u) ≤ cap p j c := by
  generalize e : block p c = x at h ⊢
  --> x : ℝ;  e : block p c = x;  h : x < FAIL
  --> ⊢ x = ∑ u ∈ range (min CHUNK (count p - c * CHUNK)), ∑ s ∈ range (valence p (c * CHUNK + u)), energyAt (side G hp) p ⟨c * CHUNK + u, s⟩ ∧ ∀ j < 6, ∑ u ∈ range (min CHUNK (count p - c * CHUNK)), lossAt (side G hp) p j (c * CHUNK + u) ≤ cap p j c
  delta block at e
  extract_lets n w m at' d k o weight a y M phi error square pull loss at e
  --> n w : ℕ;  m : ℕ → ℕ;  at' d k o : ℕ → ℕ → ℕ;  weight : ℕ → ℕ → ℝ;  a y M : ℕ → ℕ → ℕ → ℝ;  phi : ℕ → ℝ
  --> error square : ℕ → ℕ → ℕ → ℝ;  pull : ℕ → ℕ → ℝ;  loss : ℕ → ℝ
  --> e : (if ∏ j ∈ range 6, within p j c (loss j) ≠ 0 then ∑ u ∈ range n, ∑ s ∈ range (m u), if p = 1 then c2 * (a u 0 s * M u 0 s) + ck * (a u 6 s * M u 3 s) + 2 * (c4 * (error u 0 s * a u 2 s) + ck * (error u 3 s * (a u 4 s - a u 6 s))) else c4 * (a u 1 s * M u 0 s) + 2 * (error u 0 s * pull u s + ck * (error u 3 s * a u 5 s)) else FAIL) = x
  set S := side G hp with hS
  --> ⊢ x = ∑ u ∈ …, ∑ s ∈ range (valence p (c * CHUNK + u)), energyAt S p ⟨c * CHUNK + u, s⟩ ∧ ∀ j < 6, ∑ u ∈ …, lossAt S p j (c * CHUNK + u) ≤ cap p j c
  have F {u s} (hu : u ∈ range n) (hs : s ∈ range (m u)) := slot_facts G hp (v := c * CHUNK + u)
    (by have : u < min CHUNK (count p - c * CHUNK) := mem_range.1 hu; omega) (mem_range.1 hs)
  --> F : ∀ {u s : ℕ}, u ∈ range n → s ∈ range (m u) → zeta (codeOf p (c * CHUNK + u) s) = (side G hp).z lam alpha ⟨c * CHUNK + u, s⟩ ∧ origin (way p (c * CHUNK + u) s) + ↑(offset (codeOf p (c * CHUNK + u) s)) = (side G hp).z lam alpha ⟨c * CHUNK + u, s⟩ ∧ (lam < alpha → ∏ i ∈ range N, factor (codeOf p (c * CHUNK + u) s) (place p (c * CHUNK + u) i) = (side G hp).sp lam alpha ⟨c * CHUNK + u, s⟩)
  have hk {u s} (hs : s ∈ range (m u)) : k u s = codeOf p (c * CHUNK + u) s := if_pos (mem_range.1 hs)
  have hd {u s} (hs : s ∈ range (m u)) : d u s = way p (c * CHUNK + u) s := if_pos (mem_range.1 hs)
  have ha {u s} (hs : s ∈ range (m u)) (j) : a u j s = vals p j ⟨c * CHUNK + u, s⟩ := if_pos (mem_range.1 hs)
  have hz {u s} (hu : u ∈ range n) (hs : s ∈ range (m u)) : zeta (k u s) = S.z lam alpha ⟨c * CHUNK + u, s⟩ := by rw [hk hs, (F hu hs).1]
  have hw' {u s} (hu : u ∈ range n) (hs : s ∈ range (m u)) : weight u s = S.sp lam alpha ⟨c * CHUNK + u, s⟩ :=
    (if_pos (mem_range.1 hs)).trans (by rw [hk hs]; /-> u s : ℕ;  hu : u ∈ range n;  hs : s ∈ range (m u)  ⊢ ∏ i ∈ range N, factor (codeOf p (c * CHUNK + u) s) (at' u i) = S.sp lam alpha ⟨c * CHUNK + u, s⟩ -/ exact (F hu hs).2.2 hα)
  have hM {u s} (hu : u ∈ range n) (hs : s ∈ range (m u)) (j) : M u j s = S.M lam alpha (vals p (source p j)) ⟨c * CHUNK + u, s⟩ := by
    refine (if_pos (mem_range.1 hs)).trans ?_
    --> ⊢ diagonal (k u s) * a u (source p j) s - weight u s * ∑ t ∈ range (m u), cauchy (d u s) (d u t) (o u s + o u t) * y u j t = …
    rw [diagonal, hz hu hs, ha hs, hw' hu hs, Side.M, half]
    refine congrArg _ (congrArg _ (sum_congr rfl fun t ht => ?_))
    --> t : ℕ;  ht : t ∈ range (S.deg ⟨c * CHUNK + u, s⟩.fst)
    --> ⊢ … = lam / (S.z lam alpha ⟨c * CHUNK + u, s⟩ + S.z lam alpha ⟨⟨c * CHUNK + u, s⟩.fst, t⟩ - lam) * (S.sp lam alpha ⟨⟨c * CHUNK + u, s⟩.fst, t⟩ * vals p (source p j) ⟨⟨c * CHUNK + u, s⟩.fst, t⟩)
    rw [show y u j t = _ from if_pos (mem_range.1 ht), hw' hu ht, ha ht, cauchy, hd hs, hd ht]
    --> ⊢ lam / (origin (way p (c * CHUNK + u) s) + origin (way p (c * CHUNK + u) t) + ↑(o u s + o u t) - lam) * (S.sp lam alpha ⟨c * CHUNK + u, t⟩ * vals p (source p j) ⟨c * CHUNK + u, t⟩) = …
    simp only [o, hk hs, hk ht, S, ← (F hu hs).2.1, ← (F hu ht).2.1, Nat.cast_add]; /-> ⊢ lam / (… + (↑(offset (codeOf p (c * CHUNK + u) s)) + ↑(offset (codeOf p (c * CHUNK + u) t))) - lam) * ((side G hp).sp lam alpha ⟨c * CHUNK + u, t⟩ * …) = lam / (origin (way p (c * CHUNK + u) s) + ↑(offset (codeOf p (c * CHUNK + u) s)) + (origin (way p (c * CHUNK + u) t) + ↑(offset (codeOf p (c * CHUNK + u) t))) - lam) * ((side G hp).sp lam alpha ⟨c * CHUNK + u, t⟩ * vals p (source p j) ⟨c * CHUNK + u, t⟩) -/ rw [add_add_add_comm]
  have he {u s} (hu : u ∈ range n) (hs : s ∈ range (m u)) (j) : error u j s = err S p j ⟨c * CHUNK + u, s⟩ :=
    (if_pos (mem_range.1 hs)).trans (by simp only [hM hu hs, ha hs, hw' hu hs, gain, hz hu hs, err, phi])
  have hq {u s} (hu : u ∈ range n) (hs : s ∈ range (m u)) (j) : square u j s = err S p j ⟨c * CHUNK + u, s⟩ ^ 2 :=
    (if_pos (mem_range.1 hs)).trans (by rw [he hu hs, sq])
  have hl {u s} (hs : s ∈ range (m u)) : pull u s = c4 * a u 3 s + c2 * a u 1 s := if_pos (mem_range.1 hs)
  by_cases ok : ∏ j ∈ range 6, within p j c (loss j) ≠ 0
  swap; /-> ok : ¬∏ j ∈ range 6, within p j c (loss j) ≠ 0 -/ exact (h.ne' ((if_neg ok).symm.trans e)).elim
  --> ok : ∏ j ∈ range 6, within p j c (loss j) ≠ 0
  rw [if_pos ok] at e
  --> e : (∑ u ∈ range n, …) = x
  refine ⟨e ▸ sum_congr rfl fun u hu => sum_congr rfl fun s hs => by simp only [energyAt, hM hu hs, he hu hs, hl hs, ha hs], fun j hj => ?_⟩
  --> j : ℕ;  hj : j < 6
  refine le_of_eq_of_le (sum_congr rfl fun u hu => .symm ?_) (ite_ne_right_iff.1 (prod_ne_zero_iff.1 ok j (mem_range.2 hj))).1
  --> u : ℕ;  hu : u ∈ range (min CHUNK (count p - c * CHUNK))
  --> ⊢ (if j < 4 then ∑ s ∈ range (m u), bessel (k u s) * square u j s else if j = 4 then ∑ s ∈ range (m u), hardy (k u s) * square u 3 s else if p = 1 then ∑ s ∈ range (m u), steep (k u s) * square u 2 s else (∑ s ∈ range (m u), weight u s * (pull u s + push (k u s) * a u 5 s) - lower * phi u) ^ 2) = lossAt S p j (c * CHUNK + u)
  refine if_congr .rfl ?_ (if_congr .rfl ?_ (if_congr .rfl ?_ (congrArg (fun x => (x - _) ^ 2) ?_))) <;> refine sum_congr rfl fun s hs => ?_ <;>
    simp only [hq hu hs, hardy, steep, bessel, push, gain, hz hu hs, hw' hu hs, hl hs, ha hs, wgt, hw, half]
  --> s : ℕ;  hs : s ∈ range (S.deg (c * CHUNK + u))  ⊢ (long)
  ring

end Cal
end

/-! ## The rounding errors of the blocks that use integer arithmetic -/
noncomputable section
namespace Cal
open Finset Numerics

def TableFacts : Prop := (∀ k < 2 * PLACES, (∀ i < 3, penalty i k ≤ ceiling i k * ceilingUnit i ∧ 0 < ceilingUnit i) ∧
  |fixedDiagonal k - 72057594037927936 * diagonal k| ≤ 1 ∧
  (quickGain k = 0 ∨ quickGain k ≤ 288230376151711744 ∧ |quickGain k - 72057594037927936 * ((1 - 2 * ((k % 2 : ℕ) : ℝ)) * gain k / RATIO)| ≤ 1) ∧
  (∀ c < PLACES, fixedFactor k c = 0 ∨ fixedFactor k c < 144115188075855872 ∧ |fixedFactor k c - 72057594037927936 * factor k c| ≤ 1) ∧
  ∀ h < 2 * PLACES, longCauchy k h = 0 ∨
    |((longCauchy k h / 2 : ℕ) : ℝ) - 72057594037927936 * ((1 - 2 * ((longCauchy k h % 2 : ℕ) : ℝ)) * (lam / (zeta k + zeta h - lam)))| ≤ 1) ∧ 0 < RATIO

def BlockSpec (S : Side N) (p c : ℕ) (x : ℝ) : Prop :=
  |∑ u ∈ range (min CHUNK (count p - c * CHUNK)), ∑ s ∈ range (valence p (c * CHUNK + u)), energyAt S p ⟨c * CHUNK + u, s⟩ - x| ≤ |cap p 6 c| ∧
    ∀ j < 6, ∑ u ∈ range (min CHUNK (count p - c * CHUNK)), lossAt S p j (c * CHUNK + u) ≤ cap p j c

lemma near_sum {s : Finset ℕ} {f g e : ℕ → ℝ} (h : ∀ i ∈ s, |f i - g i| ≤ e i) : |∑ i ∈ s, f i - ∑ i ∈ s, g i| ≤ ∑ i ∈ s, e i := by
  rw [← sum_sub_distrib]; exact (abs_sum_le_sum_abs _ _).trans (sum_le_sum h)
lemma near_add {x X y Y e f : ℝ} (h : |x - X| ≤ e) (k : |y - Y| ≤ f) : |x + y - (X + Y)| ≤ e + f := by
  rw [add_sub_add_comm]; exact (abs_add_le _ _).trans (add_le_add h k)
lemma near_mul {x X e : ℝ} (c : ℝ) (h : |x - X| ≤ e) : |c * x - c * X| ≤ |c| * e := by rw [← mul_sub, abs_mul]; gcongr
lemma near_dot {s : Finset ℕ} {f g : ℕ → ℝ} {e : ℝ} (h : ∀ i ∈ s, |f i - g i| ≤ e) (y : ℕ → ℝ) :
    |∑ i ∈ s, f i * y i - ∑ i ∈ s, g i * y i| ≤ e * ∑ i ∈ s, |y i| := by
  rw [mul_sum]; /-> ⊢ |∑ i ∈ s, f i * y i - ∑ i ∈ s, g i * y i| ≤ ∑ i ∈ s, e * |y i| -/ exact near_sum fun i hi => by simpa only [mul_comm] using near_mul (y i) (h i hi)
lemma near_div {a b d : ℕ} (h : (a - b) / d ≠ 0) : |(((a - b) / d : ℕ) : ℝ) - (a - b) / d| ≤ 1 := by
  have : b ≤ a := by by_contra k; /-> k : ¬b ≤ a  ⊢ False -/ exact h (by rw [Nat.sub_eq_zero_of_le (by omega), Nat.zero_div])
  rw [← Nat.cast_sub this, ← Nat.floor_div_eq_div (K := ℝ)]; /-> ⊢ |↑⌊↑(a - b) / ↑d⌋₊ - ↑(a - b) / ↑d| ≤ 1 -/ exact Nat.abs_floor_sub_le (by positivity)
lemma div_up (a d : ℕ) : (a : ℝ) / d ≤ (a / d : ℕ) + 1 := by rw [← Nat.floor_div_eq_div (K := ℝ)]; exact (Nat.lt_floor_add_one _).le
lemma apart_eq (x y : ℕ) : (apart x y : ℝ) = |(x : ℝ) - y| := by
  rw [apart, Nat.cast_sub min_le_max]; push_cast; exact max_sub_min_eq_abs' _ _
lemma signed_dot (s : Finset ℕ) (x y : ℕ → ℕ) {X Y P : ℕ} (h : P = X * Y) :
    ((∑ i ∈ s, (x i * y i + P) : ℕ) : ℝ) - (∑ i ∈ s, (x i * Y + X * y i) : ℕ) = ∑ i ∈ s, (x i - X : ℝ) * (y i - Y) := by
  push_cast [h, ← sum_sub_distrib]; /-> ⊢ ∑ x_1 ∈ s, (↑(x x_1) * ↑(y x_1) + ↑X * ↑Y - (↑(x x_1) * ↑Y + ↑X * ↑(y x_1))) = … -/ exact sum_congr rfl fun _ _ => by ring

lemma near_product {x y : ℕ} {X Y e f A B : ℝ} (hx : |x - 72057594037927936 * X| ≤ e) (hy : |y - 72057594037927936 * Y| ≤ f) (hA : |X| ≤ A) (hB : y ≤ 72057594037927936 * B) :
    |Numerics.product x y - 72057594037927936 * (X * Y)| ≤ e * B + A * f + 2 := by
  have k : x * y = 72057594037927936 * (x / 268435456 * (y / 268435456)) + 268435456 * (x / 268435456 * (y % 268435456) + x % 268435456 * (y / 268435456)) + x % 268435456 * (y % 268435456) := by
    conv_lhs => rw [← Nat.div_add_mod x 268435456, ← Nat.div_add_mod y 268435456]
    --> ⊢ (268435456 * (x / 268435456) + x % 268435456) * (268435456 * (y / 268435456) + y % 268435456) = …
    ring
  have l := Nat.mul_le_mul (Nat.mod_lt x (by norm_num : 0 < 268435456)).le (Nat.mod_lt y (by norm_num : 0 < 268435456)).le
  --> l : x % 268435456 * (y % 268435456) ≤ 268435456 * 268435456
  have p : 72057594037927936 * Numerics.product x y ≤ x * y + 144115188075855872 ∧ x * y ≤ 72057594037927936 * Numerics.product x y + 144115188075855872 := by unfold Numerics.product; /-> ⊢ 72057594037927936 * (x / 268435456 * (y / 268435456) + (x / 268435456 * (y % 268435456) + x % 268435456 * (y / 268435456) + 134217728) / 268435456) ≤ x * y + 144115188075855872 ∧ x * y ≤ 72057594037927936 * (x / 268435456 * (y / 268435456) + (x / 268435456 * (y % 268435456) + x % 268435456 * (y / 268435456) + 134217728) / 268435456) + 144115188075855872 -/ omega
  have p : (72057594037927936 * Numerics.product x y : ℝ) ≤ x * y + 144115188075855872 ∧ (x * y : ℝ) ≤ 72057594037927936 * Numerics.product x y + 144115188075855872 := by exact_mod_cast p
  have a := abs_le.1 (norm_mul_le_of_le (α := ℝ) hx ((Nat.abs_cast y).trans_le hB))
  --> a : -(e * (72057594037927936 * B)) ≤ (↑x - 72057594037927936 * X) * ↑y ∧ (↑x - 72057594037927936 * X) * ↑y ≤ e * (72057594037927936 * B)
  have b := abs_le.1 (norm_mul_le_of_le (α := ℝ) hA hy)
  --> b : -(A * f) ≤ X * (↑y - 72057594037927936 * Y) ∧ X * (↑y - 72057594037927936 * Y) ≤ A * f
  rw [abs_le]; /-> ⊢ -(e * B + A * f + 2) ≤ … ∧ ↑(product x y) - 72057594037927936 * (X * Y) ≤ e * B + A * f + 2 -/ constructor <;> linarith

lemma weight_near (Q : TableFacts) {p v k} (hk : k < 2 * PLACES) (r : ℕ) (hp : ∀ i < r, place p v i < PLACES) (h : quickWeight p v k r ≠ 0) :
    |quickWeight p v k r - 72057594037927936 * ∏ i ∈ range r, factor k (place p v i)| ≤ 2 * r * 2 ^ r ∧ |∏ i ∈ range r, factor k (place p v i)| ≤ 2 ^ r := by
  induction r with
  --> hp : ∀ i < 0, place p v i < PLACES;  h : quickWeight p v k 0 ≠ 0
  --> ⊢ |↑(quickWeight p v k 0) - 72057594037927936 * ∏ i ∈ range 0, factor k (place p v i)| ≤ 2 * ↑0 * 2 ^ 0 ∧ |∏ i ∈ range 0, factor k (place p v i)| ≤ 2 ^ 0
  | zero => rw [quickWeight]; /-> ⊢ |↑(if 0 = 0 then 72057594037927936 else product (quickWeight p v k (0 - 1)) (fixedFactor k (place p v (0 - 1)))) - …| ≤ 2 * ↑0 * 2 ^ 0 ∧ … -/ simp
  | succ r ih =>
    --> ih : (∀ i < r, place p v i < PLACES) → quickWeight p v k r ≠ 0 → |↑(quickWeight p v k r) - 72057594037927936 * ∏ i ∈ range r, factor k (place p v i)| ≤ 2 * ↑r * 2 ^ r ∧ |∏ i ∈ range r, factor k (place p v i)| ≤ 2 ^ r
    --> hp : ∀ i < r + 1, place p v i < PLACES;  h : quickWeight p v k (r + 1) ≠ 0
    --> ⊢ |↑(quickWeight p v k (r + 1)) - 72057594037927936 * ∏ i ∈ range (r + 1), factor k (place p v i)| ≤ 2 * ↑(r + 1) * 2 ^ (r + 1) ∧ |∏ i ∈ range (r + 1), factor k (place p v i)| ≤ 2 ^ (r + 1)
    rw [quickWeight, if_neg r.succ_ne_zero, Nat.add_sub_cancel] at h ⊢
    --> h : product (quickWeight p v k r) (fixedFactor k (place p v r)) ≠ 0
    --> ⊢ |↑(product (quickWeight p v k r) (fixedFactor k (place p v r))) - …| ≤ 2 * ↑(r + 1) * 2 ^ (r + 1) ∧ …
    obtain ⟨a, b⟩ := ih (fun i hi => hp i (by omega)) fun e => h (by simp [e, Numerics.product])
    --> a : |↑(quickWeight p v k r) - 72057594037927936 * ∏ i ∈ range r, factor k (place p v i)| ≤ 2 * ↑r * 2 ^ r
    --> b : |∏ i ∈ range r, factor k (place p v i)| ≤ 2 ^ r
    obtain ⟨c, d⟩ := ((Q.1 k hk).2.2.2.1 _ (hp r (by omega))).resolve_left fun e => h (by simp [e, Numerics.product])
    --> c : fixedFactor k (place p v r) < 144115188075855872
    --> d : |↑(fixedFactor k (place p v r)) - 72057594037927936 * factor k (place p v r)| ≤ 1
    have c : (fixedFactor k (place p v r) : ℝ) + 1 ≤ 144115188075855872 := by exact_mod_cast c
    rw [prod_range_succ, pow_succ]
    --> ⊢ |… - 72057594037927936 * ((∏ x ∈ range r, factor k (place p v x)) * factor k (place p v r))| ≤ 2 * ↑(r + 1) * (2 ^ r * 2) ∧ |(∏ x ∈ range r, factor k (place p v x)) * factor k (place p v r)| ≤ 2 ^ r * 2
    refine ⟨(near_product (B := 2) a d b (by linarith)).trans (by push_cast; /-> ⊢ 2 * ↑r * 2 ^ r * 2 + 2 ^ r * 1 + 2 ≤ 2 * (↑r + 1) * (2 ^ r * 2) -/ linarith [one_le_pow₀ (n := r) (one_le_two (α := ℝ))]),
      norm_mul_le_of_le (α := ℝ) b (abs_le.2 ?_)⟩
    --> ⊢ -2 ≤ factor k (place p v r) ∧ factor k (place p v r) ≤ 2
    constructor <;> linarith [abs_le.1 d, (fixedFactor k (place p v r)).cast_nonneg (α := ℝ)]

def Wt (x : ℕ) (X : ℝ) : Prop := |x - 72057594037927936 * X| ≤ 1048576 ∧ (x : ℝ) ≤ 72057594037927936 * 4
lemma Wt.le {x X} (h : Wt x X) : |X| ≤ 5 := by rw [abs_le]; /-> ⊢ -5 ≤ X ∧ X ≤ 5 -/ constructor <;> linarith [abs_le.1 h.1, h.2, x.cast_nonneg (α := ℝ)]

lemma entry_near {c d x y : ℕ} {C D X Y : ℝ} (h : entry c d x y ≠ 0) (hx : Wt x X) (hy : Wt y Y) (hd : |d - 72057594037927936 * D| ≤ 1)
    (hc : c = 0 ∨ |((c / 2 : ℕ) : ℝ) - 72057594037927936 * ((1 - 2 * ((c % 2 : ℕ) : ℝ)) * C)| ≤ 1) :
    |(entry c d x y - 1073741824 : ℝ) - 1073741824 * (D - X * (C * Y))| ≤ 2 := by
  simp only [entry] at h ⊢
  --> h : (if 0 < c ∧ c ≤ 576460752303423488 then (72057594037927936 + d + c % 2 * 2 * product (product x y) (c / 2) - product (product x y) (c / 2)) / 67108864 else 0) ≠ 0
  --> ⊢ |↑(if 0 < c ∧ c ≤ 576460752303423488 then (72057594037927936 + d + c % 2 * 2 * product (product x y) (c / 2) - product (product x y) (c / 2)) / 67108864 else 0) - 1073741824 - 1073741824 * (D - X * (C * Y))| ≤ 2
  obtain ⟨k, h⟩ := ite_ne_right_iff.1 h
  --> k : 0 < c ∧ c ≤ 576460752303423488
  --> h : (72057594037927936 + d + c % 2 * 2 * product (product x y) (c / 2) - product (product x y) (c / 2)) / 67108864 ≠ 0
  rw [if_pos k]
  --> ⊢ |↑(… / 67108864) - 1073741824 - 1073741824 * (D - X * (C * Y))| ≤ 2
  have a := abs_le.1 (near_product (B := 4) (near_product hx.1 hy.1 hx.le hy.2) (hc.resolve_left k.1.ne') (norm_mul_le_of_le (α := ℝ) hx.le hy.le)
    (by exact_mod_cast (by omega : c / 2 ≤ 72057594037927936 * 4)))
  --> a : -((1048576 * 4 + 5 * 1048576 + 2) * 4 + 5 * 5 * 1 + 2) ≤ ↑(product (product x y) (c / 2)) - 72057594037927936 * (X * Y * ((1 - 2 * ↑(c % 2)) * C)) ∧ ↑(product (product x y) (c / 2)) - 72057594037927936 * (X * Y * ((1 - 2 * ↑(c % 2)) * C)) ≤ (1048576 * 4 + 5 * 1048576 + 2) * 4 + 5 * 5 * 1 + 2
  have b := abs_le.1 (near_div h)
  rw [abs_le] at hd ⊢
  --> hd : -1 ≤ ↑d - 72057594037927936 * D ∧ ↑d - 72057594037927936 * D ≤ 1
  --> ⊢ -2 ≤ … ∧ ↑((72057594037927936 + d + c % 2 * 2 * product (product x y) (c / 2) - product (product x y) (c / 2)) / 67108864) - 1073741824 - 1073741824 * (D - X * (C * Y)) ≤ 2
  rcases Nat.mod_two_eq_zero_or_one c with e | e <;> rw [e] at a b ⊢ <;> push_cast at a b ⊢ <;> constructor <;> linarith

lemma lever_near (Q : TableFacts) {j k x : ℕ} {X : ℝ} (hk : k < 2 * PLACES) (h : lever j k x ≠ 0) (hx : Wt x X) :
    |(lever j k x - 4294967296 : ℝ) - 1073741824 * ((if j = 0 then 1 else gain k / RATIO) * X)| ≤ 2 := by
  simp only [lever] at h ⊢
  --> h : (if j = 0 then (288230376151711744 + x) / 67108864 else if quickGain k = 0 then 0 else (288230376151711744 + product x (quickGain k) - k % 2 * 2 * product x (quickGain k)) / 67108864) ≠ 0
  --> ⊢ |↑(if j = 0 then (288230376151711744 + x) / 67108864 else if quickGain k = 0 then 0 else (288230376151711744 + product x (quickGain k) - k % 2 * 2 * product x (quickGain k)) / 67108864) - 4294967296 - …| ≤ 2
  split_ifs at h ⊢ with h1 h2
  --> h1 : j = 0;  h : (288230376151711744 + x) / 67108864 ≠ 0
  --> ⊢ |↑((288230376151711744 + x) / 67108864) - 4294967296 - 1073741824 * (1 * X)| ≤ 2
  · have b := abs_le.1 (near_div (a := 288230376151711744 + x) (b := 0) h)
    --> b : -1 ≤ ↑((288230376151711744 + x - 0) / 67108864) - (↑(288230376151711744 + x) - ↑0) / ↑67108864 ∧ ↑((288230376151711744 + x - 0) / 67108864) - (↑(288230376151711744 + x) - ↑0) / ↑67108864 ≤ 1
    simp only [Nat.sub_zero] at b; push_cast at b; rw [abs_le]; /-> b : -1 ≤ ↑((288230376151711744 + x) / 67108864) - (288230376151711744 + ↑x - 0) / 67108864 ∧ ↑((288230376151711744 + x) / 67108864) - (288230376151711744 + ↑x - 0) / 67108864 ≤ 1  ⊢ -2 ≤ … ∧ ↑((288230376151711744 + x) / 67108864) - 4294967296 - 1073741824 * (1 * X) ≤ 2 -/ constructor <;> linarith [abs_le.1 hx.1]
  --> h1 : ¬j = 0;  h2 : quickGain k = 0;  h : 0 ≠ 0
  --> ⊢ |↑0 - 4294967296 - 1073741824 * (gain k / RATIO * X)| ≤ 2
  · exact (h rfl).elim
  --> h1 : ¬j = 0;  h2 : ¬quickGain k = 0
  --> h : (288230376151711744 + product x (quickGain k) - k % 2 * 2 * product x (quickGain k)) / 67108864 ≠ 0
  --> ⊢ |↑(… / 67108864) - 4294967296 - 1073741824 * (gain k / RATIO * X)| ≤ 2
  · obtain ⟨c, d⟩ := (Q.1 k hk).2.2.1.resolve_left h2
    --> c : quickGain k ≤ 288230376151711744
    --> d : |↑(quickGain k) - 72057594037927936 * ((1 - 2 * ↑(k % 2)) * gain k / RATIO)| ≤ 1
    have a := abs_le.1 (near_product (B := 4) hx.1 d hx.le (by exact_mod_cast c))
    --> a : -(1048576 * 4 + 5 * 1 + 2) ≤ ↑(product x (quickGain k)) - 72057594037927936 * (X * ((1 - 2 * ↑(k % 2)) * gain k / RATIO)) ∧ ↑(product x (quickGain k)) - 72057594037927936 * (X * ((1 - 2 * ↑(k % 2)) * gain k / RATIO)) ≤ 1048576 * 4 + 5 * 1 + 2
    have b := abs_le.1 (near_div h)
    --> b : -1 ≤ ↑((288230376151711744 + product x (quickGain k) - k % 2 * 2 * product x (quickGain k)) / 67108864) - (↑(288230376151711744 + product x (quickGain k)) - ↑(k % 2 * 2 * product x (quickGain k))) / ↑67108864 ∧ ↑((288230376151711744 + product x (quickGain k) - k % 2 * 2 * product x (quickGain k)) / 67108864) - (↑(288230376151711744 + product x (quickGain k)) - ↑(k % 2 * 2 * product x (quickGain k))) / ↑67108864 ≤ 1
    rw [abs_le]; rw [mul_div_assoc] at a
    --> a : -(1048576 * 4 + 5 * 1 + 2) ≤ ↑(product x (quickGain k)) - 72057594037927936 * (X * ((1 - 2 * ↑(k % 2)) * (gain k / RATIO))) ∧ ↑(product x (quickGain k)) - 72057594037927936 * (X * ((1 - 2 * ↑(k % 2)) * (gain k / RATIO))) ≤ 1048576 * 4 + 5 * 1 + 2
    --> ⊢ -2 ≤ … ∧ ↑((288230376151711744 + product x (quickGain k) - k % 2 * 2 * product x (quickGain k)) / 67108864) - 4294967296 - 1073741824 * (gain k / RATIO * X) ≤ 2
    rcases Nat.mod_two_eq_zero_or_one k with e | e <;> rw [e] at a b ⊢ <;> push_cast at a b ⊢ <;> constructor <;> linarith

set_option maxHeartbeats 4000000 in
lemma quick_spec (G : GraphFacts) (Q : TableFacts) (hα : lam < alpha) {p} (hp : p < 2) (c) (h : quick p c < FAIL) :
    BlockSpec (side G hp) p c (quick p c) := by
  generalize e : quick p c = out at h ⊢
  --> out : ℝ;  e : quick p c = out;  h : out < FAIL  ⊢ BlockSpec (side G hp) p c out
  delta quick at e
  extract_lets n w m k x a M C phi mass total rowSum arm error slop squares trace mixed blur plain heavy loss fitted at e
  --> n w : ℕ;  m : ℕ → ℕ;  k x : ℕ → ℕ → ℕ;  a M C : ℕ → ℕ → ℕ → ℕ;  phi : ℕ → ℕ
  --> mass total rowSum : ℕ → ℕ → ℕ;  arm error : ℕ → ℕ → ℕ → ℕ;  slop : ℕ → ℕ → ℕ;  squares : ℕ → ℕ → ℝ
  --> trace : ℕ → ℕ → ℕ → ℝ;  mixed blur plain : ℕ → ℕ → ℝ;  heavy : ℝ;  loss : ℕ → ℝ;  fitted : ℕ
  obtain ⟨⟨hN, fit, ok, ok6⟩, e⟩ := (ite_eq_iff.1 e).resolve_right fun k => h.ne' k.2
  --> e : (if p = 1 then c2 * mixed 0 0 + 2 * c4 * mixed 0 2 + 2 * ck * mixed 3 4 + -ck * mixed 3 6 + (c2 * plain 0 1 + ck * plain 6 7) else c4 * mixed 1 1 + 2 * c4 * mixed 0 3 + 2 * c2 * mixed 0 1 + 2 * ck * mixed 3 5 + c4 * plain 1 2) = out
  --> hN : N ≤ 15;  fit : fitted ≠ 0;  ok : ∏ j ∈ range 6, within p j c (loss j) ≠ 0
  --> ok6 : within p 6 c (if p = 1 then |c2| * blur 0 0 + |2 * c4| * blur 0 2 + |2 * ck| * blur 3 4 + |(-ck)| * blur 3 6 else |c4| * blur 1 1 + |2 * c4| * blur 0 3 + |2 * c2| * blur 0 1 + |2 * ck| * blur 3 5) ≠ 0
  have F {u s} (hu : u ∈ range n) (hs : s ∈ range (m u)) := slot_facts G hp (v := c * CHUNK + u)
    (by have : u < min CHUNK (count p - c * CHUNK) := mem_range.1 hu; exact Nat.add_lt_of_lt_sub' (lt_min_iff.1 this).2) (mem_range.1 hs)
  --> F : ∀ {u s : ℕ}, u ∈ range n → s ∈ range (m u) → zeta (codeOf p (c * CHUNK + u) s) = (side G hp).z lam alpha ⟨c * CHUNK + u, s⟩ ∧ origin (way p (c * CHUNK + u) s) + ↑(offset (codeOf p (c * CHUNK + u) s)) = (side G hp).z lam alpha ⟨c * CHUNK + u, s⟩ ∧ (lam < alpha → ∏ i ∈ range N, factor (codeOf p (c * CHUNK + u) s) (place p (c * CHUNK + u) i) = (side G hp).sp lam alpha ⟨c * CHUNK + u, s⟩)
  have dg (u) : (side G hp).deg (c * CHUNK + u) = m u := rfl
  generalize side G hp = S at F dg ⊢
  --> S : Side N
  --> F : ∀ {u s : ℕ}, u ∈ range n → s ∈ range (m u) → zeta (codeOf p (c * CHUNK + u) s) = S.z lam alpha ⟨c * CHUNK + u, s⟩ ∧ … = S.z lam alpha ⟨c * CHUNK + u, s⟩ ∧ (lam < alpha → … = S.sp lam alpha ⟨c * CHUNK + u, s⟩)
  --> dg : ∀ (u : ℕ), S.deg (c * CHUNK + u) = m u  ⊢ BlockSpec S p c out
  have R0 := Q.2
  --> R0 : 0 < RATIO
  have sc (j) : 0 < scale j := by unfold scale; split_ifs; /-> h✝ : j < 4  ⊢ 0 < 1 -/ exacts [one_pos, R0]
  simp only [fitted, prod_ne_zero_iff, mul_ne_zero_iff, ite_ne_right_iff, show ∀ x : ℕ, min 1 x ≠ 0 ↔ x ≠ 0 from fun x => by simp] at fit
  have hk {u s} (hs : s ∈ range (m u)) : k u s = codeOf p (c * CHUNK + u) s := if_pos (mem_range.1 hs)
  have kl {u s} (hu : u ∈ range n) (hs : s ∈ range (m u)) : k u s < 2 * PLACES := ((fit u hu).2 s hs).1.1.1.1.1.1
  have hz {u s} (hu : u ∈ range n) (hs : s ∈ range (m u)) : zeta (k u s) = S.z lam alpha ⟨c * CHUNK + u, s⟩ := by rw [hk hs, (F hu hs).1]
  have hx {u s} (hu : u ∈ range n) (hs : s ∈ range (m u)) : Wt (x u s) (S.sp lam alpha ⟨c * CHUNK + u, s⟩) := by
    obtain ⟨h1, h2, h3⟩ := ((fit u hu).2 s hs).1.1.1.1.1
    --> h1 : k u s < 2 * PLACES;  h2 : x u s ≠ 0;  h3 : x u s ≤ 288230376151711744
    refine ⟨?_, by exact_mod_cast h3⟩
    --> ⊢ |↑(x u s) - 72057594037927936 * S.sp lam alpha ⟨c * CHUNK + u, s⟩| ≤ 1048576
    rw [show x u s = _ from if_pos (mem_range.1 hs)] at h2 ⊢
    --> h2 : quickWeight p (c * CHUNK + u) (k u s) N ≠ 0
    --> ⊢ |↑(quickWeight p (c * CHUNK + u) (k u s) N) - 72057594037927936 * S.sp lam alpha ⟨c * CHUNK + u, s⟩| ≤ 1048576
    rw [← (F hu hs).2.2 hα, ← hk hs]
    --> ⊢ |… - 72057594037927936 * ∏ i ∈ range N, factor (k u s) (place p (c * CHUNK + u) i)| ≤ 1048576
    refine (weight_near Q h1 N (fun i hi => ((fit u hu).1.2 i (mem_range.2 hi)).1) h2).1.trans (le_trans (b := (2 * ((15 : ℕ) : ℝ) * 2 ^ 15 : ℝ)) ?_ (by norm_num))
    --> ⊢ 2 * ↑N * 2 ^ N ≤ 2 * ↑15 * 2 ^ 15
    gcongr; /-> ⊢ 1 ≤ 2 -/ exact one_le_two
  obtain ⟨A, hA⟩ : ∃ A : ℕ → ℕ → ℕ → ℝ, ∀ j u s, (a j u s : ℝ) - 67108864 = A j u s := ⟨_, fun _ _ _ => rfl⟩
  have A8 {u s} (hs : s ∈ range (m u)) : A 8 u s = 0 := by rw [← hA, show a 8 u s = _ from if_pos (mem_range.1 hs)]; /-> ⊢ ↑(stored 8 p (edge p (c * CHUNK + u) s) (mate p (c * CHUNK + u) s)) - 67108864 = 0 -/ simp [stored]
  have ha {u s} (hu : u ∈ range n) (hs : s ∈ range (m u)) (j) (hj : j < 8) : vals p j ⟨c * CHUNK + u, s⟩ = scale j * A j u s := by
    have := ((fit u hu).2 s hs).1.1.1.2 j (mem_range.2 (hj.trans (by norm_num)))
    --> this : a j u s ≠ 0
    rw [← hA]; rw [show a j u s = _ from if_pos (mem_range.1 hs)] at this ⊢
    --> this : stored j p (edge p (c * CHUNK + u) s) (mate p (c * CHUNK + u) s) ≠ 0
    --> ⊢ vals p j ⟨c * CHUNK + u, s⟩ = scale j * (↑(stored j p (edge p (c * CHUNK + u) s) (mate p (c * CHUNK + u) s)) - 67108864)
    simp only [stored, vals, value, hj.ne, false_or] at this ⊢
    --> this : (if mate p (c * CHUNK + u) s = LOOSE then 67108864 else if p = 0 then short j (edge p (c * CHUNK + u) s) (mate p (c * CHUNK + u) s) else short j (mate p (c * CHUNK + u) s) (edge p (c * CHUNK + u) s)) ≠ 0
    --> ⊢ (long)
    split_ifs at this ⊢
    --> h✝ : mate p (c * CHUNK + u) s = LOOSE;  this : 67108864 ≠ 0  ⊢ 0 = scale j * (↑67108864 - 67108864)
    · simp
    --> h✝¹ : ¬mate p (c * CHUNK + u) s = LOOSE;  h✝ : p = 0
    --> this : short j (edge p (c * CHUNK + u) s) (mate p (c * CHUNK + u) s) ≠ 0
    --> ⊢ amplitude j (edge p (c * CHUNK + u) s) (mate p (c * CHUNK + u) s) = scale j * (↑(short j (edge p (c * CHUNK + u) s) (mate p (c * CHUNK + u) s)) - 67108864)
    all_goals simp only [amplitude, this, if_false]
  have hm (j u) : (mass j u : ℝ) = ∑ s ∈ range (m u), |A j u s| := by simp only [mass, Nat.cast_sum, apart_eq, Nat.cast_ofNat, hA]
  have hφ {u} (hu : u ∈ range n) (h : p = 0) : coefficient (c * CHUNK + u) = phi u - 67108864 := (fit u hu).1.1.1.resolve_left (by simp [h])
  have hC {u s} (hu : u ∈ range n) (hs : s ∈ range (m u)) (h : p = 0) (j) (hj : j < 2) :
      |(C j u s - 4294967296 : ℝ) - 1073741824 * ((if j = 0 then 1 else gain (k u s) / RATIO) * S.sp lam alpha ⟨c * CHUNK + u, s⟩)| ≤ 2 := by
    have := ((fit u hu).2 s hs).1.1.2 j (by simpa [h] using hj)
    --> this : C j u s ≠ 0
    rw [show C j u s = _ from if_pos (mem_range.1 hs)] at this ⊢
    --> this : lever j (k u s) (x u s) ≠ 0  ⊢ |↑(lever j (k u s) (x u s)) - 4294967296 - …| ≤ 2
    exact lever_near Q (kl hu hs) this (hx hu hs)
  have he {u s} (hu : u ∈ range n) (hs : s ∈ range (m u)) {j} (hj : j < 4) :
      |err S p j ⟨c * CHUNK + u, s⟩ - scale (2 * j) / 1024 * (error j u s - 536870912)| ≤ scale (2 * j) / 1024 * slop j u := by
    obtain ⟨T, hT⟩ : ∃ T : ℕ → ℝ, ∀ t, T t = (if s = t then diagonal (k u s) else 0) -
      S.sp lam alpha ⟨c * CHUNK + u, s⟩ * (lam / (zeta (k u s) + zeta (k u t) - lam) * S.sp lam alpha ⟨c * CHUNK + u, t⟩) := ⟨_, fun _ => rfl⟩
    have h1 := near_dot (s := range (m u)) (f := fun t => M u s t - 1073741824) (g := fun t => 1073741824 * T t) (e := 2) (fun t ht => by
      --> t : ℕ;  ht : t ∈ range (m u)  ⊢ |↑(M u s t) - 1073741824 - 1073741824 * T t| ≤ 2
      have := ((fit u hu).2 s hs).1.2 t ht
      --> this : M u s t ≠ 0
      rw [show M u s t = _ from if_pos (max_lt (mem_range.1 hs) (mem_range.1 ht))] at this ⊢; rw [hT]
      --> this : entry (longCauchy (k u s) (k u t)) (if s = t then fixedDiagonal (k u s) else 0) (x u s) (x u t) ≠ 0
      --> ⊢ |↑(entry (longCauchy (k u s) (k u t)) (if s = t then fixedDiagonal (k u s) else 0) (x u s) (x u t)) - 1073741824 - 1073741824 * ((if s = t then diagonal (k u s) else 0) - S.sp lam alpha ⟨c * CHUNK + u, s⟩ * (lam / (zeta (k u s) + zeta (k u t) - lam) * S.sp lam alpha ⟨c * CHUNK + u, t⟩))| ≤ 2
      refine entry_near this (hx hu hs) (hx hu ht) ?_ ((Q.1 _ (kl hu hs)).2.2.2.2 _ (kl hu ht))
      --> ⊢ |↑… - 72057594037927936 * if s = t then diagonal (k u s) else 0| ≤ 1
      split_ifs; exacts [(Q.1 _ (kl hu hs)).2.1, by simp]) (A (given p j) u)
    --> h1 : |∑ i ∈ range (m u), (↑(M u s i) - 1073741824) * A (given p j) u i - ∑ i ∈ range (m u), 1073741824 * T i * A (given p j) u i| ≤ 2 * ∑ i ∈ range (m u), |A (given p j) u i|
    have hM (j) (hj : j < 8) : S.M lam alpha (vals p j) ⟨c * CHUNK + u, s⟩ = scale j * ∑ t ∈ range (m u), T t * A j u t := by
      simp only [hT, sub_mul, sum_sub_distrib, ite_mul, zero_mul, sum_ite_eq, hs, if_true]
      --> ⊢ … = scale j * (diagonal (k u s) * A j u s - ∑ x ∈ range (m u), S.sp lam alpha ⟨c * CHUNK + u, s⟩ * (lam / (zeta (k u s) + zeta (k u x) - lam) * S.sp lam alpha ⟨c * CHUNK + u, x⟩) * A j u x)
      rw [Side.M, mul_sub]; refine congrArg₂ _ ?_ ?_
      --> ⊢ (S.z lam alpha ⟨c * CHUNK + u, s⟩ - (alpha + 1 / 2)) / (S.z lam alpha ⟨c * CHUNK + u, s⟩ + S.z lam alpha ⟨c * CHUNK + u, s⟩ - lam) * vals p j ⟨c * CHUNK + u, s⟩ = scale j * (diagonal (k u s) * A j u s)
      · rw [ha hu hs j hj, diagonal, hz hu hs, half]; /-> ⊢ … * (scale j * A j u s) = scale j * ((S.z lam alpha ⟨c * CHUNK + u, s⟩ - (alpha + 1 / 2)) / (S.z lam alpha ⟨c * CHUNK + u, s⟩ + S.z lam alpha ⟨c * CHUNK + u, s⟩ - lam) * A j u s) -/ ring
      --> ⊢ S.sp lam alpha ⟨c * CHUNK + u, s⟩ * ∑ t ∈ range (S.deg ⟨c * CHUNK + u, s⟩.fst), lam / (S.z lam alpha ⟨c * CHUNK + u, s⟩ + S.z lam alpha ⟨⟨c * CHUNK + u, s⟩.fst, t⟩ - lam) * (S.sp lam alpha ⟨⟨c * CHUNK + u, s⟩.fst, t⟩ * vals p j ⟨⟨c * CHUNK + u, s⟩.fst, t⟩) = scale j * …
      · simp only [dg, mul_sum]; /-> ⊢ ∑ i ∈ range (m u), S.sp lam alpha ⟨c * CHUNK + u, s⟩ * (lam / (S.z lam alpha ⟨c * CHUNK + u, s⟩ + S.z lam alpha ⟨c * CHUNK + u, i⟩ - lam) * (S.sp lam alpha ⟨c * CHUNK + u, i⟩ * vals p j ⟨c * CHUNK + u, i⟩)) = ∑ i ∈ range (m u), scale j * (S.sp lam alpha ⟨c * CHUNK + u, s⟩ * (lam / (zeta (k u s) + zeta (k u i) - lam) * S.sp lam alpha ⟨c * CHUNK + u, i⟩) * A j u i) -/ exact sum_congr rfl fun t ht => by rw [ha hu ht j hj, hz hu hs, hz hu ht]; /-> t : ℕ;  ht : t ∈ range (m u)  ⊢ S.sp lam alpha ⟨c * CHUNK + u, s⟩ * (lam / (S.z lam alpha ⟨c * CHUNK + u, s⟩ + S.z lam alpha ⟨c * CHUNK + u, t⟩ - lam) * (S.sp lam alpha ⟨c * CHUNK + u, t⟩ * (scale j * A j u t))) = scale j * (S.sp lam alpha ⟨c * CHUNK + u, s⟩ * (lam / (S.z lam alpha ⟨c * CHUNK + u, s⟩ + S.z lam alpha ⟨c * CHUNK + u, t⟩ - lam) * S.sp lam alpha ⟨c * CHUNK + u, t⟩) * A j u t) -/ ring
    obtain ⟨L, hL⟩ : ∃ L, L = if p = 0 ∧ j % 3 = 0 then (if j / 3 = 0 then 1 else gain (k u s) / RATIO) * S.sp lam alpha ⟨c * CHUNK + u, s⟩ else 0 := ⟨_, rfl⟩
    have h2 : |(arm j u s - 4294967296 : ℝ) - 1073741824 * L| ≤ 2 := by
      by_cases z : p = 0 ∧ j % 3 = 0
      --> z : p = 0 ∧ j % 3 = 0
      · rw [hL, if_pos z, show arm j u s = _ from if_pos z]; /-> ⊢ |↑(C (j / 3) u s) - 4294967296 - 1073741824 * ((if j / 3 = 0 then 1 else gain (k u s) / RATIO) * S.sp lam alpha ⟨c * CHUNK + u, s⟩)| ≤ 2 -/ exact hC hu hs z.1 _ (Nat.div_lt_of_lt_mul (hj.trans (by norm_num)))
      --> z : ¬(p = 0 ∧ j % 3 = 0)
      · rw [hL, if_neg z, show arm j u s = _ from if_neg z]; /-> ⊢ |↑4294967296 - 4294967296 - 1073741824 * 0| ≤ 2 -/ simp
    have h3 : err S p j ⟨c * CHUNK + u, s⟩ = scale (2 * j) / 1024 * (1024 * (∑ t ∈ range (m u), T t * A (given p j) u t + L * (phi u - 67108864) +
        A (if p = 0 ∧ j = 2 then 6 else 8) u s - A (2 * j + p) u s)) := by
      have z : ∑ t ∈ range (m u), T t * A 8 u t = 0 := sum_eq_zero fun t ht => by rw [A8 ht, mul_zero]
      have a1 := ha hu hs; have a2 := A8 hs; have a3 := hφ hu
      --> a1 : ∀ j < 8, vals p j ⟨c * CHUNK + u, s⟩ = scale j * A j u s;  a2 : A 8 u s = 0
      --> a3 : p = 0 → coefficient (c * CHUNK + u) = ↑(phi u) - 67108864
      rw [hL, gain, hz hu hs]
      --> ⊢ err S p j ⟨c * CHUNK + u, s⟩ = scale (2 * j) / 1024 * (1024 * (… + (if p = 0 ∧ j % 3 = 0 then (if j / 3 = 0 then 1 else (S.z lam alpha ⟨c * CHUNK + u, s⟩ + shift) / RATIO) * S.sp lam alpha ⟨c * CHUNK + u, s⟩ else 0) * (↑(phi u) - 67108864) + … - A (2 * j + p) u s))
      generalize m u = m', phi u = f at z hM a3 ⊢
      --> m' f : ℕ;  z : ∑ t ∈ range m', T t * A 8 u t = 0
      --> hM : ∀ j < 8, S.M lam alpha (vals p j) ⟨c * CHUNK + u, s⟩ = scale j * ∑ t ∈ range m', T t * A j u t
      --> a3 : p = 0 → coefficient (c * CHUNK + u) = ↑f - 67108864
      --> ⊢ err S p j ⟨c * CHUNK + u, s⟩ = scale (2 * j) / 1024 * (1024 * (∑ t ∈ range m', T t * A (given p j) u t + … * (↑f - 67108864) + … - A (2 * j + p) u s))
      clear * - z hM a1 a2 a3 hp hj R0
      interval_cases p <;> interval_cases j <;> simp [err, source, given, hM, a1, a2, a3, z, scale] <;> field_simp <;> ring
    rw [h3]; refine (near_mul _ ?_).trans_eq (by rw [abs_of_pos (div_pos (sc _) (by norm_num))])
    --> ⊢ |1024 * (∑ t ∈ range (m u), T t * A (given p j) u t + L * (↑(phi u) - 67108864) + A (if p = 0 ∧ j = 2 then 6 else 8) u s - A (2 * j + p) u s) - (↑(error j u s) - 536870912)| ≤ ↑(slop j u)
    have h0 : error j u s = _ := if_pos (mem_range.1 hs)
    --> h0 : error j u s = (∑ t ∈ range (m u), M u s t * a (given p j) u t + m u * 72057594037927936 + arm j u s * phi u + 288230376151711744 + 1073741824 * a (if p = 0 ∧ j = 2 then 6 else 8) u s + 562949953421312 - (67108864 * (rowSum u s + arm j u s) + 1073741824 * (total j u + a (2 * j + p) u s) + 4294967296 * phi u)) / 1048576
    have h4 := near_div (h0.symm.trans_ne (((fit u hu).2 s hs).2 j (mem_range.2 hj)))
    rw [← h0] at h4
    --> h4 : |↑(error j u s) - (↑(∑ t ∈ range (m u), M u s t * a (given p j) u t + m u * 72057594037927936 + arm j u s * phi u + 288230376151711744 + 1073741824 * a (if p = 0 ∧ j = 2 then 6 else 8) u s + 562949953421312) - ↑(67108864 * (rowSum u s + arm j u s) + 1073741824 * (total j u + a (2 * j + p) u s) + 4294967296 * phi u)) / ↑1048576| ≤ 1
    have h5 := div_up (mass (given p j) u + apart (phi u) 67108864) 524288
    --> h5 : ↑(mass (given p j) u + apart (phi u) 67108864) / ↑524288 ≤ ↑((mass (given p j) u + apart (phi u) 67108864) / 524288) + 1
    have h6 : (slop j u : ℝ) = _ := Nat.cast_add _ _
    --> h6 : ↑(slop j u) = ↑((mass (given p j) u + apart (phi u) 67108864) / 524288) + ↑2
    have h7 : ∑ t ∈ range (m u), (M u s t - 1073741824 : ℝ) * A (given p j) u t =
        ∑ t ∈ range (m u), (M u s t * a (given p j) u t : ℝ) + m u * 72057594037927936 - 67108864 * rowSum u s - 1073741824 * total j u := by
      simp only [← hA, rowSum, total, Nat.cast_sum, sub_mul, mul_sub, sum_sub_distrib, ← mul_sum, ← sum_mul, sum_const, card_range, nsmul_eq_mul]; /-> ⊢ ∑ x ∈ range (m u), ↑(M u s x) * ↑(a (given p j) u x) - 1073741824 * ∑ i ∈ range (m u), ↑(a (given p j) u i) - ((∑ i ∈ range (m u), ↑(M u s i)) * 67108864 - 1073741824 * (↑(m u) * 67108864)) = … - 67108864 * ∑ x ∈ range (m u), ↑(M u s x) - 1073741824 * ∑ x ∈ range (m u), ↑(a (given p j) u x) -/ ring
    replace h2 := near_mul (phi u - 67108864) h2
    --> h2 : |(↑(phi u) - 67108864) * (↑(arm j u s) - 4294967296) - (↑(phi u) - 67108864) * (1073741824 * L)| ≤ |↑(phi u) - 67108864| * 2
    simp only [h7, ← hm, mul_assoc, ← mul_sum] at h1
    --> h1 : |∑ t ∈ range (m u), ↑(M u s t) * ↑(a (given p j) u t) + ↑(m u) * 72057594037927936 - 67108864 * ↑(rowSum u s) - 1073741824 * ↑(total j u) - 1073741824 * ∑ i ∈ range (m u), T i * A (given p j) u i| ≤ 2 * ↑(mass (given p j) u)
    simp only [Nat.cast_add, Nat.cast_mul, Nat.cast_sum, Nat.cast_ofNat, apart_eq] at h4 h5 h6
    --> h6 : ↑(slop j u) = ↑((mass (given p j) u + apart (phi u) 67108864) / 524288) + 2
    --> h4 : |↑(error j u s) - (∑ x ∈ range (m u), ↑(M u s x) * ↑(a (given p j) u x) + ↑(m u) * 72057594037927936 + ↑(arm j u s) * ↑(phi u) + 288230376151711744 + 1073741824 * ↑(a (if p = 0 ∧ j = 2 then 6 else 8) u s) + 562949953421312 - (67108864 * (↑(rowSum u s) + ↑(arm j u s)) + 1073741824 * (↑(total j u) + ↑(a (2 * j + p) u s)) + 4294967296 * ↑(phi u))) / 1048576| ≤ 1
    --> h5 : (↑(mass (given p j) u) + |↑(phi u) - 67108864|) / 524288 ≤ …
    rw [abs_le] at h1 h2 h4 ⊢
    --> h2 : -(|↑(phi u) - 67108864| * 2) ≤ … ∧ (↑(phi u) - 67108864) * (↑(arm j u s) - 4294967296) - (↑(phi u) - 67108864) * (1073741824 * L) ≤ |↑(phi u) - 67108864| * 2
    --> h1 : -(2 * ↑(mass (given p j) u)) ≤ … ∧ ∑ t ∈ range (m u), ↑(M u s t) * ↑(a (given p j) u t) + ↑(m u) * 72057594037927936 - 67108864 * ↑(rowSum u s) - 1073741824 * ↑(total j u) - 1073741824 * ∑ i ∈ range (m u), T i * A (given p j) u i ≤ 2 * ↑(mass (given p j) u)
    --> h4 : -1 ≤ … ∧ ↑(error j u s) - (∑ x ∈ range (m u), ↑(M u s x) * ↑(a (given p j) u x) + ↑(m u) * 72057594037927936 + ↑(arm j u s) * ↑(phi u) + 288230376151711744 + 1073741824 * ↑(a (if p = 0 ∧ j = 2 then 6 else 8) u s) + 562949953421312 - (67108864 * (↑(rowSum u s) + ↑(arm j u s)) + 1073741824 * (↑(total j u) + ↑(a (2 * j + p) u s)) + 4294967296 * ↑(phi u))) / 1048576 ≤ 1
    --> ⊢ -↑(slop j u) ≤ … ∧ 1024 * (∑ t ∈ range (m u), T t * A (given p j) u t + L * (↑(phi u) - 67108864) + A (if p = 0 ∧ j = 2 then 6 else 8) u s - A (2 * j + p) u s) - (↑(error j u s) - 536870912) ≤ ↑(slop j u)
    constructor <;> linarith only [h1, h2, h4, h5, h6, hA (if p = 0 ∧ j = 2 then 6 else 8) u s, hA (2 * j + p) u s]
  refine ⟨?_, fun j hj => le_trans ?_ (ite_ne_right_iff.1 (prod_ne_zero_iff.1 ok j (mem_range.2 hj))).1⟩
  --> ⊢ |∑ u ∈ range (min CHUNK (count p - c * CHUNK)), ∑ s ∈ range (valence p (c * CHUNK + u)), energyAt S p ⟨c * CHUNK + u, s⟩ - out| ≤ |cap p 6 c|
  · have mx (j i) (hj : j < 4) (hi : i < 8) :
        |∑ u ∈ range n, ∑ s ∈ range (m u), err S p j ⟨c * CHUNK + u, s⟩ * vals p i ⟨c * CHUNK + u, s⟩ - mixed j i| ≤ blur j i := by
      simp only [mixed, blur, sum_mul (range n)]
      --> ⊢ |… - ∑ i_1 ∈ range n, (↑(∑ s ∈ range (m i_1), (error j i_1 s * a i i_1 s + 36028797018963968)) - ↑(∑ s ∈ range (m i_1), (error j i_1 s * 67108864 + 536870912 * a i i_1 s))) * (scale (2 * j) * scale i / 1024)| ≤ ∑ i_1 ∈ range n, ↑(slop j i_1 * mass i i_1) * (scale (2 * j) * scale i / 1024)
      refine near_sum fun u hu => ?_
      --> u : ℕ;  hu : u ∈ range n
      --> ⊢ |… - (↑(∑ s ∈ range (m u), (error j u s * a i u s + 36028797018963968)) - ↑(∑ s ∈ range (m u), (error j u s * 67108864 + 536870912 * a i u s))) * (scale (2 * j) * scale i / 1024)| ≤ ↑(slop j u * mass i u) * (scale (2 * j) * scale i / 1024)
      rw [signed_dot _ _ _ (by norm_num), Nat.cast_mul, hm]
      --> ⊢ |… - (∑ i_1 ∈ range (m u), (↑(error j u i_1) - ↑536870912) * (↑(a i u i_1) - ↑67108864)) * (scale (2 * j) * scale i / 1024)| ≤ (↑(slop j u) * ∑ s ∈ range (m u), |A i u s|) * (scale (2 * j) * scale i / 1024)
      refine le_of_eq_of_le (congrArg _ (congrArg₂ _ ?_ ?_)) ((near_mul (scale i) (near_dot (fun s hs => he hu hs hj) (A i u))).trans_eq
        (by rw [abs_of_pos (sc i)]; ring)) <;> simp only [mul_sum, sum_mul] <;> refine sum_congr rfl fun s hs => ?_
      --> s : ℕ;  hs : s ∈ range (m u)  ⊢ … = scale i * (err S p j ⟨c * CHUNK + u, s⟩ * A i u s)
      · rw [ha hu hs i hi]; /-> ⊢ err S p j ⟨c * CHUNK + u, s⟩ * (scale i * A i u s) = scale i * (err S p j ⟨c * CHUNK + u, s⟩ * A i u s) -/ ring
      --> s : ℕ;  hs : s ∈ range (m u)
      --> ⊢ (↑(error j u s) - ↑536870912) * (↑(a i u s) - ↑67108864) * (scale (2 * j) * scale i / 1024) = scale i * (scale (2 * j) / 1024 * (↑(error j u s) - 536870912) * A i u s)
      · simp only [Nat.cast_ofNat, hA]; /-> ⊢ (↑(error j u s) - 536870912) * A i u s * (scale (2 * j) * scale i / 1024) = … -/ ring
    have pl (j i) (hj : j < 8) (hi : i < 8) : plain j i = ∑ u ∈ range n, ∑ s ∈ range (m u), vals p j ⟨c * CHUNK + u, s⟩ * vals p i ⟨c * CHUNK + u, s⟩ := by
      simp only [plain, sum_mul (range n)]
      --> ⊢ ∑ i_1 ∈ range n, (↑(∑ s ∈ range (m i_1), (a j i_1 s * a i i_1 s + 4503599627370496)) - ↑(∑ s ∈ range (m i_1), (a j i_1 s * 67108864 + 67108864 * a i i_1 s))) * (scale j * scale i) = …
      refine sum_congr rfl fun u hu => ?_
      --> u : ℕ;  hu : u ∈ range n
      --> ⊢ (↑(∑ s ∈ range (m u), (a j u s * a i u s + 4503599627370496)) - ↑(∑ s ∈ range (m u), (a j u s * 67108864 + 67108864 * a i u s))) * (scale j * scale i) = …
      rw [signed_dot _ _ _ (by norm_num), sum_mul]
      --> ⊢ ∑ i_1 ∈ range (m u), (↑(a j u i_1) - ↑67108864) * (↑(a i u i_1) - ↑67108864) * (scale j * scale i) = …
      exact sum_congr rfl fun s hs => by simp only [Nat.cast_ofNat, hA, ha hu hs i hi, ha hu hs j hj]; /-> s : ℕ;  hs : s ∈ range (m u)  ⊢ A j u s * A i u s * (scale j * scale i) = scale j * A j u s * (scale i * A i u s) -/ ring
    refine le_trans ?_ ((ite_ne_right_iff.1 ok6).1.trans (le_abs_self _))
    --> ⊢ … ≤ if p = 1 then |c2| * blur 0 0 + |2 * c4| * blur 0 2 + |2 * ck| * blur 3 4 + |(-ck)| * blur 3 6 else |c4| * blur 1 1 + |2 * c4| * blur 0 3 + |2 * c2| * blur 0 1 + |2 * ck| * blur 3 5
    rw [← e]
    --> ⊢ |… - if p = 1 then c2 * mixed 0 0 + 2 * c4 * mixed 0 2 + 2 * ck * mixed 3 4 + -ck * mixed 3 6 + (c2 * plain 0 1 + ck * plain 6 7) else c4 * mixed 1 1 + 2 * c4 * mixed 0 3 + 2 * c2 * mixed 0 1 + 2 * ck * mixed 3 5 + c4 * plain 1 2| ≤ …
    change |∑ u ∈ range n, ∑ s ∈ range (m u), _ - _| ≤ _
    --> ⊢ |∑ u ∈ range n, ∑ s ∈ range (m u), energyAt S p ⟨c * CHUNK + u, s⟩ - …| ≤ …
    by_cases z : p = 1
    --> z : p = 1
    · rw [if_pos z, if_pos z]
      --> ⊢ |… - (… + (c2 * plain 0 1 + ck * plain 6 7))| ≤ …
      refine le_of_eq_of_le (congrArg _ ?_) (near_add (near_add (near_add (near_mul _ (mx _ _ (by simp) (by simp))) (near_mul _ (mx _ _ (by simp) (by simp))))
        (near_mul _ (mx _ _ (by simp) (by simp)))) (near_mul _ (mx _ _ (by simp) (by simp))))
      have this (i) : energyAt S p i = c2 * (err S p 0 i * vals p 0 i) + 2 * c4 * (err S p 0 i * vals p 2 i) + 2 * ck * (err S p 3 i * vals p 4 i) +
          -ck * (err S p 3 i * vals p 6 i) + c2 * (vals p 0 i * vals p 1 i) + ck * (vals p 6 i * vals p 7 i) := by simp [z, energyAt, err]; ring
      rw [pl 0 1 (by simp) (by simp), pl 6 7 (by simp) (by simp)]; simp only [this, sum_add_distrib, ← mul_sum]; ring
    --> z : ¬p = 1
    · rw [if_neg z, if_neg z]
      --> ⊢ |… - (… + c4 * plain 1 2)| ≤ …
      refine le_of_eq_of_le (congrArg _ ?_) (near_add (near_add (near_add (near_mul _ (mx _ _ (by simp) (by simp))) (near_mul _ (mx _ _ (by simp) (by simp))))
        (near_mul _ (mx _ _ (by simp) (by simp)))) (near_mul _ (mx _ _ (by simp) (by simp))))
      have this (i) : energyAt S p i = c4 * (err S p 1 i * vals p 1 i) + 2 * c4 * (err S p 0 i * vals p 3 i) + 2 * c2 * (err S p 0 i * vals p 1 i) +
          2 * ck * (err S p 3 i * vals p 5 i) + c4 * (vals p 1 i * vals p 2 i) := by simp [z, energyAt, err]; ring
      rw [pl 1 2 (by simp) (by simp)]; simp only [this, sum_add_distrib, ← mul_sum]; ring
  --> j : ℕ;  hj : j < 6
  --> ⊢ ∑ u ∈ range (min CHUNK (count p - c * CHUNK)), lossAt S p j (c * CHUNK + u) ≤ loss j
  have sq (i j) (hi : i < 3) (hj : j < 4) {f : Slot → ℝ}
      (hf : ∀ u s, zeta (k u s) = S.z lam alpha ⟨c * CHUNK + u, s⟩ → f ⟨c * CHUNK + u, s⟩ = penalty i (k u s) * err S p j ⟨c * CHUNK + u, s⟩ ^ 2) :
      ∑ u ∈ range n, ∑ s ∈ range (m u), f ⟨c * CHUNK + u, s⟩ ≤ squares i j := by
    simp only [squares, Nat.cast_sum, sum_mul]
    --> ⊢ … ≤ ∑ x ∈ range n, ∑ i_1 ∈ range (m x), ↑(ceiling i (k x i_1) * ((apart (error j x i_1) 536870912 + slop j x) / 32 + 1) ^ 2) * (ceilingUnit i * (scale (2 * j) / 32) ^ 2)
    refine sum_le_sum fun u hu => sum_le_sum fun s hs => ?_
    --> u : ℕ;  hu : u ∈ range n;  s : ℕ;  hs : s ∈ range (m u)
    --> ⊢ f ⟨c * CHUNK + u, s⟩ ≤ ↑(ceiling i (k u s) * ((apart (error j u s) 536870912 + slop j u) / 32 + 1) ^ 2) * …
    obtain ⟨q1, q2⟩ := (Q.1 _ (kl hu hs)).1 i hi
    --> q1 : penalty i (k u s) ≤ ↑(ceiling i (k u s)) * ceilingUnit i;  q2 : 0 < ceilingUnit i
    have h1 := (abs_sub_abs_le_abs_sub _ _).trans (he hu hs hj)
    --> h1 : |err S p j ⟨c * CHUNK + u, s⟩| - |scale (2 * j) / 1024 * (↑(error j u s) - 536870912)| ≤ scale (2 * j) / 1024 * ↑(slop j u)
    have h2 := mul_le_mul_of_nonneg_left (div_up (apart (error j u s) 536870912 + slop j u) 32) (sc (2 * j)).le
    --> h2 : scale (2 * j) * (↑(apart (error j u s) 536870912 + slop j u) / ↑32) ≤ scale (2 * j) * (↑((apart (error j u s) 536870912 + slop j u) / 32) + 1)
    generalize (apart (error j u s) 536870912 + slop j u) / 32 = d at h2 ⊢
    --> d : ℕ
    --> h2 : scale (2 * j) * (↑(apart (error j u s) 536870912 + slop j u) / ↑32) ≤ scale (2 * j) * (↑d + 1)
    --> ⊢ f ⟨c * CHUNK + u, s⟩ ≤ ↑(ceiling i (k u s) * (d + 1) ^ 2) * (ceilingUnit i * (scale (2 * j) / 32) ^ 2)
    simp only [Nat.cast_add, apart_eq, Nat.cast_ofNat] at h2
    --> h2 : scale (2 * j) * ((|↑(error j u s) - 536870912| + ↑(slop j u)) / 32) ≤ scale (2 * j) * (↑d + 1)
    rw [abs_mul, abs_of_pos (div_pos (sc _) (by norm_num))] at h1
    --> h1 : |err S p j ⟨c * CHUNK + u, s⟩| - scale (2 * j) / 1024 * |↑(error j u s) - 536870912| ≤ scale (2 * j) / 1024 * ↑(slop j u)
    rw [hf u s (hz hu hs), ← sq_abs]
    --> ⊢ penalty i (k u s) * |err S p j ⟨c * CHUNK + u, s⟩| ^ 2 ≤ …
    exact (mul_le_mul q1 (pow_le_pow_left₀ (abs_nonneg _) (b := scale (2 * j) / 32 * (d + 1)) (by linarith only [h1, h2]) 2) (sq_nonneg _)
      (mul_nonneg (Nat.cast_nonneg _) q2.le)).trans_eq (by push_cast; /-> ⊢ ↑(ceiling i (k u s)) * ceilingUnit i * (scale (2 * j) / 32 * (↑d + 1)) ^ 2 = ↑(ceiling i (k u s)) * (↑d + 1) ^ 2 * … -/ ring)
  simp only [lossAt, loss, dg]
  split_ifs with h1 h2 h3
  --> h1 : j < 4
  --> ⊢ ∑ x ∈ …, ∑ x_1 ∈ range (m x), wgt alpha tilt (S.z lam alpha ⟨c * CHUNK + x, x_1⟩) * err S p j ⟨c * CHUNK + x, x_1⟩ ^ 2 ≤ squares 0 j
  · exact sq 0 j (by simp) h1 (f := fun i => wgt alpha tilt (S.z lam alpha i) * err S p j i ^ 2) fun u s e => by simp [penalty, bessel, e, wgt, half]
  --> h1 : ¬j < 4;  h2 : j = 4
  --> ⊢ ∑ x ∈ …, ∑ x_1 ∈ range (m x), wgt alpha tilt (S.z lam alpha ⟨c * CHUNK + x, x_1⟩) * hw N lam alpha (S.z lam alpha ⟨c * CHUNK + x, x_1⟩) * err S p 3 ⟨c * CHUNK + x, x_1⟩ ^ 2 ≤ squares 1 3
  · exact sq 1 3 (by simp) (by simp) (f := fun i => wgt alpha tilt (S.z lam alpha i) * hw N lam alpha (S.z lam alpha i) * err S p 3 i ^ 2)
      fun u s e => by simp [penalty, bessel, hardy, hw, e, wgt, half]
  --> h1 : ¬j < 4;  h2 : ¬j = 4;  h3 : p = 1
  --> ⊢ ∑ x ∈ …, ∑ x_1 ∈ range (m x), wgt alpha tilt (S.z lam alpha ⟨c * CHUNK + x, x_1⟩) * ((1 - S.z lam alpha ⟨c * CHUNK + x, x_1⟩ + shift) * err S p 2 ⟨c * CHUNK + x, x_1⟩) ^ 2 ≤ squares 2 2
  · exact sq 2 2 (by simp) (by simp) (f := fun i => wgt alpha tilt (S.z lam alpha i) * ((1 - S.z lam alpha i + shift) * err S p 2 i) ^ 2)
      fun u s e => by simp [penalty, bessel, steep, e, wgt, half]; ring
  --> h1 : ¬j < 4;  h2 : ¬j = 4;  h3 : ¬p = 1
  --> ⊢ ∑ x ∈ …, (S.tr lam alpha (fun i => c4 * vals p 3 i + c2 * vals p 1 i + ck * (S.z lam alpha i + shift) * vals p 5 i) (c * CHUNK + x) - lower * coefficient (c * CHUNK + x)) ^ 2 ≤ (∑ u ∈ range n, (|c4 * trace 0 3 u + c2 * trace 0 1 u + heavy * trace 1 5 u - 1073741824 * lower * (↑(phi u) - 67108864)| + (|c4| * ↑(2 * mass 3 u) + |c2| * ↑(2 * mass 1 u) + |heavy| * ↑(2 * mass 5 u))) ^ 2) / 1152921504606846976
  have z : p = 0 := by clear * - hp h3; omega
  rw [sum_div]
  --> ⊢ … ≤ ∑ i ∈ range n, (|c4 * trace 0 3 i + c2 * trace 0 1 i + heavy * trace 1 5 i - 1073741824 * lower * (↑(phi i) - 67108864)| + (|c4| * ↑(2 * mass 3 i) + |c2| * ↑(2 * mass 1 i) + |heavy| * ↑(2 * mass 5 i))) ^ 2 / 1152921504606846976
  refine sum_le_sum fun u hu => ?_
  --> u : ℕ;  hu : u ∈ range (min CHUNK (count p - c * CHUNK))
  --> ⊢ (S.tr lam alpha … (c * CHUNK + u) - lower * coefficient (c * CHUNK + u)) ^ 2 ≤ (|c4 * trace 0 3 u + c2 * trace 0 1 u + heavy * trace 1 5 u - 1073741824 * lower * (↑(phi u) - 67108864)| + (|c4| * ↑(2 * mass 3 u) + |c2| * ↑(2 * mass 1 u) + |heavy| * ↑(2 * mass 5 u))) ^ 2 / 1152921504606846976
  have tr (j i) (hj : j < 2) : |trace j i u - ∑ s ∈ range (m u), 1073741824 * ((if j = 0 then 1 else gain (k u s) / RATIO) * S.sp lam alpha ⟨c * CHUNK + u, s⟩) * A i u s| ≤
      ((2 * mass i u : ℕ) : ℝ) := by
    simp only [trace]; rw [signed_dot _ _ _ (by norm_num)]; simp only [Nat.cast_mul, Nat.cast_ofNat, hm, hA]
    --> ⊢ |∑ x ∈ range (m u), (↑(C j u x) - 4294967296) * A i u x - …| ≤ 2 * ∑ s ∈ range (m u), |A i u s|
    exact near_dot (fun s hs => hC hu hs z j hj) _
  have k1 := near_add (near_add (near_mul c4 (tr 0 3 two_pos)) (near_mul c2 (tr 0 1 two_pos))) (near_mul heavy (tr 1 5 one_lt_two))
  have fin {x X y r e : ℝ} (h : |x - X| ≤ e) (k : X - y = 1073741824 * r) : r ^ 2 ≤ (|x - y| + e) ^ 2 / 1152921504606846976 := by
    have := sq_le_sq' (a := 1073741824 * r) (b := |x - y| + e) (by linarith only [abs_le.1 h, k, neg_abs_le (x - y)]) (by linarith only [abs_le.1 h, k, le_abs_self (x - y)])
    --> this : (1073741824 * r) ^ 2 ≤ (|x - y| + e) ^ 2
    linarith only [this]
  refine fin k1 ?_
  rw [mul_sub (1073741824 : ℝ), hφ hu z, mul_assoc _ lower]; refine congrArg (· - _) ?_
  --> ⊢ c4 * ∑ s ∈ range (m u), 1073741824 * ((if 0 = 0 then 1 else gain (k u s) / RATIO) * S.sp lam alpha ⟨c * CHUNK + u, s⟩) * A 3 u s + c2 * ∑ s ∈ range (m u), 1073741824 * ((if 0 = 0 then 1 else gain (k u s) / RATIO) * S.sp lam alpha ⟨c * CHUNK + u, s⟩) * A 1 u s + heavy * ∑ s ∈ range (m u), 1073741824 * ((if 1 = 0 then 1 else gain (k u s) / RATIO) * S.sp lam alpha ⟨c * CHUNK + u, s⟩) * A 5 u s = 1073741824 * …
  simp only [Side.tr, dg, mul_sum, ← sum_add_distrib]
  refine sum_congr rfl fun s hs => ?_
  --> s : ℕ;  hs : s ∈ range (m u)  ⊢ (long)
  simp [ha hu hs, scale, gain, hz hu hs, heavy]; /-> ⊢ c4 * (1073741824 * S.sp lam alpha ⟨c * CHUNK + u, s⟩ * A 3 u s) + c2 * (1073741824 * S.sp lam alpha ⟨c * CHUNK + u, s⟩ * A 1 u s) + ck * RATIO ^ 2 * (1073741824 * ((S.z lam alpha ⟨c * CHUNK + u, s⟩ + shift) / RATIO * S.sp lam alpha ⟨c * CHUNK + u, s⟩) * A 5 u s) = 1073741824 * (S.sp lam alpha ⟨c * CHUNK + u, s⟩ * (c4 * A 3 u s + c2 * A 1 u s + ck * (S.z lam alpha ⟨c * CHUNK + u, s⟩ + shift) * (RATIO * A 5 u s))) -/ field_simp

end Cal
end

/-! ## The two bounds -/
noncomputable section
namespace Cal
open Finset Numerics

lemma sum_chunks (f : ℕ → ℝ) (n w k : ℕ) : ∑ c ∈ range k, ∑ u ∈ range (min w (n - c * w)), f (c * w + u) = ∑ v ∈ range (min n (k * w)), f v := by
  induction k with
  --> ⊢ ∑ c ∈ range 0, ∑ u ∈ range (min w (n - c * w)), f (c * w + u) = ∑ v ∈ range (min n (0 * w)), f v
  | zero => simp
  | succ k ih =>
    --> ih : ∑ c ∈ range k, ∑ u ∈ range (min w (n - c * w)), f (c * w + u) = ∑ v ∈ range (min n (k * w)), f v
    --> ⊢ ∑ c ∈ range (k + 1), ∑ u ∈ range (min w (n - c * w)), f (c * w + u) = ∑ v ∈ range (min n ((k + 1) * w)), f v
    rw [sum_range_succ, ih, add_one_mul]
    --> ⊢ ∑ v ∈ range (min n (k * w)), f v + ∑ u ∈ range (min w (n - k * w)), f (k * w + u) = ∑ v ∈ range (min n (k * w + w)), f v
    rcases le_total n (k * w) with h | h
    --> h : n ≤ k * w
    · simp [h, h.trans (Nat.le_add_right _ w)]
    --> h : k * w ≤ n
    · rw [min_eq_right h, ← sum_range_add]; congr 2; /-> ⊢ k * w + min w (n - k * w) = min n (k * w + w) -/ omega

macro "unpack" : tactic => `(tactic| simp only [lossAt, energyAt, err, source, shift, Side.size, Side.I, sum_sigma, Nat.reduceLT,
  Nat.reduceEqDiff, Nat.reduceMul, Nat.reduceAdd, reduceIte, zero_ne_one, one_ne_zero, if_true, if_false])

set_option maxHeartbeats 1000000 in
theorem trial_state (G : GraphFacts) (Q : TableFacts) (h0 : 0 < box ∧ 0 < CHUNK ∧ lam + 3 < alpha ∧ 1 - lam + lam * N < alpha)
    (h1 : ∀ p < 2, count p ≤ CHUNKS * CHUNK ∧ ∀ c < CHUNKS, part c p < FAIL) :
    ∃ q r e, Trial N lam lower Numerics.norm q r e ∧ 0 ≤ Numerics.norm ∧ |q - excess| ≤ doubt + rounding ∧ r ≤ Numerics.residual ∧ e ≤ mismatch := by
  have hα : lam < alpha := by linarith [h0.2.2.1]
  have α0 := one_pos.trans (lam_gt.trans hα)
  --> α0 : 0 < alpha
  have sp {p} (hp : p < 2) {c} (hc : c ∈ range CHUNKS) : BlockSpec (side G hp) p c (part c p) := by
    have h := (h1 p hp).2 c (mem_range.1 hc)
    --> h : part c p < FAIL
    unfold part at h ⊢
    --> h : (if c < slow p then block p c else quick p c) < FAIL
    --> ⊢ BlockSpec (side G hp) p c (if c < slow p then block p c else quick p c)
    split_ifs at h ⊢
    --> h✝ : c < slow p;  h : block p c < FAIL  ⊢ BlockSpec (side G hp) p c (block p c)
    · exact (block_spec G hα hp c h).imp (fun e => by rw [e, sub_self, abs_zero]; exact abs_nonneg _) id
    --> h✝ : ¬c < slow p;  h : quick p c < FAIL  ⊢ BlockSpec (side G hp) p c (quick p c)
    · exact quick_spec G Q hα hp c h
  have ch {p} (hp : p < 2) (f) := min_eq_left (h1 p hp).1 ▸ sum_chunks f (count p) CHUNK CHUNKS
  --> ch : ∀ {p : ℕ}, p < 2 → ∀ (f : ℕ → ℝ), ∑ c ∈ range CHUNKS, ∑ u ∈ range (min CHUNK (count p - c * CHUNK)), f (c * CHUNK + u) = ∑ v ∈ range (count p), f v
  have sz {p} (hp : p < 2) (j) (hj : j < 6) {x} (e : x = ∑ v ∈ range (side G hp).n, lossAt (side G hp) p j v) : √x ≤ size p j :=
    Real.sqrt_le_sqrt ((e.trans (ch hp _).symm).trans_le (sum_le_sum fun c hc => (sp hp hc).2 j hj))
  have en {p} (hp : p < 2) : |∑ i ∈ (side G hp).I, energyAt (side G hp) p i - ∑ c ∈ range CHUNKS, part c p| ≤ ∑ c ∈ range CHUNKS, |cap p 6 c| := by
    refine le_of_eq_of_le ?_ (near_sum fun c hc => (sp hp hc).1)
    --> ⊢ … = |∑ i ∈ range CHUNKS, ∑ u ∈ range (min CHUNK (count p - i * CHUNK)), ∑ s ∈ range (valence p (i * CHUNK + u)), energyAt (side G hp) p ⟨i * CHUNK + u, s⟩ - ∑ i ∈ range CHUNKS, part i p|
    rw [ch hp fun v => ∑ s ∈ range (valence p v), energyAt (side G hp) p ⟨v, s⟩, Side.I, sum_sigma]; /-> ⊢ |∑ a ∈ range (side G hp).n, ∑ s ∈ range ((side G hp).deg a), energyAt (side G hp) p ⟨a, s⟩ - ∑ c ∈ range CHUNKS, part c p| = |∑ v ∈ range (count p), (fun v => ∑ s ∈ range (valence p v), energyAt (side G hp) p ⟨v, s⟩) v - ∑ i ∈ range CHUNKS, part i p| -/ rfl
  have no : Numerics.norm = ∑ v ∈ range (side G two_pos).n, coefficient v ^ 2 := sum_range_reflect (coefficient · ^ 2) _
  have sh := shared G
  --> sh : ∀ (j : ℕ), (side G ⋯).Shared (side G ⋯) (vals 0 j) (vals 1 j)
  have a := @sz 0 two_pos; have b := @sz 1 one_lt_two
  --> a : ∀ j < 6, ∀ {x : ℝ}, x = ∑ v ∈ range (side G ⋯).n, lossAt (side G ⋯) 0 j v → √x ≤ size 0 j
  --> b : ∀ j < 6, ∀ {x : ℝ}, x = ∑ v ∈ range (side G ⋯).n, lossAt (side G ⋯) 1 j v → √x ≤ size 1 j
  have e0 := abs_le.1 (en two_pos); have e1 := abs_le.1 (en one_lt_two)
  --> e0 : -∑ c ∈ range CHUNKS, |cap 0 6 c| ≤ ∑ i ∈ (side G ⋯).I, energyAt (side G ⋯) 0 i - ∑ c ∈ range CHUNKS, part c 0 ∧ ∑ i ∈ (side G ⋯).I, energyAt (side G ⋯) 0 i - ∑ c ∈ range CHUNKS, part c 0 ≤ ∑ c ∈ range CHUNKS, |cap 0 6 c|
  --> e1 : -∑ c ∈ range CHUNKS, |cap 1 6 c| ≤ ∑ i ∈ (side G ⋯).I, energyAt (side G ⋯) 1 i - ∑ c ∈ range CHUNKS, part c 1 ∧ ∑ i ∈ (side G ⋯).I, energyAt (side G ⋯) 1 i - ∑ c ∈ range CHUNKS, part c 1 ≤ ∑ c ∈ range CHUNKS, |cap 1 6 c|
  clear sz en ch sp
  generalize side G two_pos = S, side G one_lt_two = T at *
  --> S T : Side N;  no : Numerics.norm = ∑ v ∈ range S.n, coefficient v ^ 2
  --> sh : ∀ (j : ℕ), S.Shared T (vals 0 j) (vals 1 j)
  --> a : ∀ j < 6, ∀ {x : ℝ}, x = ∑ v ∈ range S.n, lossAt S 0 j v → √x ≤ size 0 j
  --> b : ∀ j < 6, ∀ {x : ℝ}, x = ∑ v ∈ range T.n, lossAt T 1 j v → √x ≤ size 1 j
  --> e0 : -∑ c ∈ range CHUNKS, |cap 0 6 c| ≤ ∑ i ∈ S.I, energyAt S 0 i - ∑ c ∈ range CHUNKS, part c 0 ∧ ∑ i ∈ S.I, energyAt S 0 i - ∑ c ∈ range CHUNKS, part c 0 ≤ ∑ c ∈ range CHUNKS, |cap 0 6 c|
  --> e1 : -∑ c ∈ range CHUNKS, |cap 1 6 c| ≤ ∑ i ∈ T.I, energyAt T 1 i - ∑ c ∈ range CHUNKS, part c 1 ∧ ∑ i ∈ T.I, energyAt T 1 i - ∑ c ∈ range CHUNKS, part c 1 ≤ ∑ c ∈ range CHUNKS, |cap 1 6 c|
  obtain ⟨q, r, e, tr, hq, hr, he⟩ := graph_trial ⟨lam, alpha, box, params.2.2.2.2.2, lam_gt, h0.2.2.1, h0.1⟩ h0.2.2.2 S T coefficient (vals 0) (vals 1) sh
    (t := tilt) (c2 := c2) (c4 := c4) (ck := ck) lower (by unfold tilt; positivity) (by unfold tilt; linarith) (congrArg (· * _) params.2.1.symm) (congrArg (· * _) params.2.2.1.symm) rfl
    rfl rfl rfl rfl rfl rfl rfl rfl (a 0 (by simp) (by unpack)) (b 0 (by simp) (by unpack)) (a 1 (by simp) (by unpack)) (b 1 (by simp) (by unpack))
    (b 2 (by simp) (by unpack)) (a 2 (by simp) (by unpack)) (b 3 (by simp) (by unpack)) (a 3 (by simp) (by unpack))
    (b 4 (by simp) (by unpack)) (a 4 (by simp) (by unpack)) (b 5 (by simp) (by unpack)) (a 5 (by simp) (by unpack))
  --> q r e : ℝ
  --> tr : Trial N { l := lam, α := alpha, L := Numerics.box, hN := ⋯, hl := lam_gt, hα := ⋯, hL := ⋯ }.l lower (∑ v ∈ range S.n, coefficient v ^ 2) q r e
  --> hr : r ≤ (size 0 5 + √↑N * (|c4| * (size 1 1 + (size 0 1 + (size 1 0 + size 0 0))) + |c2| * (size 1 0 + size 0 0) + ck * size 1 5)) ^ 2
  --> he : e ≤ ck * (size 0 4 + size 1 4 + (size 0 2 + size 1 2)) ^ 2
  rw [← no] at tr hq
  --> tr : Trial N … lower Numerics.norm q r e
  replace hq : |q - (∑ i ∈ S.I, energyAt S 0 i - lower * Numerics.norm + ∑ i ∈ T.I, energyAt T 1 i)| ≤ doubt := le_of_eq_of_le (by unpack) hq
  replace hq : |q - excess| ≤ doubt + rounding := by
    rw [abs_le] at hq ⊢; unfold excess rounding
    --> hq : -doubt ≤ … ∧ q - (∑ i ∈ S.I, energyAt S 0 i - lower * Numerics.norm + ∑ i ∈ T.I, energyAt T 1 i) ≤ doubt
    --> ⊢ -(doubt + (∑ c ∈ range CHUNKS, |cap 0 6 c| + ∑ c ∈ range CHUNKS, |cap 1 6 c|)) ≤ q - (∑ c ∈ range CHUNKS, part (CHUNKS - 1 - c) 0 - lower * Numerics.norm + ∑ c ∈ range CHUNKS, part (CHUNKS - 1 - c) 1) ∧ q - (∑ c ∈ range CHUNKS, part (CHUNKS - 1 - c) 0 - lower * Numerics.norm + ∑ c ∈ range CHUNKS, part (CHUNKS - 1 - c) 1) ≤ doubt + (∑ c ∈ range CHUNKS, |cap 0 6 c| + ∑ c ∈ range CHUNKS, |cap 1 6 c|)
    rw [sum_range_reflect (part · 0), sum_range_reflect (part · 1)]; /-> ⊢ … ≤ q - (∑ j ∈ range CHUNKS, part j 0 - lower * Numerics.norm + ∑ j ∈ range CHUNKS, part j 1) ∧ q - (∑ j ∈ range CHUNKS, part j 0 - lower * Numerics.norm + ∑ j ∈ range CHUNKS, part j 1) ≤ … -/ constructor <;> linarith
  exact ⟨q, r, e, tr, by rw [no]; positivity, hq, hr, he⟩

end Cal
end

/-! ## The theorem -/
open Cal Numerics in
lemma trap_floor (x : Pt N) : N * -(min second 0 ^ 2 / (4 * fourth)) ≤ trap x := by
  refine le_of_eq_of_le (by simp) (Finset.sum_le_sum (s := .univ) (f := fun _ => -(min second 0 ^ 2 / (4 * fourth))) fun i _ => ?_)
  --> i : Fin N;  x✝ : i ∈ Finset.univ
  --> ⊢ -(min second 0 ^ 2 / (4 * fourth)) ≤ quartic * x i ^ 4 + quadratic * x i ^ 2
  have p := params.2.2.2.2.1
  --> p : 0 < fourth
  rw [params.2.1, params.2.2.1, neg_le, le_div_iff₀ (by positivity)]
  --> ⊢ -(fourth * x i ^ 4 + second * x i ^ 2) * (4 * fourth) ≤ min second 0 ^ 2
  linarith [sq_nonneg (2 * fourth * x i ^ 2 + min second 0), mul_le_mul_of_nonneg_left (min_le_left second 0) (by positivity : 0 ≤ fourth * x i ^ 2)]

open Cal Numerics in
theorem main : Facts → Claim (139.439293843047331895235938632824583459) ∧ ¬Claim (139.439293843047331895235938632824648017) := by
  rintro ⟨⟨hb, hs, n1, n2⟩, f1, f3, ⟨g0, hd, g1, g2, g3⟩, h0, G, Q, h1, ⟨s0, s1, m0, um, hu, hl⟩, -⟩
  --> hb : 0 < width;  hs : 0 < slack
  --> n1 : ∀ n < 2 * order + 1, ∀ i < 2 * n + 1, ∀ j < i, node n i ≠ node n j
  --> n2 : (∑ i ∈ Finset.range (2 * (2 * order) + 1), crude (2 * order) i) * ∑ i ∈ Finset.range (2 * (2 * order) + 1), (∑ j ∈ Finset.range nodes, cardinal order j (node (2 * order) i) ^ 2 - 1) ^ 2 ≤ 1
  --> f1 : 2 * ∑ i ∈ Finset.range nodes, (restOne (node order i) - slack) ^ 2 ≤ slack ^ 2
  --> f3 : 8 * ∑ i ∈ Finset.range nodes, ∑ j ∈ Finset.range nodes, ∑ k ∈ Finset.range nodes, (rest i j k + rest i k j + rest j i k + rest j k i + rest k i j + rest k j i - slack) ^ 2 ≤ slack ^ 2
  --> g0 : 0 < convexity;  hd : 0 < degree;  g1 : restTwo 1 1 1 0 0 ≤ slack ^ 2
  --> g2 : restTwo 2 2 0 1 0 ≤ slack ^ 2;  g3 : restTwo 1 2 0 0 1 ≤ slack ^ 2
  --> h0 : 0 < box ∧ 0 < CHUNK ∧ lam + 3 < alpha ∧ 1 - lam + lam * ↑N < alpha
  --> h1 : ∀ p < 2, count p ≤ CHUNKS * CHUNK ∧ ∀ c < CHUNKS, part c p < FAIL;  s0 : 0 < share
  --> s1 : share ≤ 1;  m0 : 0 < margin;  um : upper ≤ floor + convexity
  --> hu : excess + doubt + rounding + (lower - upper) * Numerics.norm < 0
  --> hl : 0 < excess - doubt - rounding - mismatch / share - Numerics.residual / margin
  obtain ⟨inj, leb⟩ := lebesgue hb n1 n2
  --> inj : Set.InjOn (node order) ↑(Finset.range nodes)
  --> leb : ∀ (f : ℝ → ℝ), TT order f → ∀ (x : ℝ), f x ^ 2 ≤ 2 * ∑ i ∈ Finset.range nodes, f (node order i) ^ 2
  have gap := expo_gap hb leb hs hd g0 g1 g2 g3 (local_ge hb (one_body hb leb hs f1) (three_body hb inj leb hs f3))
  --> gap : Gap N (floor + convexity)
  obtain ⟨q, r, e, tr, n0, hq, hr, he⟩ := trial_state G Q h0 h1
  --> q r e : ℝ;  tr : Trial N lam lower Numerics.norm q r e;  n0 : 0 ≤ Numerics.norm
  --> hq : |q - excess| ≤ doubt + rounding;  hr : r ≤ Numerics.residual;  he : e ≤ mismatch
  rw [abs_le] at hq
  --> hq : -(doubt + rounding) ≤ q - excess ∧ q - excess ≤ doubt + rounding
  obtain ⟨f, hf, up⟩ := tr.upper (U := upper) lam_eq (by linarith only [hq, hu])
  --> f : Pt N → ℝ;  hf : TF f;  up : ∫ (x : Pt N), dens upper f x < 0
  refine ⟨claim_of_chamber (params.1 ▸ params.2.2.2.1) fun f => tr.lower lam_eq gap trap_floor s0 s1 m0 margin.eq_def ?_ ?_, not_claim hf up⟩
  --> hf : TF f✝;  up : ∫ (x : Pt N), dens upper f✝ x < 0;  f : Pt bosons → ℝ
  --> ⊢ q + (lower - (floor + convexity)) * Numerics.norm < 0
  · linarith only [hq, hu, mul_le_mul_of_nonneg_right um n0]
  --> hf : TF f✝;  up : ∫ (x : Pt N), dens upper f✝ x < 0;  f : Pt bosons → ℝ
  --> ⊢ 0 < q - share⁻¹ * e - margin⁻¹ * r
  · simp only [inv_mul_eq_div]; /-> ⊢ 0 < q - e / share - r / margin -/ linarith only [hq, hl, div_le_div_of_nonneg_right hr m0.le, div_le_div_of_nonneg_right he s0.le]
```
